# The free energy of Laughlin's plasma: a lower bound proved in Lean

## Problem

I want a rigorous lower bound on the excess free energy per particle of the classical two-dimensional one-component plasma at the coupling Γ = 6. Its Boltzmann weight is then the square of Laughlin's wavefunction for the quantum Hall liquid at filling 1/3. There are N unit charges in the plane, on a uniform background of the opposite charge with the density 1/π, and their energy is U = Σᵢ |xᵢ|²/2 − Σ ln|xᵢ − xⱼ| + N² ((ln N)/4 − 3/8), summed over the pairs. The constant is the one for a neutralising disc. In units of kT, the excess free energy is the limit for large N of −(1/N) ln [(πN)^(−N) ∫ exp(−ΓU) d²x₁…d²x_N], where each charge ranges over the whole plane. The known value, from my own Monte Carlo simulation, is -0.8005.

## Result

The exact value is at least -0.831011036. That is below the reference value by 3.8% of that value's size.

## The claim in Lean 4

```lean
import Mathlib

open MeasureTheory

abbrev Space := EuclideanSpace ℝ (Fin 2)

/-- The square of the charge over the temperature. -/
noncomputable def coupling : ℝ := 6

/-- The energy of charges at `x` that repel logarithmically, on a background of density 1/π. While they
are within the neutralising disc of radius `√N`, it is the whole electrostatic energy. -/
noncomputable def energy {N : ℕ} (x : Fin N → Space) : ℝ :=
  (∑ i, ‖x i‖ ^ 2 / 2) - (∑ i, ∑ j ∈ Finset.Iio i, Real.log ‖x i - x j‖) +
    N ^ 2 * (Real.log N / 4 - 3 / 8)

/-- The partition function of `N` charges, divided by that of an ideal gas in the disc. -/
noncomputable def partitionFunction (N : ℕ) : ℝ :=
  (∫ x : Fin N → Space, Real.exp (-coupling * energy x)) / (Real.pi * N) ^ N

/-- At every large enough size, the excess free energy per charge, over the temperature, is at least
`bound`. -/
def Claim (bound : ℝ) : Prop :=
  ∀ᶠ n : ℕ in Filter.atTop, partitionFunction n ≤ Real.exp (-(n * bound))
```

## Numerical facts

These assertions were checked in ball arithmetic. The proof assumes them, as the proposition `Facts` about exact real numbers, with their definitions in the namespace `Numerics`. A body of `...` stands for an array in the certificate.

```python
bits = 384

# Half the coupling, and the bound that is claimed for it.
target = 6 / 2
claimed = real(-0.831011036)

# ---------------------------------------------------------------------------------------------------------------
# Three-body inequalities. Inequality v holds for every half-coupling al >= lowest(v), with r^2 scaled by al / lowest(v).

def dims(i: Nat) -> Nat: ...
NV = dims(0)  # inequalities
NS = dims(1)  # spin classes: the monomials of class s have the spin s - 3
NM = dims(2)  # monomials in each class
NL = dims(3)  # spins of the squares around a particle
NR = dims(4)  # squares of each spin
ND = dims(5)  # the degree in the squared distances, plus 1
NH = dims(6)  # holomorphic monomials in three variables
NP = dims(7)  # coefficients of the resulting pair function
NQ = dims(8)  # plurisubharmonic squares
NF = dims(9)  # plain squares
NG = dims(10)  # squares that multiply the vanishing of a pair
NU = dims(11)  # their coefficients
NT = dims(12)  # Taylor terms for the change of scale
NX = NS * NP

def lowest(v: Nat) -> Real: ...
def top(v: Nat) -> Nat: ...
def own(v: Nat) -> Nat: ...
def palm_data(v: Nat, l: Nat, r: Nat, b: Nat, n: Nat, i: Nat) -> Real: ...
def psh_data(v: Nat, q: Nat, i: Nat) -> Real: ...
def plain_data(v: Nat, q: Nat, i: Nat) -> Real: ...
def plain_fix(v: Nat, limb: Nat, q: Nat, i: Nat) -> Real: ...
def slope_data(v: Nat, q: Nat, u: Nat) -> Real: ...

# Lists of monomials, and where to find them. The assertions check all that the proof uses of these.
def ex(s: Nat, i: Nat, u: Nat) -> Nat: ...
def place(s: Nat, a: Nat, c: Nat, m: Nat) -> Nat: ...
def hx(h: Nat, u: Nat) -> Nat: ...
def hplace(a: Nat, b: Nat, m: Nat) -> Nat: ...
def dto(s: Nat, u: Nat, i: Nat) -> Nat: ...
def dsrc(s: Nat, u: Nat, i: Nat) -> Nat: ...
def sx(u: Nat, k: Nat) -> Nat: ...

@table(NH)
def hd(h: Nat) -> Nat:
    return hx(h, 0) + hx(h, 1) + hx(h, 2)

# From orthonormal Hermite functions to monomials.
@table(NP, NP, NP)
def hermite(a: Nat, c: Nat, k: Nat) -> Real:
    return (-1) ** k * sqrt(factorial(a + k) * factorial(c + k)) / (factorial(k) * factorial(a) * factorial(c))

def raised(s: Nat, i: Nat, x: Nat, y: Nat) -> Nat:
    return place(s, ex(s, i, 0) + x, ex(s, i, 1) + x, ex(s, i, 2) + y)

def room(s: Nat, i: Nat) -> Nat:
    return (ND + 1 - sum(ex(s, i, u) for u in range(4))) // 2 if raised(s, i, 0, 0) == i else 0

def hermite2(s: Nat, i: Nat, x: Nat, y: Nat) -> Real:
    return hermite(ex(s, i, 0), ex(s, i, 1), x) * hermite(ex(s, i, 2), ex(s, i, 3), y)

@table(NV, NL, NR, 3, 5, NM)
def F0(v: Nat, l: Nat, r: Nat, b: Nat, n: Nat, i: Nat) -> Real:
    s = l + b + n % 4
    return 0 if lowest(v) <= 2 and b + n == 3 and ex(s, i, 0) + ex(s, i, 1) == 0 else sqrt(2) ** (ex(s, i, 2) + ex(s, i, 3)) * sum(palm_data(v, l, r, b, n, raised(s, i, x, y)) * hermite2(s, i, x, y) for x in range(room(s, i)) for y in range(room(s, i) - x))

def dw(s: Nat, u: Nat, i: Nat) -> Real:
    return real(ex(s, i, u)) if u % 2 == 1 else 1

def dgood(s: Nat, u: Nat, i: Nat) -> Nat:
    return 1 if dto(s, u, i) < NM and dsrc(s, u, dto(s, u, i)) == i and sum(0 if ex(s + 1, dto(s, u, i), k) + (u % 2 if k == u else 0) == ex(s, i, k) + (1 - u % 2 if k == u else 0) else 1 for k in range(4)) == 0 else 0

# The m-th antiholomorphic derivative of an amplitude.
@table(4, NV, NL, NR, 3, 4, NM)
def FE(m: Nat, v: Nat, l: Nat, r: Nat, b: Nat, n: Nat, i: Nat) -> Real:
    s = l + b + n + (m - 1)
    return F0(v, l, r, b, n, i) if m == 0 else sum((-(1 / 2) if u == 0 else real(0) if u == 3 else 1) * (dw(s, u, dsrc(s, u, i)) * FE(m - 1, v, l, r, b, n, dsrc(s, u, i)) if dsrc(s, u, i) < NM and dto(s, u, dsrc(s, u, i)) == i else 0) for u in range(4))

# The same numbers, in the order in which the sums below read them.
@table(4, NV, NL, 3, 4, NM, NR)
def FT(m: Nat, v: Nat, l: Nat, b: Nat, n: Nat, i: Nat, r: Nat) -> Real:
    return FE(m, v, l, r, b, n, i)

@table(NV, 4, 4, 4)
def wk(v: Nat, a: Nat, b: Nat, c: Nat) -> Real:
    return choose(a, c) * choose(b, c) * factorial(c) * lowest(v) ** c

def dot(v: Nat, b: Nat, n: Nat, m: Nat, b2: Nat, n2: Nat, m2: Nat, s: Nat, i: Nat, j: Nat) -> Real:
    return sum(sum(FT(m, v, l, b, n, i, r) * FT(m2, v, l, b2, n2, j, r) for r in range(NR)) if s == l + b + n + m else 0 for l in range(NL))

def dot1(v: Nat, b: Nat, m: Nat, b2: Nat, m2: Nat, s: Nat, i: Nat, j: Nat) -> Real:
    return sum(sum(FE(m, v, l, r, b, 0, i) * (F0(v, l, r, b2, 4, j) if m2 == 0 else 0) for r in range(NR)) if s == l + b + m else 0 for l in range(NL))

def dot0(v: Nat, b: Nat, m: Nat, b2: Nat, m2: Nat, s: Nat, i: Nat, j: Nat) -> Real:
    return sum(sum((F0(v, l, r, b, 4, i) if m == 0 else 0) * (F0(v, l, r, b2, 4, j) if m2 == 0 else 0) for r in range(NR)) if s == l + b + m else 0 for l in range(NL))

# The Gram matrices of the terms with no neighbour, one neighbour, the same neighbour twice, and two neighbours.
def gram0(v: Nat, s: Nat, i: Nat, j: Nat) -> Real:
    return sum(wk(v, b, b2, c) * dot0(v, b, b2 - c, b2, b - c, s, i, j) for b in range(own(v) + 1) for b2 in range(own(v) + 1) for c in range(min(b, b2) + 1))

def gram1(v: Nat, s: Nat, i: Nat, j: Nat) -> Real:
    return sum(wk(v, b, b2, c) * (dot1(v, b, b2 - c, b2, b - c, s, i, j) + dot1(v, b2, b - c, b, b2 - c, s, i, j)) for b in range(own(v) + 1) for b2 in range(own(v) + 1) for c in range(min(b, b2) + 1))

@table(NV, NL, 3, 4, 4, NM, NR)
def partner(v: Nat, l: Nat, b: Nat, n: Nat, m: Nat, j: Nat, r: Nat) -> Real:
    return sum(wk(v, b, b2, c) * wk(v, n, n2, k) * FE(b - c + (n - k), v, l, r, b2, n2, j) if b2 - c + (n2 - k) == m else 0 for b2 in range(own(v) + 1) for c in range(min(b, b2) + 1) for n2 in range(top(v) - b2 + 1) for k in range(min(n, n2) + 1)) if b + n <= top(v) else 0

def gram2(v: Nat, s: Nat, i: Nat, j: Nat) -> Real:
    return sum(sum(FT(m, v, l, b, n, i, r) * partner(v, l, b, n, m, j, r) for r in range(NR)) if s == l + b + n + m else 0 for b in range(own(v) + 1) for n in range(top(v) - b + 1) for l in range(NL) for m in range(top(v) + 1))

def gram3(v: Nat, s: Nat, i: Nat, j: Nat) -> Real:
    return sum(wk(v, b, b2, c) * dot(v, b, 0, b2 - c, b2, 0, b - c, s, i, j) for b in range(own(v) + 1) for b2 in range(own(v) + 1) for c in range(min(b, b2) + 1))

# The amplitudes on a triangle are stored in Jacobi coordinates.
@table(NV, 3 * NQ + NF, NM)
def jacobi(v: Nat, q: Nat, i: Nat) -> Real:
    s = 4 if q < 2 * NQ else 3
    def stored(j: Nat) -> Real:
        return psh_data(v, q, j) if q < 3 * NQ else plain_data(v, q - 3 * NQ, j) + plain_fix(v, 0, q - 3 * NQ, j) + plain_fix(v, 1, q - 3 * NQ, j)
    return sum(stored(raised(s, i, x, y)) * hermite2(s, i, x, y) for x in range(room(s, i)) for y in range(room(s, i) - x))

@table(NP, NP, NP)
def substitute(x: Nat, y: Nat, a: Nat) -> Real:
    return sqrt(0.75) ** x * 0.5 ** y * sum((-1) ** (x - k) * choose(x, k) * choose(y, a - k) for k in range(a + 1))

@table(NV, 3 * NQ + NF, NM)
def PV(v: Nat, q: Nat, i: Nat) -> Real:
    s = 4 if q < 2 * NQ else 3
    a = ex(s, i, 0) + ex(s, i, 2)
    c = ex(s, i, 1) + ex(s, i, 3)
    return 0 if room(s, i) == 0 else sum(substitute(x, a - x, ex(s, i, 0)) * sum(substitute(y, c - y, ex(s, i, 1)) * jacobi(v, q, place(s, x, y, a - x)) for y in range(c + 1)) for x in range(a + 1))

@table(NV, NQ, 3, 3, NM)
def PD(v: Nat, q: Nat, t: Nat, k: Nat, i: Nat) -> Real:
    s = 4 - k // 2
    a = t - 1
    return PV(v, k * NQ + q, i) if t == 0 else sum((-(1 / 2) if u == 2 * a else 1 if u == 2 * a + 1 else 1 / 4 if u % 2 == 0 else 0) * (dw(s, u, dsrc(s, u, i)) * PV(v, k * NQ + q, dsrc(s, u, i)) if dsrc(s, u, i) < NM and dto(s, u, dsrc(s, u, i)) == i else 0) for u in range(4))

def pdot(v: Nat, c: Nat, t: Nat, k: Nat, t2: Nat, k2: Nat, s: Nat, i: Nat, j: Nat) -> Real:
    return sum(PD(v, q, t, k, i) * PD(v, q, t2, k2, j) for q in range(NQ)) if s == c else 0

def gram4(v: Nat, s: Nat, i: Nat, j: Nat) -> Real:
    return (sum(PV(v, 3 * NQ + q, i) * PV(v, 3 * NQ + q, j) for q in range(NF)) if s == 3 else 0) + (pdot(v, 3, 0, 2, 0, 2, s, i, j) + sum(2 * pdot(v, 4, 0, a, a + 1, 2, s, i, j) + sum(lowest(v) * (2 / 3 if a == b else -(1 / 3)) * pdot(v, 4, 0, a, 0, b, s, i, j) + pdot(v, 5, b + 1, a, a + 1, b, s, i, j) for b in range(2)) for a in range(2)))

# The Gaussian integral over the auxiliary wave vector.
@table(2 * NP, 2 * NP, 2 * NP)
def mw(m: Nat, n: Nat, k: Nat) -> Real:
    return choose(n, k) * choose(m, k) * factorial(k) * (-1) ** (m - k) / real(2) ** (m + n - k)

@table(NV)
def constant3(v: Nat) -> Real:
    return sum(gram0(v, s, i, j) * mw(ex(s, i, 2) + ex(s, j, 3), ex(s, i, 2) + ex(s, j, 3), ex(s, i, 2) + ex(s, j, 3)) if ex(s, i, 0) + ex(s, j, 1) == 0 and ex(s, i, 2) + ex(s, j, 3) == ex(s, i, 3) + ex(s, j, 2) else 0 for s in range(NS) for i in range(NM) for j in range(NM))

@table(NV, NP)
def pair3(v: Nat, p: Nat) -> Real:
    return sum(sum(gram1(v, s, i, j) * mw(ex(s, i, 2) + ex(s, j, 3), ex(s, i, 3) + ex(s, j, 2), k) if ex(s, i, 0) + (ex(s, i, 2) + ex(s, j, 3) - k) == p else 0 for k in range(ex(s, i, 3) + ex(s, j, 2) + 1)) if ex(s, j, 1) + ex(s, j, 0) == 0 else 0 for s in range(NS) for i in range(NM) for j in range(NM)) + sum(gram2(v, s, i, j) * mw(ex(s, i, 2) + ex(s, j, 3), ex(s, i, 2) + ex(s, j, 3), ex(s, i, 2) + ex(s, j, 3)) if ex(s, i, 0) + ex(s, j, 1) == p and ex(s, i, 2) + ex(s, j, 3) == ex(s, i, 3) + ex(s, j, 2) else 0 for s in range(NS) for i in range(NM) for j in range(NM))

# Collecting equal monomials. Term a of a sum of kind z has the exponents expo(z, a, 0..5), and goes to the slot to(z, a).
# The kinds are gram3 (0), gram4 (1), and the integral over the wave vector (2).
def terms(z: Nat) -> Nat:
    return NH * NH * ND if z == 2 else (NL + 4) * NM * NM

def slots(z: Nat) -> Nat:
    return ND if z == 2 else NX if z == 0 else 3 * (NP // 2 + 1) ** 3

def expo(z: Nat, a: Nat, u: Nat) -> Nat:
    s = a // NM // NM
    i = a // NM % NM
    j = a % NM
    c = u // 3
    return hx(a // ND // NH if u < 3 else a // ND % NH, u % 3) - (a % ND if u % 3 == 2 else 0) if z == 2 else (ex(s, i, c) if u % 3 == 0 else ex(s, j, 1 - c) if u % 3 == 1 else ex(s, i, 2 + c) + ex(s, j, 3 - c)) if z == 0 else ex(s, i, c) + ex(s, j, 1 - c) if u % 3 == 0 else ex(s, i, 2 + c) + ex(s, j, 3 - c) if u % 3 == 1 else 0

def to(z: Nat, a: Nat) -> Nat:
    s = a // NM // NM
    i = a // NM % NM
    n = NP // 2 + 1
    x = a % ND if z == 2 else s * NP + ex(s, i, 2) if z == 0 else (((s - 3) * n + ex(s, i, 0)) * n + ex(s, i, 1)) * n + ex(s, i, 2)
    return (hplace(expo(z, a, 0), expo(z, a, 1), expo(z, a, 2)) * NH + hplace(expo(z, a, 3), expo(z, a, 4), expo(z, a, 5))) * slots(z) + x

def source(z: Nat, t: Nat) -> Nat:
    h = t // slots(z) // NH
    g = t // slots(z) % NH
    x = t % slots(z)
    n = NP // 2 + 1
    s = 0 if z == 2 else x // NP if z == 0 else 3 + x // n // n // n
    a = hx(h, 0) if z == 0 else x // n // n % n
    c = hx(g, 0) if z == 0 else x // n % n
    m = x % NP if z == 0 else x % n
    i = place(s, a, c, m)
    j = NM if i == NM or hx(h, 2 - z) < m or hx(g, 2 - z) < ex(s, i, 3) else place(s, hx(g, 1), hx(h, 1), hx(g, 2) - ex(s, i, 3)) if z == 0 else place(s, hx(g, 0) - c, hx(h, 0) - a, hx(g, 1) - ex(s, i, 3))
    return (hplace(hx(h, 0), hx(h, 1), hx(h, 2) + x) * NH + hplace(hx(g, 0), hx(g, 1), hx(g, 2) + x)) * ND + x if z == 2 else (s * NM + i) * NM + j if j < NM else terms(z)

def used(z: Nat, h: Nat, g: Nat) -> Nat:
    return 1 if hd(h) == hd(g) and (z != 1 or hx(h, 2) + hx(g, 2) == 0) else 0

def good(z: Nat, a: Nat) -> Nat:
    t = to(z, a)
    h = t // slots(z) // NH
    g = t // slots(z) % NH
    return 1 if t < NH * NH * slots(z) and used(z, h, g) == 1 and source(z, t) == a and sum(0 if hx(h, u) == expo(z, a, u) and hx(g, u) == expo(z, a, u + 3) else 1 for u in range(3)) == 0 else 0

def pick0(v: Nat, t: Nat) -> Real:
    a = source(0, t)
    return gram3(v, a // NM // NM, a // NM % NM, a % NM) if a < terms(0) and to(0, a) == t else 0

def pick1(v: Nat, t: Nat) -> Real:
    a = source(1, t)
    return gram4(v, a // NM // NM, a // NM % NM, a % NM) if a < terms(1) and to(1, a) == t else 0

@table(NV, NH, NH)
def C0(v: Nat, h: Nat, g: Nat) -> Real:
    return sum(pick0(v, (h * NH + g) * slots(0) + x) for x in range(slots(0))) if used(0, h, g) == 1 else 0

def integrated(v: Nat, h: Nat, g: Nat, k: Nat) -> Real:
    return C0(v, h, g) * mw(hx(h, 2), hx(g, 2), k)

def pick2(v: Nat, t: Nat) -> Real:
    a = source(2, t)
    return integrated(v, a // ND // NH, a // ND % NH, a % ND) if a < terms(2) and to(2, a) == t else 0

@table(NV, NH, NH)
def C2(v: Nat, h: Nat, g: Nat) -> Real:
    return (sum(pick2(v, (h * NH + g) * slots(2) + x) for x in range(slots(2))) if used(2, h, g) == 1 else 0) + (sum(pick1(v, (h * NH + g) * slots(1) + x) for x in range(slots(1))) if used(1, h, g) == 1 else 0)

@table(NV, NG, NU)
def SV(v: Nat, q: Nat, u: Nat) -> Real:
    def laguerre(p: Nat, n: Nat, m: Nat) -> Real:
        return (-1) ** m * choose(n + p, m + p) / factorial(m) / sqrt(real(n + 1) ** p)
    return 0.75 ** sx(u, 0) * 0.25 ** sx(u, 1) * sum(slope_data(v, q, k) * laguerre(q % 2, sx(k, 0), sx(u, 0)) * laguerre(q // 2 % 2, sx(k, 1), sx(u, 1)) for k in range(NU))

@table(NV, ND, ND)
def SC(v: Nat, i: Nat, j: Nat) -> Real:
    return sum(SV(v, q, u) * SV(v, q, k) if q % 2 + sx(u, 0) + sx(k, 0) == i and q // 2 % 2 + sx(u, 1) + sx(k, 1) == j else 0 for q in range(NG) for u in range(NU) for k in range(NU))

# The three-body term, summed over the six orderings g of the triangle (0, p, 1), is a Hermitian form in each degree.
def corner(k: Nat, p: Nat) -> Real:
    return 0 if k % 3 == 0 else real(p) if k % 3 == 1 else 1

def sample(a: Nat, b: Nat, m: Nat, k: Nat, g: Nat, p: Nat) -> Real:
    x = corner(g + 1 + g // 3, p) - corner(g, p)
    y = corner(g + 2 + 2 * (g // 3), p) - corner(g, p)
    return x ** a * y ** b * (x - y) ** m * (x + y) ** k

@table(NH, 6, ND)
def XH(h: Nat, g: Nat, p: Nat) -> Real:
    return sample(hx(h, 0), hx(h, 1), hx(h, 2), 0, g, p)

@table(NV, NH, 6, ND)
def YH(v: Nat, h: Nat, g: Nat, p: Nat) -> Real:
    return sum(C2(v, h, k) * XH(k, g, p) if hd(h) == hd(k) else 0 for k in range(NH))

def sform(c: Real, i: Nat, j: Nat, n: Nat, p: Nat, q: Nat) -> Real:
    return c * sum(sample(0, 0, i, j, g, p) * sample(0, 0, i, j, g, q) for g in range(6)) if n == i + j else 0

def form(v: Nat, n: Nat, p: Nat, q: Nat) -> Real:
    return sum(sum(XH(h, g, p) * YH(v, h, g, q) for g in range(6)) if n == hd(h) else 0 for h in range(NH)) + sum(sform(SC(v, i, j) * (lowest(v) / 2 + 3 / 4), i + 1, j, n, p, q) + sform(SC(v, i, j) * -(lowest(v) + 1 + i), i, j, n, p, q) for i in range(ND) for j in range(ND))

assert 2 <= NL and NL + 6 <= NS and all(hd(h) < ND for h in range(NH)) and all(2 * sx(u, k) + 1 < ND for u in range(NU) for k in range(2))
assert all(ex(s, i, 0) + ex(s, i, 2) + 3 == ex(s, i, 1) + ex(s, i, 3) + s and ex(s, i, 0) + ex(s, i, 1) + ex(s, i, 2) + ex(s, i, 3) < NP for s in range(NS) for i in range(NM))
assert all(1 < lowest(v) and own(v) <= 2 and own(v) <= top(v) and top(v) <= 3 and (top(v) < lowest(v) + 1 or all(ex(l + b + (3 - b), i, 0) != 0 or ex(l + b + (3 - b), i, 1) != 0 or F0(v, l, r, b, 3 - b, i) == 0 for l in range(NL) for r in range(NR) for b in range(3) for i in range(NM))) for v in range(NV))
assert all(dgood(l + b + n + m, u, i) == 1 or dw(l + b + n + m, u, i) * FE(m, v, l, r, b, n, i) == 0 for v in range(NV) for l in range(NL) for r in range(NR) for b in range(3) for n in range(4 - b) for m in range(3) for u in range(4) for i in range(NM))
assert all(dgood(4 - k // 2, u, i) == 1 or dw(4 - k // 2, u, i) * PV(v, k * NQ + q, i) == 0 for v in range(NV) for q in range(NQ) for k in range(3) for u in range(4) for i in range(NM))
assert all(good(0, a) == 1 or all(gram3(v, a // NM // NM, a // NM % NM, a % NM) == 0 for v in range(NV)) for a in range(terms(0)))
assert all(good(1, a) == 1 or all(gram4(v, a // NM // NM, a // NM % NM, a % NM) == 0 for v in range(NV)) for a in range(terms(1)))
assert all(hd(a // ND // NH) != hd(a // ND % NH) or good(2, a) == 1 or all(integrated(v, a // ND // NH, a // ND % NH, a % ND) == 0 for v in range(NV)) for a in range(terms(2)))
assert all(all(i + j + 1 < ND or SC(v, i, j) == 0 for i in range(ND) for j in range(ND)) and all(psd(n + 1, lambda p, q: -form(v, n, p, q)) for n in range(ND)) for v in range(NV))

# ---------------------------------------------------------------------------------------------------------------
# One bound on the mean energy for each step of the thermodynamic integration.

def sizes(i: Nat) -> Nat: ...
K = sizes(0)  # steps of the thermodynamic integration
d = sizes(1)  # coefficients of each amplitude in Fourier space
e = sizes(2)  # coefficients of each square root in real space
D = 2 * e

# Step s goes from the coupling 2 al(s) to 2 al(s + 1), where the mean energy is at least ulow(s).
def al(s: Nat) -> Real: ...
def ulow(s: Nat) -> Real: ...
def order(s: Nat) -> Nat: ...
def rank(s: Nat) -> Nat: ...
def amplitudes(s: Nat, r: Nat, t: Nat, i: Nat) -> Real: ...
def roots(s: Nat, q: Nat, i: Nat, limb: Nat) -> Real: ...
def minorant(s: Nat, i: Nat, limb: Nat) -> Real: ...

# Operator t has ta derivatives, which are holomorphic (ts = 0) or antiholomorphic (ts = 1).
def ta(n: Nat, t: Nat) -> Nat:
    return t if t <= n else t - n
def ts(n: Nat, t: Nat) -> Nat:
    return 0 if t <= n else 1

@table(D + 2, 7, D + 2)
def lc(j: Nat, p: Nat, m: Nat) -> Real:
    return (-1) ** m * choose(j, m) * factorial(j + p) / factorial(m + p)

@table(K, sizes(3), 7, d)
def w(s: Nat, r: Nat, t: Nat, m: Nat) -> Real:
    a = ta(order(s), t)
    b = ts(order(s), t)
    return sum(amplitudes(s, r, t, i) * lc(i, a + 2 * b - 1, m) for i in range(d)) if a <= 3 else 0

@table(K, 7, 7, D + 2)
def M(s: Nat, t: Nat, u: Nat, j: Nat) -> Real:
    return sum(w(s, r, t, i) * w(s, r, u, j - i) if i <= j and j - i < d else 0 for r in range(rank(s)) for i in range(d))

def cross(x: Real, a: Nat, b: Nat) -> Real:
    return factorial(a) * factorial(b) * sum(prod(x - i for i in range(j + 1)) * factorial(a + b - j - 2) / (factorial(j + 1) * factorial(j) * factorial(a - j - 1) * factorial(b - j - 1)) for j in range(min(a, b)))

def kc(x: Real, a: Nat, s: Nat, b: Nat, t: Nat, j: Nat) -> Real:
    return sum(choose(a, c) * choose(b, c) * factorial(c) * (x if s == t else 0) ** c * factorial(j + s + t + (a + b - c) - 1) for c in range(4))

def KC(x: Real, n: Nat, t: Nat, u: Nat, j: Nat) -> Real:
    return (0 if j == 0 else factorial(j - 1)) if t + u == 0 else kc(x, ta(n, t), ts(n, t), ta(n, u), ts(n, u), j)

@table(K, 7, 7)
def KX(s: Nat, t: Nat, u: Nat) -> Real:
    return 0 if ts(order(s), t) == ts(order(s), u) else cross(al(s + 1), ta(order(s), t), ta(order(s), u))

def KP(s: Nat, t: Nat, u: Nat, j: Nat, m: Nat) -> Real:
    return (0 if j == 0 else lc(j - 1, 0, m)) if t + u == 0 else KX(s, t, u) * lc(j, ta(order(s), t) + ta(order(s), u), m)

# The pair potential that the sum of squares generates is exp(-r^2) times this polynomial in r^2.
def pair(s: Nat, m: Nat) -> Real:
    return sum(M(s, t, u, j) * KP(s, t, u, j, m) for t in range(2 * order(s) + 1) for u in range(2 * order(s) + 1) for j in range(D + 2))

@table(K, 6, e)
def root(s: Nat, q: Nat, i: Nat) -> Real:
    return sum(roots(s, q, i, limb) for limb in range(sizes(4)))

def square(s: Nat, q: Nat, j: Nat) -> Real:
    return sum(root(s, q, i) * root(s, q, j - i) if i <= j and j - i < e else 0 for i in range(e))

# A^2 + y B^2
@table(K, 3, D + 2)
def sos(s: Nat, q: Nat, m: Nat) -> Real:
    return square(s, 2 * q, m) + (0 if m == 0 else square(s, 2 * q + 1, m - 1))

def gap1(s: Nat, m: Nat) -> Real:
    return (al(s + 1) / 2 + 1) * (0 if m == 0 else sos(s, 0, m - 1)) - (al(s + 1) + 2 + 1 + m) * sos(s, 0, m)

def gap2(s: Nat, m: Nat) -> Real:
    return (al(s + 1) / 2 + 1) * (0 if m == 0 else gap1(s, m - 1)) - (al(s + 1) + 1 + m) * gap1(s, m)

# exp(-y) times this polynomial lies below the exponential integral.
def low(s: Nat, m: Nat) -> Real:
    return sum(minorant(s, m, limb) for limb in range(sizes(4))) if m < D else 0

# The three-body inequalities enter with these weights. Taylor's theorem converts them to the common Gaussian.
def weight(s: Nat, v: Nat) -> Real: ...

def rescaled(v: Nat, t: Real, m: Nat) -> Real:
    return sum((pair3(v, p) * t ** p * (1 - t) ** k if k < NT else abs(pair3(v, p)) * t ** p * (t - 1) ** k) / factorial(k) if p + k == m else 0 for p in range(NP) for k in range(NT + 1))

def extra(s: Nat, m: Nat) -> Real:
    return sum(weight(s, v) * rescaled(v, al(s + 1) / lowest(v), m) if 0 < weight(s, v) and lowest(v) <= al(s + 1) else 0 for v in range(NV))

def cost(s: Nat) -> Real:
    return sum(weight(s, v) * constant3(v) if 0 < weight(s, v) and lowest(v) <= al(s + 1) else 0 for v in range(NV))

euler = sum(1 / (real(i) + 1) for i in range(sizes(5))) - log(sizes(5))
ginibre = 1 - log(2 * pi) / 2 - 0.000000000001
start = ginibre if al(0) == 1 else -(al(0) * (euler + 2) / 2) - 0.000000000001
share = (target - 1) / (al(K) - 1)

assert 0 < sizes(5) and NP + NT <= D and d <= e and 0 < al(0) and al(K) != 1 and 0 <= share and share <= 1
assert all(al(s) <= al(s + 1) and (order(s) <= 1 or order(s) <= 3 and 1 < al(s + 1)) and M(s, 0, 0, 0) < 1 for s in range(K))
assert all(sos(s, 1, m) <= (real(1) if m == 0 else 0) + m * low(s, m) - (0 if m == 0 else low(s, m - 1)) for s in range(K) for m in range(D + 2))
assert all(sos(s, 2, m) <= low(s, m) - (pair(s, m) + ((gap2(s, m) if 1 < al(s + 1) else 0) + extra(s, m))) for s in range(K) for m in range(D + 2))
assert all(4 * ulow(s) < M(s, 0, 0, 1) - 1 - euler - cost(s) - sum(M(s, t, u, j) * KC(al(s + 1), order(s), t, u, j) for t in range(2 * order(s) + 1) for u in range(2 * order(s) + 1) for j in range(D + 2)) for s in range(K))
assert claimed <= show(share * (start + sum(2 * (al(s + 1) - al(s)) * ulow(s) for s in range(K))) + (1 - share) * ginibre)
```

The certificate's arrays, by value or by size: al: 501; ulow: 500; order: 500; rank: 500; sizes = [500, 39, 39, 30, 3, 10000000]; palm_data: 8 × 6 × 9 × 3 × 5 × 728; psh_data: 8 × 63 × 728; plain_data: 8 × 340 × 728; slope_data: 8 × 28 × 55; plain_fix: 8 × 2 × 340 × 728; lowest = [1.17, 1.37, 1.58, 1.79, 2.000000001, 2.23, 2.47, 2.73]; top = [3, 3, 3, 3, 3, 3, 3, 3]; own = [2, 2, 2, 2, 2, 2, 2, 2]; ex: 15 × 728 × 4; place: 15 × 25 × 25 × 25; dto: 14 × 4 × 728; dsrc: 14 × 4 × 728; hx: 1771 × 3; hplace: 48 × 48 × 48; sx: 55 × 2; dims = [8, 12, 728, 6, 9, 21, 1771, 24, 21, 340, 28, 55, 30]; amplitudes: 500 × 30 × 7 × 39; roots: 500 × 6 × 39 × 3; minorant: 500 × 78 × 3; weight: 500 × 8.

The calls to `show` printed:

```text
[-0.8310110354297306388032094 +/- 4.46e-26]
```

## Proof

Comments that start with `-->` or `/->` are Lean's own output: what is new in the first goal and its hypotheses before the next tactic, apart from very long entries. In them, … is a subterm that hasn't changed since that goal or hypothesis was last shown.

```lean
/-! # Integrability and integration by parts for the Boltzmann weight -/
noncomputable section
namespace OCP
open MeasureTheory Finset Filter Topology Function
open scoped ComplexConjugate

abbrev Cfg (N : ℕ) := Fin N → ℂ
variable {N : ℕ}

def LL (X : Cfg N) : ℝ := (∑ i, ∑ j, Real.log ‖X i - X j‖) - ∑ i, ‖X i‖ ^ 2
def W (α : ℝ) (X : Cfg N) : ℝ := Real.exp (α * LL X)
def env (C : ℝ) (X : Cfg N) : ℝ := Real.exp (C * (1 + ‖X‖))

@[fun_prop] lemma meas_LL : Measurable (LL (N := N)) := by unfold LL; /-> ⊢ Measurable fun X => ∑ i, ∑ j, Real.log ‖X i - X j‖ - ∑ i, ‖X i‖ ^ 2 -/ fun_prop
@[fun_prop] lemma meas_W (α : ℝ) : Measurable (W (N := N) α) := by unfold W; /-> ⊢ Measurable fun X => Real.exp (α * LL X) -/ fun_prop
@[fun_prop] lemma meas_env (C : ℝ) : Measurable (env (N := N) C) := by unfold env; /-> ⊢ Measurable fun X => Real.exp (C * (1 + ‖X‖)) -/ fun_prop
lemma W_pos (α : ℝ) (X : Cfg N) : 0 < W α X := Real.exp_pos _
lemma env_pos (C : ℝ) (X : Cfg N) : 0 < env C X := Real.exp_pos _
lemma env_add (C D : ℝ) (X : Cfg N) : env (C + D) X = env C X * env D X := by
  simp [env, add_mul, Real.exp_add]
@[simp] lemma env_zero (X : Cfg N) : env 0 X = 1 := by simp [env]
lemma env_mono {C D : ℝ} (h : C ≤ D) (X : Cfg N) : env C X ≤ env D X := by
  unfold env; /-> ⊢ Real.exp (C * (1 + ‖X‖)) ≤ Real.exp (D * (1 + ‖X‖)) -/ gcongr
lemma le_env (c : ℝ) (X : Cfg N) : c ≤ env |c| X := by
  refine le_trans ?_ (Real.add_one_le_exp _)
  --> ⊢ c ≤ |c| * (1 + ‖X‖) + 1
  nlinarith [norm_nonneg X, abs_nonneg c, le_abs_self c]
lemma norm_le_env (X : Cfg N) (i) : ‖X i‖ ≤ env 1 X := by
  refine le_trans ?_ (Real.add_one_le_exp _)
  --> ⊢ ‖X i‖ ≤ 1 * (1 + ‖X‖) + 1
  linarith [norm_le_pi_norm X i]

lemma ae_good {c : ℂ} (hc : c ≠ 0) :
    ∀ᵐ X : Cfg N, ∀ j k, j ≠ k → ((X j - X k) / c).im ≠ 0 := by
  simp only [ae_all_iff]
  --> ⊢ ∀ (i i_1 : Fin N), i ≠ i_1 → ∀ᵐ (a : Cfg N), ((a i - a i_1) / c).im ≠ 0
  intro j k hjk
  --> j k : Fin N;  hjk : j ≠ k  ⊢ ∀ᵐ (a : Cfg N), ((a j - a k) / c).im ≠ 0
  let f : Cfg N →ₗ[ℝ] ℝ :=
    { toFun := fun X => ((X j - X k) / c).im
      map_add' := by intro X Y; simp [Complex.div_im]; /-> X Y : Cfg N  ⊢ ((X j).im + (Y j).im - ((X k).im + (Y k).im)) * c.re / Complex.normSq c - ((X j).re + (Y j).re - ((X k).re + (Y k).re)) * c.im / Complex.normSq c = ((X j).im - (X k).im) * c.re / Complex.normSq c - ((X j).re - (X k).re) * c.im / Complex.normSq c + (((Y j).im - (Y k).im) * c.re / Complex.normSq c - ((Y j).re - (Y k).re) * c.im / Complex.normSq c) -/ ring
      map_smul' := by intro r X; simp [Complex.div_im]; ring }
  have := Measure.addHaar_submodule volume (LinearMap.ker f) (by
    --> ⊢ f.ker ≠ ⊤
    intro h
    --> h : f.ker = ⊤  ⊢ False
    have h2 : (Pi.single j (Complex.I * c) : Cfg N) ∈ LinearMap.ker f := h ▸ trivial
    simp [f, hjk.symm, hc] at h2)
  --> this : volume ↑f.ker = 0
  filter_upwards [measure_eq_zero_iff_ae_notMem.1 this] with X hX using hX

lemma ae_inj : ∀ᵐ X : Cfg N, Injective X := by
  filter_upwards [ae_good (N := N) one_ne_zero] with X hX j k h
  by_contra hjk
  exact hX j k hjk (by simp [h])

/-- Integrable against every exponential. -/
def EI (w : Cfg N → ℝ) : Prop := ∀ C, Integrable fun X => env C X * w X

lemma EI.int {w : Cfg N → ℝ} (h : EI w) : Integrable w := by simpa using h 0
lemma EI.add {w v : Cfg N → ℝ} (h : EI w) (k : EI v) : EI fun X => w X + v X := fun C => by
  --> ⊢ Integrable (fun X => env C X * (fun X => w X + v X) X) volume
  simp only [mul_add]; /-> ⊢ Integrable (fun X => env C X * w X + env C X * v X) volume -/ exact (h C).add (k C)
lemma EI.sum {ι} (s : Finset ι) {w : ι → Cfg N → ℝ} (h : ∀ i, EI (w i)) :
    EI fun X => ∑ i ∈ s, w i X := fun C => by
  --> ⊢ Integrable (fun X => env C X * (fun X => ∑ i ∈ s, w i X) X) volume
  simp only [mul_sum]; /-> ⊢ Integrable (fun X => ∑ i ∈ s, env C X * w i X) volume -/ exact integrable_finsetSum _ fun i _ => h i C
lemma EI.mono {w v : Cfg N → ℝ} (h : EI w) (hv : Measurable v) (D : ℝ)
    (k : ∀ X, Injective X → |v X| ≤ env D X * w X) : EI v := fun C => by
  --> ⊢ Integrable (fun X => env C X * v X) volume
  refine (h (C + D)).mono' (Measurable.aestronglyMeasurable (by fun_prop)) ?_
  --> ⊢ ∀ᵐ (a : Cfg N), ‖env C a * v a‖ ≤ env (C + D) a * w a
  filter_upwards [ae_inj] with X hX
  --> X : Cfg N;  hX : Injective X  ⊢ ‖env C X * v X‖ ≤ env (C + D) X * w X
  rw [norm_mul, Real.norm_of_nonneg (env_pos _ _).le, env_add, mul_assoc]
  --> ⊢ env C X * ‖v X‖ ≤ env C X * (env D X * w X)
  exact mul_le_mul_of_nonneg_left (k X hX) (env_pos _ _).le

lemma int_one {s : ℝ} (hs : -2 < s) :
    Integrable fun z : ℂ => Real.exp (s * Real.log ‖z‖ - ‖z‖) := by
  rw [integrable_fun_norm_addHaar volume (f := fun r => Real.exp (s * Real.log r - r))]
  --> ⊢ IntegrableOn (fun y => y ^ (Module.finrank ℝ ℂ - 1) • Real.exp (s * Real.log y - y)) (Set.Ioi 0) volume
  refine (Real.GammaIntegral_convergent (s := s + 2) (by linarith)).congr_fun ?_ measurableSet_Ioi
  --> ⊢ Set.EqOn (fun x => Real.exp (-x) * x ^ (s + 2 - 1)) … (Set.Ioi 0)
  intro r (hr : 0 < r)
  --> r : ℝ;  hr : 0 < r
  --> ⊢ (fun x => Real.exp (-x) * x ^ (s + 2 - 1)) r = (fun y => y ^ (Module.finrank ℝ ℂ - 1) • Real.exp (s * Real.log y - y)) r
  simp only [Complex.finrank_real_complex, smul_eq_mul]
  --> ⊢ Real.exp (-r) * r ^ (s + 2 - 1) = r ^ (2 - 1) * Real.exp (s * Real.log r - r)
  rw [show s + 2 - 1 = s + 1 by ring, Real.rpow_add_one hr.ne', Real.rpow_def_of_pos hr,
    sub_eq_add_neg, Real.exp_add]
  --> ⊢ Real.exp (-r) * (Real.exp (Real.log r * s) * r) = r ^ (2 - 1) * (Real.exp (s * Real.log r) * Real.exp (-r))
  ring_nf

lemma EI_star {α : ℝ} (hα : 0 < α) (l : Fin N) (s : Fin N → ℝ) (hs : ∀ j, -2 < s j) (hl : s l = 0) :
    EI fun X : Cfg N => Real.exp (∑ j, s j * Real.log ‖X j - X l‖ - α * ∑ j, ‖X j‖ ^ 2) := by
  intro C
  --> C : ℝ  ⊢ Integrable (fun X => env C X * (fun X => …) X) volume
  let T : Cfg N ≃ₗ[ℝ] Cfg N :=
    { toFun := fun X m => if m = l then X l else X m - X l
      invFun := fun X m => if m = l then X l else X m + X l
      map_add' := by intro X Y; ext m; by_cases h : m = l <;> simp [h]; /-> X Y : Cfg N;  m : Fin N;  h : ¬m = l  ⊢ X m + Y m - (X l + Y l) = X m - X l + (Y m - Y l) -/ ring
      map_smul' := by intro X Y; ext m; by_cases h : m = l <;> simp [h]; /-> X : ℝ;  Y : Cfg N;  m : Fin N;  h : ¬m = l  ⊢ ↑X * Y m - ↑X * Y l = ↑X * (Y m - Y l) -/ ring
      left_inv := by intro X; ext m; /-> X : Cfg N;  m : Fin N  ⊢ (fun X m => if m = l then X l else X m + X l) ((fun X m => if m = l then X l else X m - X l) X) m = X m -/ by_cases h : m = l <;> simp [h]
      right_inv := by intro X; ext m; by_cases h : m = l <;> simp [h] }
  have h1 : Integrable fun Y : Cfg N => ∏ m, Real.exp (s m * Real.log ‖Y m‖ - ‖Y m‖) :=
    Integrable.fintype_prod fun m => int_one (hs m)
  have h2 := h1.smul_measure (c := ENNReal.ofReal |(LinearMap.det T.toLinearMap)⁻¹|) ENNReal.ofReal_ne_top
  --> h2 : Integrable (fun Y => ∏ m, Real.exp (s m * Real.log ‖Y m‖ - ‖Y m‖)) (ENNReal.ofReal |(LinearMap.det ↑T)⁻¹| • volume)
  rw [← Measure.map_linearMap_addHaar_eq_smul_addHaar volume T.isUnit_det'.ne_zero] at h2
  --> h2 : Integrable (fun Y => ∏ m, Real.exp (s m * Real.log ‖Y m‖ - ‖Y m‖)) (Measure.map (⇑↑T) volume)
  have h3 := h2.comp_measurable T.toLinearMap.continuous_of_finiteDimensional.measurable
  --> h3 : Integrable ((fun Y => ∏ m, Real.exp (s m * Real.log ‖Y m‖ - ‖Y m‖)) ∘ ⇑↑T) volume
  set K := |C| + 2 * N
  refine (h3.const_mul (Real.exp (C + N * (K ^ 2 / (4 * α))))).mono'
    (Measurable.aestronglyMeasurable (by fun_prop)) (ae_of_all _ fun X => ?_)
  --> X : Cfg N
  --> ⊢ ‖…‖ ≤ Real.exp (C + ↑N * (K ^ 2 / (4 * α))) * ((fun Y => ∏ m, Real.exp (s m * Real.log ‖Y m‖ - ‖Y m‖)) ∘ ⇑↑T) X
  simp only [env, comp, ← Real.exp_sum, ← Real.exp_add, Real.norm_eq_abs, Real.abs_exp,
    Real.exp_le_exp, sum_sub_distrib]
  --> ⊢ C * (1 + ‖X‖) + … ≤ C + ↑N * (K ^ 2 / (4 * α)) + (∑ x, s x * Real.log ‖↑T X x‖ - ∑ x, ‖↑T X x‖)
  have e1 : ∑ m, s m * Real.log ‖T.toLinearMap X m‖ = ∑ j, s j * Real.log ‖X j - X l‖ :=
    sum_congr rfl fun m _ => by by_cases h : m = l <;> simp [T, h, hl]
  have e2 : ∑ m, ‖T.toLinearMap X m‖ ≤ ∑ _m : Fin N, 2 * ‖X‖ := sum_le_sum fun m _ => by
    --> m : Fin N;  x✝ : m ∈ univ  ⊢ ‖↑T X m‖ ≤ 2 * ‖X‖
    by_cases h : m = l <;> simp [T, h] <;>
      linarith [norm_le_pi_norm X l, norm_le_pi_norm X m, norm_nonneg X, norm_sub_le (X m) (X l)]
  have e3 : ‖X‖ ≤ ∑ m, ‖X m‖ := (pi_norm_le_iff_of_nonneg (by positivity)).2 fun i =>
    single_le_sum (f := fun m => ‖X m‖) (fun _ _ => norm_nonneg _) (mem_univ i)
  have e4 : ∑ m, K * ‖X m‖ ≤ ∑ m, (α * ‖X m‖ ^ 2 + K ^ 2 / (4 * α)) := sum_le_sum fun m _ => by
    --> m : Fin N;  x✝ : m ∈ univ  ⊢ K * ‖X m‖ ≤ α * ‖X m‖ ^ 2 + K ^ 2 / (4 * α)
    rw [← sub_le_iff_le_add', le_div_iff₀ (by positivity)]
    --> ⊢ (K * ‖X m‖ - α * ‖X m‖ ^ 2) * (4 * α) ≤ K ^ 2
    nlinarith [sq_nonneg (K - 2 * α * ‖X m‖)]
  simp only [sum_add_distrib, sum_const, card_univ, Fintype.card_fin, nsmul_eq_mul, ← mul_sum] at e2 e4
  --> e2 : ∑ m, ‖↑T X m‖ ≤ ↑N * (2 * ‖X‖)
  --> e4 : K * ∑ i, ‖X i‖ ≤ α * ∑ i, ‖X i‖ ^ 2 + ↑N * (K ^ 2 / (4 * α))
  have e5 := mul_le_mul_of_nonneg_left e3 (show 0 ≤ K by positivity)
  --> e5 : K * ‖X‖ ≤ K * ∑ m, ‖X m‖
  have e6 := mul_le_mul_of_nonneg_right (le_abs_self C) (norm_nonneg X)
  --> e6 : C * ‖X‖ ≤ |C| * ‖X‖
  have : K * ‖X‖ = |C| * ‖X‖ + 2 * N * ‖X‖ := by ring
  linarith

lemma LL_le (X : Cfg N) {j k l : Fin N} (h1 : j ≠ l) (h2 : k ≠ l) (h3 : j ≠ k) :
    LL X ≤ 2 * Real.log ‖X j - X l‖ + 2 * Real.log ‖X k - X l‖ + 2 * Real.log ‖X j - X k‖
      + 2 * N ^ 2 * (1 + ‖X‖) - ∑ i, ‖X i‖ ^ 2 := by
  have h : ∑ p ∈ ({j, k, l} ×ˢ {j, k, l} : Finset _), (2 * ‖X‖ - Real.log ‖X p.1 - X p.2‖) ≤
      ∑ p : Fin N × Fin N, (2 * ‖X‖ - Real.log ‖X p.1 - X p.2‖) :=
    sum_le_sum_of_subset_of_nonneg (subset_univ _) fun p _ _ => by
      --> p : Fin N × Fin N;  x✝¹ : p ∈ univ;  x✝ : p ∉ {j, k, l} ×ˢ {j, k, l}
      --> ⊢ 0 ≤ 2 * ‖X‖ - Real.log ‖X p.1 - X p.2‖
      linarith [norm_le_pi_norm X p.1, norm_le_pi_norm X p.2, norm_sub_le (X p.1) (X p.2),
        Real.log_le_self (norm_nonneg (X p.1 - X p.2))]
  --> h : ∑ p ∈ {j, k, l} ×ˢ {j, k, l}, (2 * ‖X‖ - Real.log ‖X p.1 - X p.2‖) ≤ ∑ p, (2 * ‖X‖ - Real.log ‖X p.1 - X p.2‖)
  have hj : j ∉ ({k, l} : Finset _) := by simp [*]
  --> hj : j ∉ {k, l}
  rw [Fintype.sum_prod_type, sum_product] at h
  --> h : ∑ x ∈ {j, k, l}, ∑ y ∈ {j, k, l}, (2 * ‖X‖ - Real.log ‖X (x, y).1 - X (x, y).2‖) ≤ ∑ x, ∑ y, (2 * ‖X‖ - Real.log ‖X (x, y).1 - X (x, y).2‖)
  simp only [sum_insert hj, sum_pair h2] at h
  --> h : 2 * ‖X‖ - Real.log ‖X j - X j‖ + (2 * ‖X‖ - Real.log ‖X j - X k‖ + (2 * ‖X‖ - Real.log ‖X j - X l‖)) + (2 * ‖X‖ - Real.log ‖X k - X j‖ + (2 * ‖X‖ - Real.log ‖X k - X k‖ + (2 * ‖X‖ - Real.log ‖X k - X l‖)) + (2 * ‖X‖ - Real.log ‖X l - X j‖ + (2 * ‖X‖ - Real.log ‖X l - X k‖ + (2 * ‖X‖ - Real.log ‖X l - X l‖)))) ≤ ∑ x, ∑ x_1, (2 * ‖X‖ - Real.log ‖X x - X x_1‖)
  simp only [sub_self, norm_zero, Real.log_zero, sum_sub_distrib, sum_const, card_univ,
    Fintype.card_fin, nsmul_eq_mul] at h
  --> h : 2 * ‖X‖ - 0 + … + (2 * ‖X‖ - Real.log ‖X k - X j‖ + (2 * ‖X‖ - 0 + (2 * ‖X‖ - Real.log ‖X k - X l‖)) + (2 * ‖X‖ - Real.log ‖X l - X j‖ + (2 * ‖X‖ - Real.log ‖X l - X k‖ + (2 * ‖X‖ - 0)))) ≤ ↑N * (↑N * (2 * ‖X‖)) - ∑ x, ∑ x_1, Real.log ‖X x - X x_1‖
  rw [norm_sub_rev (X k) (X j), norm_sub_rev (X l) (X j), norm_sub_rev (X l) (X k)] at h
  --> h : … + (2 * ‖X‖ - Real.log ‖X j - X k‖ + … + (2 * ‖X‖ - Real.log ‖X j - X l‖ + (2 * ‖X‖ - Real.log ‖X k - X l‖ + (2 * ‖X‖ - 0)))) ≤ …
  unfold LL
  --> ⊢ ∑ i, ∑ j, Real.log ‖X i - X j‖ - ∑ i, ‖X i‖ ^ 2 ≤ …
  nlinarith [norm_nonneg X, sq_nonneg (N : ℝ)]

lemma EI_three {α a b : ℝ} (hα : 0 < α) {j k l : Fin N} (h1 : j ≠ l) (h2 : k ≠ l) (h3 : j ≠ k)
    (ha : a < 2 * α + 2) (hb : b < 2 * α + 2) {c : ℝ} (hc : c ≤ 2 * α) :
    EI fun X : Cfg N => Real.exp (α * LL X - a * Real.log ‖X j - X l‖ - b * Real.log ‖X k - X l‖
      - c * Real.log ‖X j - X k‖) := by
  refine (EI_star hα l (fun m => (if m = j then 2 * α - a else 0) + if m = k then 2 * α - b else 0)
    (by intro m; split_ifs <;> grind) (by simp [h1.symm, h2.symm])).mono (by fun_prop)
    (α * 2 * N ^ 2 + 2 * (2 * α - c)) fun X _ => ?_
  --> X : Fin N → ℂ;  x✝ : Injective X
  --> ⊢ |…| ≤ env (α * 2 * ↑N ^ 2 + 2 * (2 * α - c)) X * Real.exp (∑ j_1, ((if j_1 = j then 2 * α - a else 0) + if j_1 = k then 2 * α - b else 0) * Real.log ‖X j_1 - X l‖ - α * ∑ j, ‖X j‖ ^ 2)
  simp only [env, ← Real.exp_add, Real.abs_exp, Real.exp_le_exp, add_mul, ite_mul, zero_mul,
    sum_add_distrib, sum_ite_eq', mem_univ, if_true]
  --> ⊢ … - c * Real.log ‖X j - X k‖ ≤ α * 2 * ↑N ^ 2 * (1 + ‖X‖) + 2 * (2 * α - c) * (1 + ‖X‖) + ((2 * α - a) * Real.log ‖X j - X l‖ + (2 * α - b) * Real.log ‖X k - X l‖ - α * ∑ j, ‖X j‖ ^ 2)
  have e1 := mul_le_mul_of_nonneg_left (LL_le X h1 h2 h3) hα.le
  --> e1 : α * LL X ≤ α * (2 * Real.log ‖X j - X l‖ + 2 * Real.log ‖X k - X l‖ + 2 * Real.log ‖X j - X k‖ + 2 * ↑N ^ 2 * (1 + ‖X‖) - ∑ i, ‖X i‖ ^ 2)
  have e2 : Real.log ‖X j - X k‖ ≤ 2 * (1 + ‖X‖) := by
    linarith [norm_le_pi_norm X j, norm_le_pi_norm X k, norm_sub_le (X j) (X k),
        Real.log_le_self (norm_nonneg (X j - X k))]
  have e3 := mul_le_mul_of_nonneg_left e2 (sub_nonneg.2 hc)
  --> e3 : (2 * α - c) * Real.log ‖X j - X k‖ ≤ (2 * α - c) * (2 * (1 + ‖X‖))
  linarith

lemma inv_pow_exp {z : ℂ} (hz : z ≠ 0) (p : ℕ) : ‖z⁻¹‖ ^ p = Real.exp (-(p * Real.log ‖z‖)) := by
  rw [Real.exp_neg, Real.exp_nat_mul, Real.exp_log (norm_pos_iff.2 hz), norm_inv, inv_pow]

/-- The inverse of the difference of two positions. -/
def uu (e : Fin N × Fin N) (X : Cfg N) : ℂ := (X e.1 - X e.2)⁻¹
@[fun_prop] lemma meas_uu (e) : Measurable (uu (N := N) e) := by unfold uu; /-> ⊢ Measurable fun X => (X e.1 - X e.2)⁻¹ -/ fun_prop
lemma uu_swap (i j : Fin N) (X) : uu (j, i) X = -uu (i, j) X := by simp [uu, ← inv_neg]
@[simp] lemma uu_self (i : Fin N) (X) : uu (i, i) X = 0 := by simp [uu]

lemma EI_two {α : ℝ} {a b : ℕ} (hα : 0 < α) {j k l : Fin N} (h1 : j ≠ l) (h2 : k ≠ l) (h3 : j ≠ k)
    (ha : a < 2 * α + 2) (hb : b < 2 * α + 2) :
    EI fun X : Cfg N => ‖uu (l, j) X‖ ^ a * ‖uu (l, k) X‖ ^ b * W α X := by
  refine (EI_three hα h1 h2 h3 ha hb (c := 0) (by positivity)).mono (by fun_prop) 0 fun X hX => ?_
  --> X : Fin N → ℂ;  hX : Injective X
  --> ⊢ |…| ≤ env 0 X * Real.exp (α * LL X - ↑a * Real.log ‖X j - X l‖ - ↑b * Real.log ‖X k - X l‖ - 0 * Real.log ‖X j - X k‖)
  rw [uu_swap j l, uu_swap k l, norm_neg, norm_neg, uu, uu, inv_pow_exp (sub_ne_zero.2 (hX.ne h1)),
    inv_pow_exp (sub_ne_zero.2 (hX.ne h2))]
  --> ⊢ |Real.exp (-(↑a * Real.log ‖X j - X l‖)) * Real.exp (-(↑b * Real.log ‖X k - X l‖)) * W α X| ≤ …
  simp only [env, W, ← Real.exp_add, Real.abs_exp, Real.exp_le_exp]
  --> ⊢ -(↑a * Real.log ‖X j - X l‖) + -(↑b * Real.log ‖X k - X l‖) + α * LL X ≤ 0 * (1 + ‖X‖) + …
  linarith

lemma third [h : Fact (3 ≤ N)] (i j : Fin N) : ∃ k, k ≠ i ∧ k ≠ j :=
  Fin.exists_ne_and_ne_of_two_lt i j h.out

lemma EI_W [h : Fact (3 ≤ N)] {α : ℝ} (hα : 0 < α) : EI (W (N := N) α) := by
  have l : Fin N := ⟨0, by have := h.out; /-> this : 3 ≤ N  ⊢ 0 < N -/ omega⟩
  obtain ⟨j, hj, -⟩ := third l l
  --> j : Fin N;  hj : j ≠ l
  obtain ⟨k, hk, hk'⟩ := third l j
  --> k : Fin N;  hk : k ≠ l;  hk' : k ≠ j
  simpa using EI_two (a := 0) (b := 0) hα hj hk hk'.symm (by simp; positivity) (by simp; /-> ⊢ 0 < 2 * α + 2 -/ positivity)

lemma EI_u [Fact (3 ≤ N)] {α : ℝ} {a : ℕ} (hα : 0 < α) (ha : a < 2 * α + 2) (e) :
    EI fun X : Cfg N => ‖uu e X‖ ^ a * W α X := by
  obtain ⟨l, j⟩ := e
  --> l j : Fin N  ⊢ EI fun X => ‖uu (l, j) X‖ ^ a * W α X
  by_cases hj : j = l
  --> hj : j = l
  · subst hj
    --> ⊢ EI fun X => ‖uu (j, j) X‖ ^ a * W α X
    cases a
    --> ha : ↑0 < 2 * α + 2  ⊢ EI fun X => ‖uu (j, j) X‖ ^ 0 * W α X
    · simpa using EI_W hα
    --> ha : ↑(n✝ + 1) < 2 * α + 2  ⊢ EI fun X => ‖uu (j, j) X‖ ^ (n✝ + 1) * W α X
    · simp [EI]
  --> hj : ¬j = l
  obtain ⟨k, hk, hk'⟩ := third l j
  --> k : Fin N;  hk : k ≠ l;  hk' : k ≠ j
  simpa using EI_two (b := 0) hα hj hk hk'.symm ha (by simp; positivity)

section Bounds
variable {ι : Type} [Fintype ι] (g : ι → Cfg N → ℂ)

def sz (X : Cfg N) : ℝ := max 1 ‖fun e => g e X‖
lemma one_le_sz (X) : 1 ≤ sz g X := le_max_left _ _
lemma sz_pos (X) : 0 < sz g X := one_pos.trans_le (one_le_sz g X)

/-- Measurable, with a singularity of order at most `p` in the generators `g`. -/
def Bd (p : ℕ) (F : Cfg N → ℂ) : Prop := Measurable F ∧ ∃ C, ∀ X, ‖F X‖ ≤ env C X * sz g X ^ p

def Dom (p : ℕ) (w : Cfg N → ℝ) : Prop :=
  Measurable w ∧ (∀ X, 0 ≤ w X) ∧ EI w ∧ ∀ e, EI fun X => ‖g e X‖ ^ p * w X

variable {g} {p q : ℕ} {F G H F' G' H' : Cfg N → ℂ}

lemma Bd.mono (h : Bd g p F) (k : p ≤ q) : Bd g q F := by
  obtain ⟨m, C, h⟩ := h
  --> m : Measurable F;  C : ℝ;  h : ∀ (X : Cfg N), ‖F X‖ ≤ env C X * sz g X ^ p
  exact ⟨m, C, fun X => (h X).trans (mul_le_mul_of_nonneg_left
    (pow_le_pow_right₀ (one_le_sz g X) k) (env_pos _ _).le)⟩
lemma Bd.of_le (m : Measurable F) (c : ℝ) (h : ∀ X, ‖F X‖ ≤ c) : Bd g p F :=
  Bd.mono (p := 0) ⟨m, |c|, fun X => by simpa using (h X).trans (le_env c X)⟩ p.zero_le
lemma Bd.const (c : ℂ) : Bd g p fun _ => c := .of_le measurable_const _ fun _ => le_rfl
lemma Bd.coord (i) : Bd g p fun X => X i :=
  Bd.mono (p := 0) ⟨by fun_prop, 1, fun X => by simpa using norm_le_env X i⟩ p.zero_le
lemma Bd.gen (e) (m : Measurable (g e)) : Bd g 1 (g e) :=
  ⟨m, 0, fun X => by simpa [sz] using Or.inr (norm_le_pi_norm (fun e => g e X) e)⟩
lemma Bd.star (h : Bd g p F) : Bd g p fun X => conj (F X) :=
  ⟨Complex.continuous_conj.measurable.comp h.1, by simpa using h.2⟩
lemma Bd.neg (h : Bd g p F) : Bd g p fun X => -F X := ⟨h.1.neg, by simpa using h.2⟩
lemma Bd.mul (h : Bd g p F) (k : Bd g q G) : Bd g (p + q) fun X => F X * G X := by
  obtain ⟨m, C, h⟩ := h
  --> m : Measurable F;  C : ℝ;  h : ∀ (X : Cfg N), ‖F X‖ ≤ env C X * sz g X ^ p
  obtain ⟨n, D, k⟩ := k
  --> n : Measurable G;  D : ℝ;  k : ∀ (X : Cfg N), ‖G X‖ ≤ env D X * sz g X ^ q
  refine ⟨m.mul n, C + D, fun X => (norm_mul_le_of_le (h X) (k X)).trans (le_of_eq ?_)⟩
  --> X : Cfg N  ⊢ env C X * sz g X ^ p * (env D X * sz g X ^ q) = env (C + D) X * sz g X ^ (p + q)
  rw [env_add]; /-> ⊢ env C X * sz g X ^ p * (env D X * sz g X ^ q) = env C X * env D X * sz g X ^ (p + q) -/ ring
lemma Bd.mul0 (h : Bd g 0 F) (k : Bd g q G) : Bd g q fun X => F X * G X := by
  simpa using h.mul k
lemma Bd.cmul (c : ℂ) (k : Bd g q G) : Bd g q fun X => c * G X := (Bd.const c).mul0 k
lemma Bd.pow (h : Bd g p F) (n : ℕ) : Bd g (p * n) fun X => F X ^ n := by
  induction n with
  --> ⊢ Bd g (p * 0) fun X => F X ^ 0
  | zero => simpa using Bd.const 1
  --> ih : Bd g (p * n) fun X => F X ^ n  ⊢ Bd g (p * (n + 1)) fun X => F X ^ (n + 1)
  | succ n ih => exact ih.mul h
lemma Bd.add (h : Bd g p F) (k : Bd g p G) : Bd g p fun X => F X + G X := by
  obtain ⟨m, C, h⟩ := h
  --> m : Measurable F;  C : ℝ;  h : ∀ (X : Cfg N), ‖F X‖ ≤ env C X * sz g X ^ p
  obtain ⟨n, D, k⟩ := k
  --> n : Measurable G;  D : ℝ;  k : ∀ (X : Cfg N), ‖G X‖ ≤ env D X * sz g X ^ p
  refine ⟨m.add n, |2| + max C D, fun X => (norm_add_le_of_le (h X) (k X)).trans ?_⟩
  --> X : Cfg N  ⊢ env C X * sz g X ^ p + env D X * sz g X ^ p ≤ env (|2| + max C D) X * sz g X ^ p
  rw [← add_mul, env_add]
  --> ⊢ (env C X + env D X) * sz g X ^ p ≤ env |2| X * env (max C D) X * sz g X ^ p
  refine mul_le_mul_of_nonneg_right ?_ (pow_pos (sz_pos g X) _).le
  --> ⊢ env C X + env D X ≤ env |2| X * env (max C D) X
  nlinarith [env_mono (le_max_left C D) X, env_mono (le_max_right C D) X, le_env 2 X, env_pos C X]
lemma Bd.sub (h : Bd g p F) (k : Bd g p G) : Bd g p fun X => F X - G X := h.add k.neg
lemma Bd.sum {κ} (s : Finset κ) {F : κ → Cfg N → ℂ} (h : ∀ i ∈ s, Bd g p (F i)) :
    Bd g p fun X => ∑ i ∈ s, F i X := by
  induction s using Finset.cons_induction with
  --> h : ∀ i ∈ ∅, Bd g p (F i)  ⊢ Bd g p fun X => ∑ i ∈ ∅, F i X
  | empty => simpa using Bd.const 0
  --> a : κ;  ha : a ∉ s;  ih : (∀ i ∈ s, Bd g p (F i)) → Bd g p fun X => ∑ i ∈ s, F i X
  --> h : ∀ i ∈ cons a s ha, Bd g p (F i)  ⊢ Bd g p fun X => ∑ i ∈ cons a s ha, F i X
  | cons a s ha ih => simpa only [sum_cons] using (h a (by simp)).add (ih fun i hi => h i (by simp [hi]))

lemma Bd.int {w} (h : Bd g p F) (d : Dom g p w) : Integrable fun X => F X * w X := by
  obtain ⟨m, C, h⟩ := h
  --> m : Measurable F;  C : ℝ;  h : ∀ (X : Cfg N), ‖F X‖ ≤ env C X * sz g X ^ p
  obtain ⟨mw, w0, d1, d2⟩ := d
  --> mw : Measurable w;  w0 : ∀ (X : Cfg N), 0 ≤ w X;  d1 : EI w
  --> d2 : ∀ (e : ι), EI fun X => ‖g e X‖ ^ p * w X
  refine (d1.add (EI.sum univ d2) C).mono' (Measurable.aestronglyMeasurable (by fun_prop))
    (ae_of_all _ fun X => ?_)
  --> X : Cfg N  ⊢ ‖F X * ↑(w X)‖ ≤ env C X * (fun X => w X + ∑ i, ‖g i X‖ ^ p * w X) X
  have : sz g X ^ p ≤ 1 + ∑ e, ‖g e X‖ ^ p := by
    rcases le_or_gt ‖fun e => g e X‖ 1 with h | h
    --> h : ‖fun e => g e X‖ ≤ 1
    · rw [sz, max_eq_left h]; simp; /-> ⊢ 0 ≤ ∑ e, ‖g e X‖ ^ p -/ positivity
    --> h : 1 < ‖fun e => g e X‖
    · rw [sz, max_eq_right h.le]
      --> ⊢ ‖fun e => g e X‖ ^ p ≤ 1 + ∑ e, ‖g e X‖ ^ p
      obtain ⟨e, he⟩ := not_forall.1 ((pi_norm_lt_iff (one_pos.trans h)).not.1 (lt_irrefl _))
      --> e : ι;  he : ¬‖g e X‖ < ‖fun e => g e X‖
      have := single_le_sum (f := fun e => ‖g e X‖ ^ p) (fun _ _ => by positivity) (mem_univ e)
      --> this : ‖g e X‖ ^ p ≤ ∑ x, ‖g x X‖ ^ p
      have := pow_le_pow_left₀ (norm_nonneg _) (not_lt.1 he) p
      --> this : ‖fun e => g e X‖ ^ p ≤ ‖g e X‖ ^ p
      linarith
  rw [norm_mul, Complex.norm_real, Real.norm_of_nonneg (w0 X)]
  --> ⊢ ‖F X‖ * w X ≤ env C X * (fun X => w X + ∑ i, ‖g i X‖ ^ p * w X) X
  have := mul_le_mul_of_nonneg_right ((h X).trans (mul_le_mul_of_nonneg_left this (env_pos C X).le)) (w0 X)
  --> this : ‖F X‖ * w X ≤ env C X * (1 + ∑ e, ‖g e X‖ ^ p) * w X
  simp only [← sum_mul]; /-> ⊢ ‖F X‖ * w X ≤ env C X * (w X + (∑ i, ‖g i X‖ ^ p) * w X) -/ linarith

/-- `G` and `H` are the two Wirtinger derivatives of `F` along `v`, away from collisions. -/
def HasD (v : Fin N → ℝ) (F G H : Cfg N → ℂ) : Prop := ∀ X : Cfg N, Injective X → ∀ c : ℂ,
  HasDerivAt (fun t : ℝ => F (X + t • fun k => v k * c)) (c * G X + conj c * H X) 0

variable {v : Fin N → ℝ}

lemma HasD.congr (h : HasD v F G H) (e1 : ∀ X, Injective X → G X = G' X)
    (e2 : ∀ X, Injective X → H X = H' X) : HasD v F G' H' := fun X hX c => by
  --> ⊢ HasDerivAt (fun t => F (X + t • fun k => ↑(v k) * c)) (c * G' X + (starRingEnd ℂ) c * H' X) 0
  rw [← e1 X hX, ← e2 X hX]; /-> ⊢ HasDerivAt (fun t => F (X + t • fun k => ↑(v k) * c)) (c * G X + (starRingEnd ℂ) c * H X) 0 -/ exact h X hX c
lemma HasD.const (a : ℂ) : HasD v (fun _ => a) (fun _ => 0) fun _ => 0 := fun X _ c => by
  --> ⊢ HasDerivAt (fun t => (fun x => a) (X + t • fun k => ↑(v k) * c)) (c * (fun x => 0) X + (starRingEnd ℂ) c * (fun x => 0) X) 0
  simpa using hasDerivAt_const (0 : ℝ) a
lemma HasD.coord (i) : HasD v (fun X => X i) (fun _ => v i) fun _ => 0 := fun X _ c =>
  (((hasDerivAt_id (0 : ℝ)).smul_const (v i * c)).const_add (X i)).congr_deriv (by simp; /-> ⊢ ↑(v i) * c = c * ↑(v i) -/ ring)
lemma HasD.add (h : HasD v F G H) (k : HasD v F' G' H') :
    HasD v (fun X => F X + F' X) (fun X => G X + G' X) fun X => H X + H' X := fun X hX c =>
  ((h X hX c).add (k X hX c)).congr_deriv (by ring)
lemma HasD.sub (h : HasD v F G H) (k : HasD v F' G' H') :
    HasD v (fun X => F X - F' X) (fun X => G X - G' X) fun X => H X - H' X := fun X hX c =>
  ((h X hX c).sub (k X hX c)).congr_deriv (by ring)
lemma HasD.mul (h : HasD v F G H) (k : HasD v F' G' H') :
    HasD v (fun X => F X * F' X) (fun X => G X * F' X + F X * G' X)
      fun X => H X * F' X + F X * H' X := fun X hX c =>
  ((h X hX c).mul (k X hX c)).congr_deriv (by simp only [zero_smul, add_zero]; /-> ⊢ (c * G X + (starRingEnd ℂ) c * H X) * F' X + F X * (c * G' X + (starRingEnd ℂ) c * H' X) = c * (G X * F' X + F X * G' X) + (starRingEnd ℂ) c * (H X * F' X + F X * H' X) -/ ring)
lemma HasD.star (h : HasD v F G H) :
    HasD v (fun X => conj (F X)) (fun X => conj (H X)) fun X => conj (G X) := fun X hX c =>
  (h X hX c).star.congr_deriv (by simp; /-> ⊢ (starRingEnd ℂ) c * (starRingEnd ℂ) (G X) + c * (starRingEnd ℂ) (H X) = c * (starRingEnd ℂ) (H X) + (starRingEnd ℂ) c * (starRingEnd ℂ) (G X) -/ ring)
lemma HasD.sum {κ} (s : Finset κ) {F G H : κ → Cfg N → ℂ} (h : ∀ i, HasD v (F i) (G i) (H i)) :
    HasD v (fun X => ∑ i ∈ s, F i X) (fun X => ∑ i ∈ s, G i X) fun X => ∑ i ∈ s, H i X :=
  fun X hX c => (HasDerivAt.fun_sum fun i _ => h i X hX c).congr_deriv
    (by simp only [mul_sum, sum_add_distrib])
lemma HasD.comp (h : HasD v F G H) {f : ℂ → ℂ} {f' : Cfg N → ℂ}
    (k : ∀ X, Injective X → HasDerivAt f (f' X) (F X)) :
    HasD v (fun X => f (F X)) (fun X => f' X * G X) fun X => f' X * H X := fun X hX c =>
  ((k X hX).comp_of_eq (0 : ℝ) (h X hX c) (by simp)).congr_deriv (by ring)
lemma HasD.rcomp {R : Cfg N → ℝ} (h : HasD v (fun X => R X) G H) {f : ℝ → ℝ} {f' : Cfg N → ℝ}
    (k : ∀ X, Injective X → HasDerivAt f (f' X) (R X)) :
    HasD v (fun X => f (R X)) (fun X => f' X * G X) fun X => f' X * H X := fun X hX c => by
  --> ⊢ HasDerivAt (fun t => (fun X => ↑(f (R X))) (X + t • fun k => ↑(v k) * c)) (c * (fun X => ↑(f' X) * G X) X + (starRingEnd ℂ) c * (fun X => ↑(f' X) * H X) X) 0
  have h1 : HasDerivAt (fun t : ℝ => R (X + t • fun k => v k * c)) (c * G X + conj c * H X).re 0 :=
    Complex.reCLM.hasFDerivAt.comp_hasDerivAt (0 : ℝ) (h X hX c)
  have h2 := h1.ofReal_comp.unique (h X hX c)
  --> h2 : ↑(c * G X + (starRingEnd ℂ) c * H X).re = c * G X + (starRingEnd ℂ) c * H X
  refine ((k X hX).comp_of_eq (0 : ℝ) h1 (by simp)).ofReal_comp.congr_deriv ?_
  --> ⊢ ↑(f' X * (c * G X + (starRingEnd ℂ) c * H X).re) = c * (fun X => ↑(f' X) * G X) X + …
  rw [Complex.ofReal_mul, h2]; /-> ⊢ ↑(f' X) * (c * G X + (starRingEnd ℂ) c * H X) = … -/ ring
lemma HasD.normSq (h : HasD v F G fun _ => 0) :
    HasD v (fun X => (‖F X‖ ^ 2 : ℝ)) (fun X => G X * conj (F X)) fun X => F X * conj (G X) := by
  simpa [Complex.mul_conj'] using h.mul h.star
lemma HasD.diff (i j) : HasD v (fun X => X i - X j) (fun _ => v i - v j) fun _ => 0 := by
  simpa using (HasD.coord (v := v) i).sub (HasD.coord j)

lemma HasD.integral (h : HasD v F G H) (iF : Integrable F) (iG : Integrable G) (iH : Integrable H) :
    ∫ X, G X = 0 ∧ ∫ X, H X = 0 := by
  classical
  have key : ∀ c : ℂ, c ≠ 0 → c * (∫ X, G X) + conj c * ∫ X, H X = 0 := by
    intro c hc
    --> c : ℂ;  hc : c ≠ 0
    let P (X : Cfg N) : Prop := ∀ j k, j ≠ k → ((X j - X k) / c).im ≠ 0
    have hP (X) (t : ℝ) : P (X + t • fun k => v k * c) ↔ P X := by
      refine forall₃_congr fun j k _ => ?_
      --> j k : Fin N;  x✝ : j ≠ k
      --> ⊢ (((X + t • fun k => ↑(v k) * c) j - (X + t • fun k => ↑(v k) * c) k) / c).im ≠ 0 ↔ ((X j - X k) / c).im ≠ 0
      have : ((X + t • fun k => v k * c) j - (X + t • fun k => v k * c) k) / c
          = (X j - X k) / c + (t * (v j - v k) : ℝ) := by simp; field_simp; /-> ⊢ X j + ↑t * ↑(v j) * c - (X k + ↑t * c * ↑(v k)) = X j - X k + ↑t * c * (↑(v j) - ↑(v k)) -/ ring
      rw [this, Complex.add_im, Complex.ofReal_im, add_zero]
    have ae (f : Cfg N → ℂ) : f =ᵐ[volume] fun X => if P X then f X else 0 := by
      filter_upwards [ae_good hc] with X hX using (if_pos hX).symm
    have i2 : Integrable fun X => c * G X + conj c * H X := (iG.const_mul c).add (iH.const_mul (conj c))
    have := integral_bilinear_hasLineDerivAt_right_eq_neg_left_of_integrable (μ := volume)
      (f := fun _ : Cfg N => (1 : ℂ)) (f' := fun _ => 0) (g := fun X => if P X then F X else 0)
      (g' := fun X => if P X then c * G X + conj c * H X else 0) (v := fun k => v k * c)
      (B := ContinuousLinearMap.mul ℝ ℂ) (by simp) (by simpa using i2.congr (ae _))
      (by simpa using iF.congr (ae _)) (fun X _ => hasDerivAt_const _ _) (fun X _ => by
        --> X : Cfg N;  x✝ : X ∈ tsupport fun x => 1
        --> ⊢ HasLineDerivAt ℝ (fun X => if P X then F X else 0) (if P X then c * G X + (starRingEnd ℂ) c * H X else 0) X fun k => ↑(v k) * c
        unfold HasLineDerivAt
        --> ⊢ HasDerivAt (fun t => (fun X => if P X then F X else 0) (X + t • fun k => ↑(v k) * c)) … 0
        simp only [hP]
        --> ⊢ HasDerivAt (fun t => if P X then F (X + t • fun k => ↑(v k) * c) else 0) … 0
        by_cases hX : P X
        --> hX : P X
        · simp only [if_pos hX]
          --> ⊢ HasDerivAt (fun t => F (X + t • fun k => ↑(v k) * c)) (c * G X + (starRingEnd ℂ) c * H X) 0
          exact h X (fun j k e => by by_contra hjk; exact hX j k hjk (by simp [e])) c
        --> hX : ¬P X
        · simp only [if_neg hX]; /-> ⊢ HasDerivAt (fun t => 0) 0 0 -/ exact hasDerivAt_const _ _)
    --> this : ∫ (x : Cfg N), ((ContinuousLinearMap.mul ℝ ℂ) 1) (if P x then c * G x + (starRingEnd ℂ) c * H x else 0) = -∫ (x : Cfg N), ((ContinuousLinearMap.mul ℝ ℂ) 0) (if P x then F x else 0)
    rw [← integral_const_mul, ← integral_const_mul, ← integral_add (iG.const_mul _) (iH.const_mul _),
      integral_congr_ae (ae _)]
    --> ⊢ (∫ (a : Cfg N), if P a then c * G a + (starRingEnd ℂ) c * H a else 0) = 0
    simpa using this
  have k1 := key 1 one_ne_zero
  --> k1 : (1 * ∫ (X : Cfg N), G X) + (starRingEnd ℂ) 1 * ∫ (X : Cfg N), H X = 0
  have k2 := key _ Complex.I_ne_zero
  --> k2 : (Complex.I * ∫ (X : Cfg N), G X) + (starRingEnd ℂ) Complex.I * ∫ (X : Cfg N), H X = 0
  simp only [map_one, Complex.conj_I] at k1 k2
  --> k1 : (1 * ∫ (X : Cfg N), G X) + 1 * ∫ (X : Cfg N), H X = 0
  --> k2 : (Complex.I * ∫ (X : Cfg N), G X) + -Complex.I * ∫ (X : Cfg N), H X = 0
  have k3 : ∫ X, G X = ∫ X, H X := mul_left_cancel₀ Complex.I_ne_zero (by linear_combination k2)
  exact ⟨by linear_combination (k1 + k3) / 2, by linear_combination (k1 - k3) / 2⟩

variable (g v p F G H) in
structure Sm : Prop where
  d : HasD v F G H
  f : Bd g p F
  g' : Bd g (p + 1) G
  h : Bd g (p + 1) H

lemma Sm.congr (h : Sm g p F G H v) (e : ∀ X, F X = F' X) (e1 : ∀ X, G X = G' X)
    (e2 : ∀ X, H X = H' X) : Sm g p F' G' H' v := by rwa [← funext e, ← funext e1, ← funext e2]
lemma Sm.mono (h : Sm g p F G H v) (k : p ≤ q) : Sm g q F G H v :=
  ⟨h.1, h.2.mono k, h.3.mono (by omega), h.4.mono (by omega)⟩
lemma Sm.const (a : ℂ) : Sm g 0 (fun _ => a) (fun _ => 0) (fun _ => 0) v :=
  ⟨.const a, .const _, .const _, .const _⟩
lemma Sm.add (h : Sm g p F G H v) (k : Sm g p F' G' H' v) :
    Sm g p (fun X => F X + F' X) (fun X => G X + G' X) (fun X => H X + H' X) v :=
  ⟨h.1.add k.1, h.2.add k.2, h.3.add k.3, h.4.add k.4⟩
lemma Sm.mul (h : Sm g p F G H v) (k : Sm g q F' G' H' v) :
    Sm g (p + q) (fun X => F X * F' X) (fun X => G X * F' X + F X * G' X)
      (fun X => H X * F' X + F X * H' X) v :=
  ⟨h.1.mul k.1, h.2.mul k.2, ((h.3.mul k.2).mono (by omega)).add (h.2.mul k.3),
    ((h.4.mul k.2).mono (by omega)).add (h.2.mul k.4)⟩
lemma Sm.star (h : Sm g p F G H v) :
    Sm g p (fun X => conj (F X)) (fun X => conj (H X)) (fun X => conj (G X)) v :=
  ⟨h.1.star, h.2.star, h.4.star, h.3.star⟩
lemma Sm.sum {κ} (s : Finset κ) {F G H : κ → Cfg N → ℂ} (h : ∀ i, Sm g p (F i) (G i) (H i) v) :
    Sm g p (fun X => ∑ i ∈ s, F i X) (fun X => ∑ i ∈ s, G i X) (fun X => ∑ i ∈ s, H i X) v :=
  ⟨.sum s fun i => (h i).1, .sum s fun i _ => (h i).2, .sum s fun i _ => (h i).3,
    .sum s fun i _ => (h i).4⟩

/-- Integration by parts against the weight `exp V`. -/
lemma Sm.ibp (h : Sm g p F G H v) {V : Cfg N → ℝ} {Y Z} (dV : HasD v (fun X => V X) Y Z)
    (bY : Bd g 1 Y) (bZ : Bd g 1 Z) (d : Dom g (p + 1) fun X => Real.exp (V X)) :
    ∫ X, (G X + F X * Y X) * Real.exp (V X) = 0 ∧ ∫ X, (H X + F X * Z X) * Real.exp (V X) = 0 :=
  ((h.1.mul (dV.rcomp fun X _ => Real.hasDerivAt_exp (V X))).congr (fun X _ => by ring)
    (fun X _ => by ring)).integral ((h.2.mono p.le_succ).int d) ((h.3.add (h.2.mul bY)).int d)
    ((h.4.add (h.2.mul bZ)).int d)

end Bounds

lemma dom_W [Fact (3 ≤ N)] {α : ℝ} {p : ℕ} (hα : 0 < α) (hp : p < 2 * α + 2) :
    Dom uu p (W (N := N) α) := ⟨meas_W α, fun X => (W_pos α X).le, EI_W hα, EI_u hα hp⟩

lemma bd_uu (e) : Bd uu 1 (uu (N := N) e) := .gen e (meas_uu e)

/-- The complex force on a particle. -/
def force (i : Fin N) (X : Cfg N) : ℂ := ∑ j, uu (i, j) X - conj (X i)
lemma bd_force (i : Fin N) : Bd uu 1 (force i) :=
  (Bd.sum _ fun _ _ => bd_uu _).sub (Bd.coord i).star

lemma hasD_log (v : Fin N → ℝ) (i j) : HasD v (fun X => Real.log ‖X i - X j‖)
    (fun X => (v i - v j) * uu (i, j) X / 2) fun X => conj ((v i - v j) * uu (i, j) X / 2) := by
  by_cases h : i = j
  --> h : i = j
  · simpa [h] using HasD.const (v := v) 0
  --> h : ¬i = j
  have := (HasD.diff (v := v) i j).normSq.rcomp (f := fun y => Real.log y / 2) fun X hX =>
    (Real.hasDerivAt_log (by simpa [sub_eq_zero] using hX.ne h)).div_const 2
  --> this : HasD v (fun X => ↑(Real.log (‖X i - X j‖ ^ 2) / 2)) (fun X => ↑((‖X i - X j‖ ^ 2)⁻¹ / 2) * ((↑(v i) - ↑(v j)) * (starRingEnd ℂ) (X i - X j))) fun X => ↑((‖X i - X j‖ ^ 2)⁻¹ / 2) * ((X i - X j) * (starRingEnd ℂ) (↑(v i) - ↑(v j)))
  simp only [Real.log_pow, Nat.cast_ofNat, mul_div_cancel_left₀ _ (two_ne_zero' ℝ)] at this
  --> this : HasD v (fun X => ↑(Real.log ‖X i - X j‖)) … …
  refine this.congr (fun X hX => ?_) fun X hX => ?_
  --> X : Fin N → ℂ;  hX : Injective X
  --> ⊢ ↑((‖X i - X j‖ ^ 2)⁻¹ / 2) * ((↑(v i) - ↑(v j)) * (starRingEnd ℂ) (X i - X j)) = (↑(v i) - ↑(v j)) * uu (i, j) X / 2
  all_goals
    have h1 := sub_ne_zero.2 (hX.ne h)
    simp only [uu]
    generalize X i - X j = z at *
    have h2 : conj z ≠ 0 := by simpa
    simp [← Complex.mul_conj', map_ofNat]; field_simp

lemma hasD_LL (v : Fin N → ℝ) : HasD v (fun X => LL X) (fun X => ∑ i, v i * force i X)
    fun X => conj (∑ i, v i * force i X) := by
  have := (HasD.sum univ fun i => HasD.sum univ fun j => hasD_log v i j).sub
    (HasD.sum univ fun i => (HasD.coord (v := v) i).normSq)
  --> this : HasD v (fun X => ∑ i, ∑ i_1, ↑(Real.log ‖X i - X i_1‖) - ∑ i, ↑(‖X i‖ ^ 2)) (fun X => ∑ i, ∑ i_1, (↑(v i) - ↑(v i_1)) * uu (i, i_1) X / 2 - ∑ i, ↑(v i) * (starRingEnd ℂ) (X i)) fun X => ∑ i, ∑ i_1, (starRingEnd ℂ) ((↑(v i) - ↑(v i_1)) * uu (i, i_1) X / 2) - ∑ i, X i * (starRingEnd ℂ) ↑(v i)
  have e (X) : ∑ i, ∑ j, (v i - v j) * uu (i, j) X / 2 - ∑ i, v i * conj (X i) = ∑ i, v i * force i X := by
    have : ∑ i, ∑ j, v j * uu (i, j) X = -∑ i, ∑ j, v i * uu (i, j) X := by
      rw [sum_comm]; /-> ⊢ ∑ y, ∑ x, ↑(v y) * uu (x, y) X = -∑ i, ∑ j, ↑(v i) * uu (i, j) X -/ simp only [← sum_neg_distrib, ← mul_neg, ← uu_swap]
    simp only [force, mul_sub, sub_mul, ← sum_div, sum_sub_distrib, mul_sum, this]; /-> ⊢ (∑ x, ∑ x_1, ↑(v x) * uu (x, x_1) X - -∑ i, ∑ j, ↑(v i) * uu (i, j) X) / 2 - ∑ i, ↑(v i) * (starRingEnd ℂ) (X i) = ∑ x, ∑ i, ↑(v x) * uu (x, i) X - ∑ x, ↑(v x) * (starRingEnd ℂ) (X x) -/ ring
  simp only [LL, Complex.ofReal_sub, Complex.ofReal_sum]
  --> ⊢ HasD v (fun X => ∑ x, ∑ i, ↑(Real.log ‖X x - X i‖) - ∑ i, ↑(‖X i‖ ^ 2)) (fun X => ∑ i, ↑(v i) * force i X) …
  refine this.congr (fun X _ => e X) fun X _ => ?_
  --> X : Fin N → ℂ;  x✝ : Injective X
  --> ⊢ ∑ i, ∑ i_1, (starRingEnd ℂ) ((↑(v i) - ↑(v i_1)) * uu (i, i_1) X / 2) - ∑ i, X i * (starRingEnd ℂ) ↑(v i) = …
  rw [← e]; /-> ⊢ … = (starRingEnd ℂ) (∑ i, ∑ j, (↑(v i) - ↑(v j)) * uu (i, j) X / 2 - ∑ i, ↑(v i) * (starRingEnd ℂ) (X i)) -/ simp [mul_comm]

end OCP
end

/-! # Ward identities: covariances of holomorphic derivatives of the weight -/
noncomputable section
namespace OCP
open MeasureTheory Finset Filter Topology Function
open scoped ComplexConjugate
variable {N : ℕ}

/-- A plane wave. -/
def ee (k z : ℂ) : ℂ := Complex.exp (k * conj z - conj k * z)
@[simp] lemma norm_ee (k z) : ‖ee k z‖ = 1 := by simp [ee, Complex.norm_exp]
lemma conj_ee (k z) : conj (ee k z) = ee (-k) z := by
  simp [ee, ← Complex.exp_conj]; /-> ⊢ Complex.exp ((starRingEnd ℂ) k * z - k * (starRingEnd ℂ) z) = Complex.exp (-(k * (starRingEnd ℂ) z) + (starRingEnd ℂ) k * z) -/ ring_nf
lemma ee_mul (k z w) : ee k z * ee (-k) w = ee k (z - w) := by
  simp [ee, ← Complex.exp_add]; /-> ⊢ Complex.exp (k * (starRingEnd ℂ) z - (starRingEnd ℂ) k * z + (-(k * (starRingEnd ℂ) w) + (starRingEnd ℂ) k * w)) = Complex.exp (k * ((starRingEnd ℂ) z - (starRingEnd ℂ) w) - (starRingEnd ℂ) k * (z - w)) -/ ring_nf
@[simp] lemma ee_zero (k) : ee k 0 = 1 := by simp [ee]
@[fun_prop] lemma cont_ee : Continuous fun p : ℂ × ℂ => ee p.1 p.2 := by unfold ee; /-> ⊢ Continuous fun p => Complex.exp (p.1 * (starRingEnd ℂ) p.2 - (starRingEnd ℂ) p.1 * p.2) -/ fun_prop
@[fun_prop] lemma meas_ee : Measurable fun p : ℂ × ℂ => ee p.1 p.2 := cont_ee.measurable

def cross (α : ℝ) (a b : ℕ) : ℝ := (a.factorial : ℝ) * b.factorial * ∑ j ∈ range (min a b),
  (∏ i ∈ range (j + 1), (α - i)) * (a + b - j - 2).factorial /
    ((j + 1).factorial * j.factorial * (a - j - 1).factorial * (b - j - 1).factorial)

def wick (α : ℝ) (a b c : ℕ) : ℝ := (a.choose c : ℝ) * b.choose c * c.factorial * α ^ c

def yy (α : ℝ) (i : Fin N) (X : Cfg N) : ℕ → ℂ
  | 0 => 1
  | 1 => -α * force i X
  | 2 => α ^ 2 * force i X ^ 2 - α * ∑ j, uu (i, j) X ^ 2
  | 3 => -α ^ 3 * force i X ^ 3 + 3 * α ^ 2 * (force i X * ∑ j, uu (i, j) X ^ 2)
      - 2 * α * ∑ j, uu (i, j) X ^ 3
  | _ => 0

def af (α : ℝ) (k : ℂ) (a : ℕ) (i : Fin N) (X : Cfg N) : ℂ :=
  ee k (X i) * ∑ m ∈ range (a + 1), a.choose m * conj k ^ (a - m) * yy α i X m

section Formal
open MvPolynomial (C)
inductive Gen (N : ℕ) | z (s : Bool) (i : Fin N) | u (s : Bool) (i j : Fin N) | e (k : ℂ) (i : Fin N)
  | g (c : ℝ) (i j : Fin N)
abbrev RR (N : ℕ) := MvPolynomial (Gen N) ℂ
abbrev gen (x : Gen N) : RR N := MvPolynomial.X x
def dl (i j : Fin N) : ℝ := if i = j then 1 else 0
def lam : Bool → ℂ → ℂ | true, k => -conj k | false, k => k

def DD (s : Bool) (i : Fin N) : Derivation ℂ (RR N) (RR N) := MvPolynomial.mkDerivation ℂ fun
  | .z t j => C (if s = t then (dl i j : ℂ) else 0)
  | .u t j l => C (if s = t then (dl i l : ℂ) - dl i j else 0) * gen (.u t j l) ^ 2
  | .e k j => C (dl i j * lam s k) * gen (.e k j)
  | .g c j l => C (-(|c| : ℝ) * (dl i j - dl i l) : ℂ) * (gen (.z (!s) j) - gen (.z (!s) l)) * gen (.g c j l)
lemma DD_g (s c) (i j l : Fin N) : DD s i (gen (.g c j l)) =
    C (-(|c| : ℝ) * (dl i j - dl i l) : ℂ) * (gen (.z (!s) j) - gen (.z (!s) l)) * gen (.g c j l) :=
  MvPolynomial.mkDerivation_X ..
lemma DD_z (s t) (i j : Fin N) : DD s i (gen (.z t j)) = C (if s = t then (dl i j : ℂ) else 0) :=
  MvPolynomial.mkDerivation_X ..
lemma DD_u (s t) (i j l : Fin N) : DD s i (gen (.u t j l)) =
    C (if s = t then (dl i l : ℂ) - dl i j else 0) * gen (.u t j l) ^ 2 := MvPolynomial.mkDerivation_X ..
lemma DD_e (s k) (i j : Fin N) : DD s i (gen (.e k j)) = C (dl i j * lam s k) * gen (.e k j) :=
  MvPolynomial.mkDerivation_X ..
lemma DD_C (s) (i : Fin N) (c) : DD s i (C c) = 0 := MvPolynomial.derivation_C ..
lemma DD_mul (s) (i : Fin N) (F G) : DD s i (F * G) = DD s i F * G + F * DD s i G := by
  simp; /-> ⊢ F * (DD s i) G + G * (DD s i) F = (DD s i) F * G + F * (DD s i) G -/ ring

lemma DD_comm (s t) (i j : Fin N) (F) : DD s i (DD t j F) = DD t j (DD s i F) := by
  induction F using MvPolynomial.induction_on with
  --> a✝ : ℂ  ⊢ (DD s i) ((DD t j) (C a✝)) = (DD t j) ((DD s i) (C a✝))
  | C => simp
  --> p q : MvPolynomial (Gen N) ℂ;  hp : (DD s i) ((DD t j) p) = (DD t j) ((DD s i) p)
  --> hq : (DD s i) ((DD t j) q) = (DD t j) ((DD s i) q)
  --> ⊢ (DD s i) ((DD t j) (p + q)) = (DD t j) ((DD s i) (p + q))
  | add p q hp hq => simp [hp, hq]
  | mul_X p x hp =>
    --> p : MvPolynomial (Gen N) ℂ;  x : Gen N;  hp : (DD s i) ((DD t j) p) = (DD t j) ((DD s i) p)
    --> ⊢ (DD s i) ((DD t j) (p * MvPolynomial.X x)) = (DD t j) ((DD s i) (p * MvPolynomial.X x))
    cases x <;> simp only [map_add, (DD _ _).map_sub, DD_mul, DD_z, DD_u, DD_e, DD_g, DD_C, sq, hp]
    case g => cases s <;> cases t <;> simp <;> ring
    --> ⊢ (DD t j) ((DD s i) p) * MvPolynomial.X (Gen.z s✝ i✝) + (DD t j) p * C (if s = s✝ then ↑(dl i i✝) else 0) + ((DD s i) p * C (if t = s✝ then ↑(dl j i✝) else 0) + p * 0) = (DD t j) ((DD s i) p) * MvPolynomial.X (Gen.z s✝ i✝) + (DD s i) p * C (if t = s✝ then ↑(dl j i✝) else 0) + ((DD t j) p * C (if s = s✝ then ↑(dl i i✝) else 0) + p * 0)
    all_goals ring

def evg (X : Cfg N) : Gen N → ℂ
  | .z true i => X i
  | .z false i => conj (X i)
  | .u true i j => uu (i, j) X
  | .u false i j => conj (uu (i, j) X)
  | .e k i => ee k (X i)
  | .g c i j => Real.exp (-|c| * ‖X i - X j‖ ^ 2)
abbrev ev (X : Cfg N) : RR N →+* ℂ := MvPolynomial.eval (evg X)

inductive Od : ℕ → RR N → Prop
  | c (c) : Od 0 (C c)
  | z (s i) : Od 0 (gen (.z s i))
  | e (k i) : Od 0 (gen (.e k i))
  | g (c i j) : Od 0 (gen (.g c i j))
  | u (s i j) : Od 1 (gen (.u s i j))
  | add {p F G} : Od p F → Od p G → Od p (F + G)
  | mul {p q F G} : Od p F → Od q G → Od (p + q) (F * G)
  | mono {p q F} : Od p F → p ≤ q → Od q F

lemma hasD_uu (v : Fin N → ℝ) (j l) :
    HasD v (uu (j, l)) (fun X => (v l - v j) * uu (j, l) X ^ 2) fun _ => 0 := by
  unfold uu
  --> ⊢ HasD v (fun X => (X (j, l).1 - X (j, l).2)⁻¹) (fun X => (↑(v l) - ↑(v j)) * (X (j, l).1 - X (j, l).2)⁻¹ ^ 2) fun x => 0
  by_cases h : j = l
  --> h : j = l
  · simpa [h] using HasD.const (v := v) 0
  --> h : ¬j = l
  exact ((HasD.diff j l).comp fun X hX => hasDerivAt_inv (sub_ne_zero.2 (hX.ne h))).congr
    (fun X _ => by rw [inv_pow]; ring) fun X _ => by simp

lemma Od.sm {p} {F : RR N} (h : Od p F) (i) : Sm uu p (fun X => ev X F) (fun X => ev X (DD true i F))
    (fun X => ev X (DD false i F)) (dl i) := by
  induction h with
  --> c : ℂ
  --> ⊢ Sm uu 0 (fun X => (ev X) (C c)) (fun X => (ev X) ((DD true i) (C c))) (fun X => (ev X) ((DD false i) (C c))) (dl i)
  | c c => simpa using Sm.const c
  | z s j =>
    --> s : Bool;  j : Fin N
    --> ⊢ Sm uu 0 (fun X => (ev X) (gen (Gen.z s j))) (fun X => (ev X) ((DD true i) (gen (Gen.z s j)))) (fun X => (ev X) ((DD false i) (gen (Gen.z s j)))) (dl i)
    have : Sm uu 0 _ _ _ (dl i) := ⟨.coord j, .coord j, .const _, .const _⟩
    --> this : Sm uu 0 (fun X => X j) (fun x => ↑(dl i j)) (fun x => 0) (dl i)
    cases s
    --> ⊢ Sm uu 0 (fun X => (ev X) (gen (Gen.z false j))) (fun X => (ev X) ((DD true i) (gen (Gen.z false j)))) (fun X => (ev X) ((DD false i) (gen (Gen.z false j)))) (dl i)
    · simpa [DD_z, evg] using this.star
    --> ⊢ Sm uu 0 (fun X => (ev X) (gen (Gen.z true j))) (fun X => (ev X) ((DD true i) (gen (Gen.z true j)))) (fun X => (ev X) ((DD false i) (gen (Gen.z true j)))) (dl i)
    · simpa [DD_z, evg] using this
  | e k j =>
    --> k : ℂ;  j : Fin N
    --> ⊢ Sm uu 0 (fun X => (ev X) (gen (Gen.e k j))) (fun X => (ev X) ((DD true i) (gen (Gen.e k j)))) (fun X => (ev X) ((DD false i) (gen (Gen.e k j)))) (dl i)
    have b : Bd uu 0 fun X : Cfg N => ee k (X j) := .of_le (by fun_prop) 1 (by simp)
    simp only [DD_e, map_mul, MvPolynomial.eval_C, MvPolynomial.eval_X, evg]
    --> ⊢ Sm uu 0 (fun X => ee k (X j)) (fun X => ↑(dl i j) * lam true k * ee k (X j)) (fun X => ↑(dl i j) * lam false k * ee k (X j)) (dl i)
    refine ⟨?_, b, (b.cmul _).mono (by simp), (b.cmul _).mono (by simp)⟩
    --> ⊢ HasD (dl i) (fun X => ee k (X j)) … fun X => …
    refine ((((HasD.const k).mul (HasD.coord j).star).sub ((HasD.const (conj k)).mul (.coord j))).comp
      fun X _ => Complex.hasDerivAt_exp _).congr ?_ ?_ <;> intro X _ <;> simp [lam, ee] <;> ring
  | g c j l =>
    --> c : ℝ;  j l : Fin N
    --> ⊢ Sm uu 0 (fun X => (ev X) (gen (Gen.g c j l))) (fun X => (ev X) ((DD true i) (gen (Gen.g c j l)))) (fun X => (ev X) ((DD false i) (gen (Gen.g c j l)))) (dl i)
    have b : Bd uu 0 fun X : Cfg N => Real.exp (-|c| * ‖X j - X l‖ ^ 2) :=
      .of_le (by fun_prop) 1 fun X => by rw [Complex.norm_real]; simp; /-> X : Cfg N  ⊢ 0 ≤ |c| * ‖X j - X l‖ ^ 2 -/ positivity
    simp only [DD_g, map_mul (ev _), map_sub (ev _), MvPolynomial.eval_C, MvPolynomial.eval_X, Bool.not_true, Bool.not_false, evg]
    --> ⊢ Sm uu 0 (fun X => ↑(Real.exp (-|c| * ‖X j - X l‖ ^ 2))) (fun X => -↑|c| * (↑(dl i j) - ↑(dl i l)) * ((starRingEnd ℂ) (X j) - (starRingEnd ℂ) (X l)) * ↑(Real.exp (-|c| * ‖X j - X l‖ ^ 2))) (fun X => -↑|c| * (↑(dl i j) - ↑(dl i l)) * (X j - X l) * ↑(Real.exp (-|c| * ‖X j - X l‖ ^ 2))) (dl i)
    refine ⟨((HasD.diff j l).normSq.rcomp fun X _ => ((hasDerivAt_id' _).const_mul (-|c|)).exp).congr ?_ ?_, b,
      (((Bd.coord j).star.sub (Bd.coord l).star).cmul _).mul (p := 1) b, (((Bd.coord j).sub (.coord l)).cmul _).mul (p := 1) b⟩
    --> ⊢ ∀ (X : Fin N → ℂ), Injective X → ↑(Real.exp (-|c| * ‖X j - X l‖ ^ 2) * (-|c| * 1)) * ((↑(dl i j) - ↑(dl i l)) * (starRingEnd ℂ) (X j - X l)) = …
    all_goals intro X _; simp only [map_sub, Complex.conj_ofReal]; push_cast; ring
  | u s j l =>
    --> s : Bool;  j l : Fin N
    --> ⊢ Sm uu 1 (fun X => (ev X) (gen (Gen.u s j l))) (fun X => (ev X) ((DD true i) (gen (Gen.u s j l)))) (fun X => (ev X) ((DD false i) (gen (Gen.u s j l)))) (dl i)
    have : Sm uu 1 _ _ _ (dl i) := ⟨hasD_uu _ j l, bd_uu _, ((bd_uu _).pow 2).cmul _, .const _⟩
    --> this : Sm uu 1 (uu (j, l)) (fun X => (↑(dl i l) - ↑(dl i j)) * uu (j, l) X ^ 2) (fun x => 0) (dl i)
    cases s
    --> ⊢ Sm uu 1 (fun X => (ev X) (gen (Gen.u false j l))) (fun X => (ev X) ((DD true i) (gen (Gen.u false j l)))) (fun X => (ev X) ((DD false i) (gen (Gen.u false j l)))) (dl i)
    · simpa [DD_u, evg] using this.star
    --> ⊢ Sm uu 1 (fun X => (ev X) (gen (Gen.u true j l))) (fun X => (ev X) ((DD true i) (gen (Gen.u true j l)))) (fun X => (ev X) ((DD false i) (gen (Gen.u true j l)))) (dl i)
    · simpa [DD_u, evg] using this
  --> a✝¹ : Od p✝ F✝;  a✝ : Od p✝ G✝
  --> a : Sm uu p✝ (fun X => (ev X) F✝) (fun X => (ev X) ((DD true i) F✝)) (fun X => (ev X) ((DD false i) F✝)) (dl i)
  --> b : Sm uu p✝ (fun X => (ev X) G✝) (fun X => (ev X) ((DD true i) G✝)) (fun X => (ev X) ((DD false i) G✝)) (dl i)
  --> ⊢ Sm uu p✝ (fun X => (ev X) (F✝ + G✝)) (fun X => (ev X) ((DD true i) (F✝ + G✝))) (fun X => (ev X) ((DD false i) (F✝ + G✝))) (dl i)
  | add _ _ a b => simpa using a.add b
  --> a✝¹ : Od p✝ F✝;  a✝ : Od q✝ G✝
  --> a : Sm uu p✝ (fun X => (ev X) F✝) (fun X => (ev X) ((DD true i) F✝)) (fun X => (ev X) ((DD false i) F✝)) (dl i)
  --> b : Sm uu q✝ (fun X => (ev X) G✝) (fun X => (ev X) ((DD true i) G✝)) (fun X => (ev X) ((DD false i) G✝)) (dl i)
  --> ⊢ Sm uu (p✝ + q✝) (fun X => (ev X) (F✝ * G✝)) (fun X => (ev X) ((DD true i) (F✝ * G✝))) (fun X => (ev X) ((DD false i) (F✝ * G✝))) (dl i)
  | mul _ _ a b => simpa only [DD_mul, map_add, map_mul] using a.mul b
  --> a✝ : Od p✝ F✝;  h : p✝ ≤ q✝
  --> a : Sm uu p✝ (fun X => (ev X) F✝) (fun X => (ev X) ((DD true i) F✝)) (fun X => (ev X) ((DD false i) F✝)) (dl i)
  --> ⊢ Sm uu q✝ (fun X => (ev X) F✝) (fun X => (ev X) ((DD true i) F✝)) (fun X => (ev X) ((DD false i) F✝)) (dl i)
  | mono _ h a => exact a.mono h

def YY (s : Bool) (i : Fin N) : RR N := ∑ l, gen (.u s i l) - gen (.z (!s) i)
def AA (α : ℝ) (s : Bool) (i : Fin N) (F : RR N) : RR N := -(DD s i F + C (α : ℂ) * F * YY s i)
def AP (α : ℝ) (s : Bool) (i : Fin N) (k : ℂ) : ℕ → RR N
  | 0 => gen (.e k i)
  | a + 1 => AA α s i (AP α s i k a)

lemma Od.cmul {p} {F : RR N} (h : Od p F) (c) : Od p (C c * F) := ((Od.c c).mul h).mono (by simp)
lemma Od.neg {p} {F : RR N} (h : Od p F) : Od p (-F) := by simpa using h.cmul (-1)
lemma Od.sub {p} {F G : RR N} (h : Od p F) (k : Od p G) : Od p (F - G) := sub_eq_add_neg F G ▸ h.add k.neg
lemma Od.zero (p) : Od p (0 : RR N) := by simpa using (Od.c (N := N) 0).mono p.zero_le
lemma Od.pow {F : RR N} (h : Od 1 F) : ∀ n, Od n (F ^ n)
  | 0 => by simpa using Od.c (N := N) 1
  | n + 1 => (h.pow n).mul h
lemma Od.D {p} {F : RR N} (h : Od p F) (s i) : Od (p + 1) (DD s i F) := by
  induction h with
  --> c : ℂ  ⊢ Od (0 + 1) ((DD s i) (C c))
  | c c => simpa using Od.zero 1
  --> ⊢ Od (0 + 1) ((DD s i) (gen (Gen.z s✝ i✝)))
  | z => rw [DD_z]; /-> ⊢ Od (0 + 1) (C (if s = s✝ then ↑(dl i i✝) else 0)) -/ exact (Od.c _).mono (by simp)
  --> k✝ : ℂ  ⊢ Od (0 + 1) ((DD s i) (gen (Gen.e k✝ i✝)))
  | e => rw [DD_e]; /-> ⊢ Od (0 + 1) (C (↑(dl i i✝) * lam s k✝) * gen (Gen.e k✝ i✝)) -/ exact ((Od.e _ _).cmul _).mono (by simp)
  --> c✝ : ℝ  ⊢ Od (0 + 1) ((DD s i) (gen (Gen.g c✝ i✝ j✝)))
  | g => rw [DD_g]; /-> ⊢ Od (0 + 1) (C (-↑|c✝| * (↑(dl i i✝) - ↑(dl i j✝))) * (gen (Gen.z (!s) i✝) - gen (Gen.z (!s) j✝)) * gen (Gen.g c✝ i✝ j✝)) -/ exact ((((Od.z _ _).sub (.z _ _)).cmul _).mul (.g _ _ _)).mono (by simp)
  --> ⊢ Od (1 + 1) ((DD s i) (gen (Gen.u s✝ i✝ j✝)))
  | u => rw [DD_u]; /-> ⊢ Od (1 + 1) (C (if s = s✝ then ↑(dl i j✝) - ↑(dl i i✝) else 0) * gen (Gen.u s✝ i✝ j✝) ^ 2) -/ exact ((Od.u _ _ _).pow 2).cmul _
  --> a✝¹ : Od p✝ F✝;  a✝ : Od p✝ G✝;  a : Od (p✝ + 1) ((DD s i) F✝);  b : Od (p✝ + 1) ((DD s i) G✝)
  --> ⊢ Od (p✝ + 1) ((DD s i) (F✝ + G✝))
  | add _ _ a b => simpa using a.add b
  --> h : Od p✝ F✝;  k : Od q✝ G✝;  a : Od (p✝ + 1) ((DD s i) F✝);  b : Od (q✝ + 1) ((DD s i) G✝)
  --> ⊢ Od (p✝ + q✝ + 1) ((DD s i) (F✝ * G✝))
  | mul h k a b => rw [DD_mul]; /-> ⊢ Od (p✝ + q✝ + 1) ((DD s i) F✝ * G✝ + F✝ * (DD s i) G✝) -/ exact ((a.mul k).mono (by omega)).add (h.mul b)
  --> a✝ : Od p✝ F✝;  h : p✝ ≤ q✝;  a : Od (p✝ + 1) ((DD s i) F✝)  ⊢ Od (q✝ + 1) ((DD s i) F✝)
  | mono _ h a => exact a.mono (by omega)
lemma Od.Y (s) (i : Fin N) : Od 1 (YY s i) := by
  rw [YY, sub_eq_add_neg]
  --> ⊢ Od 1 (∑ l, gen (Gen.u s i l) + -gen (Gen.z (!s) i))
  exact (sum_induction _ (Od 1) (fun _ _ => .add) (.zero 1) fun _ _ => .u _ _ _).add
    ((Od.z _ _).neg.mono (by simp))
lemma Od.ap (α s) (i : Fin N) (k) : ∀ a, Od a (AP α s i k a)
  | 0 => .e _ _
  | a + 1 => (((Od.ap α s i k a).D s i).add (((Od.ap α s i k a).cmul _).mul (.Y s i))).neg

lemma exists_Ex (N) (α : ℝ) : ∃ E : RR N →ₗ[ℂ] ℂ, ∀ F, (Integrable fun X => ev X F * W α X) →
    E F = ∫ X, ev X F * W α X := by
  let S : Submodule ℂ (RR N) :=
    { carrier := {F | Integrable fun X => ev X F * W α X}
      add_mem' := fun h k => by simp only [Set.mem_setOf, map_add, add_mul]; /-> a✝ b✝ : RR N;  h : a✝ ∈ {F | Integrable (fun X => (ev X) F * ↑(W α X)) volume};  k : b✝ ∈ {F | Integrable (fun X => (ev X) F * ↑(W α X)) volume}  ⊢ Integrable (fun X => (ev X) a✝ * ↑(W α X) + (ev X) b✝ * ↑(W α X)) volume -/ exact h.add k
      zero_mem' := by simp
      smul_mem' := fun c F h => by simpa [mul_assoc] using h.const_mul c }
  obtain ⟨E, hE⟩ := LinearMap.exists_extend (p := S) (V' := ℂ)
    { toFun := fun F => ∫ X, ev X F.1 * W α X
      map_add' := fun F G => by simpa [add_mul] using integral_add F.2 G.2
      map_smul' := fun c F => by simp [mul_assoc, integral_const_mul] }
  --> E : RR N →ₗ[ℂ] ℂ
  --> hE : E ∘ₗ S.subtype = { toFun := fun F => ∫ (X : Cfg N), (ev X) ↑F * ↑(W α X), map_add' := ⋯, map_smul' := ⋯ }
  exact ⟨E, fun F h => LinearMap.congr_fun hE ⟨F, h⟩⟩
def Ex (α : ℝ) : RR N →ₗ[ℂ] ℂ := (exists_Ex N α).choose
lemma Ex_C (α c) (F : RR N) : Ex α (C c * F) = c * Ex α F := by simp [MvPolynomial.C_mul']

lemma D_A (α s t) (i j : Fin N) (F) :
    DD s i (AA α t j F) = AA α t j (DD s i F) - C (α : ℂ) * F * DD s i (YY t j) := by
  simp only [AA, map_neg, map_add, DD_mul, DD_C, DD_comm s t]; /-> ⊢ -((DD t j) ((DD s i) F) + ((0 * F + C ↑α * (DD s i) F) * YY t j + C ↑α * F * (DD s i) (YY t j))) = -((DD t j) ((DD s i) F) + C ↑α * (DD s i) F * YY t j) - C ↑α * F * (DD s i) (YY t j) -/ ring

lemma ev_AP (α k) (i : Fin N) (X) {a} (ha : a ≤ 3) : ev X (AP α true i k a) = af α k a i X ∧
    ev X (AP α false i (-k) a) = conj (af α k a i X) := by
  let P (s) (n : ℕ) : RR N := ∑ l ∈ univ.erase i, gen (.u s i l) ^ n
  have h1 (s) : DD s i (YY s i) = -P s 2 := by
    simp only [YY, map_sub, map_sum, DD_u, DD_z, P, ← sum_neg_distrib]
    --> ⊢ ∑ x, C (if True then ↑(dl i x) - ↑(dl i i) else 0) * gen (Gen.u s i x) ^ 2 - C (if s = !s then ↑(dl i i) else 0) = ∑ x ∈ univ.erase i, -gen (Gen.u s i x) ^ 2
    rw [← sum_erase (a := i) _ (by simp)]
    --> ⊢ ∑ x ∈ univ.erase i, … - C (if s = !s then ↑(dl i i) else 0) = …
    simp only [Bool.eq_not_self, if_false, map_zero, sub_zero]
    --> ⊢ ∑ x ∈ univ.erase i, C (if True then ↑(dl i x) - ↑(dl i i) else 0) * gen (Gen.u s i x) ^ 2 = ∑ x ∈ univ.erase i, -gen (Gen.u s i x) ^ 2
    exact sum_congr rfl fun l hl => by simp [dl, (ne_of_mem_erase hl).symm]
  have h2 (s) : DD s i (P s 2) = -2 * P s 3 := by
    simp only [P, map_sum, mul_sum]
    --> ⊢ ∑ x ∈ univ.erase i, (DD s i) (gen (Gen.u s i x) ^ 2) = ∑ i_1 ∈ univ.erase i, -2 * gen (Gen.u s i i_1) ^ 3
    exact sum_congr rfl fun l hl => by simp [DD_u, dl, (ne_of_mem_erase hl).symm]; /-> l : Fin N;  hl : l ∈ univ.erase i  ⊢ gen (Gen.u s i l) * gen (Gen.u s i l) ^ 2 = gen (Gen.u s i l) ^ 3 -/ ring
  have h3 (n) (h : n ≠ 0) : ev X (P true n) = ∑ j, uu (i, j) X ^ n := by simp [P, evg, h]
  have h4 (n) (h : n ≠ 0) : ev X (P false n) = conj (∑ j, uu (i, j) X ^ n) := by simp [P, evg, h]
  have h5 : ev X (YY true i) = force i X := by simp [YY, force, evg]
  have h6 : ev X (YY false i) = conj (force i X) := by simp [YY, force, evg]
  clear_value P
  interval_cases a <;> constructor <;>
    simp only [AP, AA, map_neg, map_add, DD_mul, DD_C, DD_e, h1, h2, map_zero] <;>
    simp [h3, h4, h5, h6, af, sum_range_succ, yy, evg, conj_ee, dl, lam, map_ofNat] <;> ring

variable [Fact (3 ≤ N)] {α : ℝ}

/-- Singularities of order `p` are integrable. -/
def Ok (α : ℝ) (p : ℕ) : Prop := 0 < α ∧ p < 2 * α + 2
lemma Ok.mono {p q} (h : Ok α p) (k : q ≤ p) : Ok α q := ⟨h.1, lt_of_le_of_lt (by simpa) h.2⟩

lemma Od.int {p} {F : RR N} (h : Od p F) (o : Ok α p) : Integrable fun X => ev X F * W α X :=
  (h.sm ⟨0, by have : 3 ≤ N := Fact.out; omega⟩).2.int (dom_W o.1 o.2)
lemma Od.ex {p} {F : RR N} (h : Od p F) (o : Ok α p) : Ex α F = ∫ X, ev X F * W α X :=
  (exists_Ex N α).choose_spec F (h.int o)

lemma adj {p q} {F G : RR N} (h : Od p F) (k : Od q G) (o : Ok α (p + q + 1)) (s i) :
    Ex α (AA α s i F * G) = Ex α (F * DD s i G) := by
  have d : HasD (dl i) (fun X => (α * LL X : ℝ)) (fun X => α * force i X) fun X => α * conj (force i X) := by
    simpa [dl, apply_ite] using (HasD.const α).mul (hasD_LL (dl i))
  have := ((h.mul k).sm i).ibp d ((bd_force i).cmul _) ((bd_force i).star.cmul _) (dom_W o.1 o.2)
  --> this : ∫ (X : Cfg N), ((ev X) ((DD true i) (F * G)) + (ev X) (F * G) * (↑α * force i X)) * ↑(Real.exp (α * LL X)) = 0 ∧ ∫ (X : Cfg N), ((ev X) ((DD false i) (F * G)) + (ev X) (F * G) * (↑α * (starRingEnd ℂ) (force i X))) * ↑(Real.exp (α * LL X)) = 0
  have e : Ex α (DD s i (F * G) + C (α : ℂ) * (F * G) * YY s i) = 0 := by
    rw [(((h.mul k).D s i).add (((h.mul k).cmul _).mul (.Y s i))).ex o]
    --> ⊢ ∫ (X : Cfg N), (ev X) ((DD s i) (F * G) + C ↑α * (F * G) * YY s i) * ↑(W α X) = 0
    cases s
    --> ⊢ ∫ (X : Cfg N), (ev X) ((DD false i) (F * G) + C ↑α * (F * G) * YY false i) * ↑(W α X) = 0
    · rw [← this.2]; congr 1; ext X; congr 1; simp [YY, force, evg]; /-> X : Cfg N  ⊢ ↑α * ((ev X) F * (ev X) G) * (∑ x, (starRingEnd ℂ) (uu (i, x) X) - X i) = (ev X) F * (ev X) G * (↑α * (∑ x, (starRingEnd ℂ) (uu (i, x) X) - X i)) -/ ring
    --> ⊢ ∫ (X : Cfg N), (ev X) ((DD true i) (F * G) + C ↑α * (F * G) * YY true i) * ↑(W α X) = 0
    · rw [← this.1]; congr 1; ext X; congr 1; simp [YY, force, evg]; /-> X : Cfg N  ⊢ ↑α * ((ev X) F * (ev X) G) * (∑ x, uu (i, x) X - (starRingEnd ℂ) (X i)) = (ev X) F * (ev X) G * (↑α * (∑ x, uu (i, x) X - (starRingEnd ℂ) (X i))) -/ ring
  rw [eq_comm, ← sub_eq_zero, ← map_sub, ← e, DD_mul, AA]; congr 1; /-> ⊢ F * (DD s i) G - -((DD s i) F + C ↑α * F * YY s i) * G = (DD s i) F * G + F * (DD s i) G + C ↑α * (F * G) * YY s i -/ ring

lemma holo_rec (k) (i j : Fin N) {a b} (o : Ok α (a + b + 1)) :
    Ex α (AP α true i k (a + 1) * AP α false j (-k) b) = dl i j *
      (conj k * Ex α (AP α true i k a * AP α false j (-k) b) +
        b * α * Ex α (AP α true i k a * AP α false j (-k) (b - 1))) := by
  have hY : DD true i (YY false j) = -C (dl i j : ℂ) := by simp [YY, DD_u, DD_z]
  have this (b : ℕ) : DD true i (AP α false j (-k) b) = C (dl i j : ℂ) *
      (C (conj k) * AP α false j (-k) b + C (b * α : ℂ) * AP α false j (-k) (b - 1)) := by
    induction b with
    --> o : Ok α (a + b + 1)
    --> ⊢ (DD true i) (AP α false j (-k) 0) = C ↑(dl i j) * (C ((starRingEnd ℂ) k) * AP α false j (-k) 0 + C (↑0 * ↑α) * AP α false j (-k) (0 - 1))
    | zero => simp [AP, DD_e, lam]; /-> ⊢ C ↑(dl i j) * C ((starRingEnd ℂ) k) * gen (Gen.e (-k) j) = C ↑(dl i j) * (C ((starRingEnd ℂ) k) * gen (Gen.e (-k) j)) -/ ring
    | succ b ih =>
      --> ih : (DD true i) (AP α false j (-k) b) = C ↑(dl i j) * (C ((starRingEnd ℂ) k) * AP α false j (-k) b + C (↑b * ↑α) * AP α false j (-k) (b - 1))
      --> ⊢ (DD true i) (AP α false j (-k) (b + 1)) = C ↑(dl i j) * (C ((starRingEnd ℂ) k) * AP α false j (-k) (b + 1) + C (↑(b + 1) * ↑α) * AP α false j (-k) (b + 1 - 1))
      rw [AP, D_A, ih, hY]
      --> ⊢ AA α false j (C ↑(dl i j) * (C ((starRingEnd ℂ) k) * AP α false j (-k) b + C (↑b * ↑α) * AP α false j (-k) (b - 1))) - C ↑α * AP α false j (-k) b * -C ↑(dl i j) = C ↑(dl i j) * (C ((starRingEnd ℂ) k) * AA α false j (AP α false j (-k) b) + …)
      cases b
      --> o : Ok α (a + b + 1)
      --> ih : (DD true i) (AP α false j (-k) 0) = C ↑(dl i j) * (C ((starRingEnd ℂ) k) * AP α false j (-k) 0 + C (↑0 * ↑α) * AP α false j (-k) (0 - 1))
      --> ⊢ AA α false j (C ↑(dl i j) * (C ((starRingEnd ℂ) k) * AP α false j (-k) 0 + C (↑0 * ↑α) * AP α false j (-k) (0 - 1))) - C ↑α * AP α false j (-k) 0 * -C ↑(dl i j) = C ↑(dl i j) * (C ((starRingEnd ℂ) k) * AA α false j (AP α false j (-k) 0) + C (↑(0 + 1) * ↑α) * AP α false j (-k) (0 + 1 - 1))
      · simp [AA]; /-> ⊢ -(C ↑α * (C ↑(dl i j) * (C ((starRingEnd ℂ) k) * AP α false j (-k) 0)) * YY false j) + -(C ↑(dl i j) * (C ((starRingEnd ℂ) k) * (DD false j) (AP α false j (-k) 0))) + C ↑α * AP α false j (-k) 0 * C ↑(dl i j) = C ↑(dl i j) * (C ((starRingEnd ℂ) k) * (-(C ↑α * AP α false j (-k) 0 * YY false j) + -(DD false j) (AP α false j (-k) 0)) + C ↑α * AP α false j (-k) 0) -/ ring
      --> o : Ok α (a + b + 1)
      --> ih : (DD true i) (AP α false j (-k) (n✝ + 1)) = C ↑(dl i j) * (C ((starRingEnd ℂ) k) * AP α false j (-k) (n✝ + 1) + C (↑(n✝ + 1) * ↑α) * AP α false j (-k) (n✝ + 1 - 1))
      --> ⊢ AA α false j (C ↑(dl i j) * (C ((starRingEnd ℂ) k) * AP α false j (-k) (n✝ + 1) + C (↑(n✝ + 1) * ↑α) * AP α false j (-k) (n✝ + 1 - 1))) - C ↑α * AP α false j (-k) (n✝ + 1) * -C ↑(dl i j) = C ↑(dl i j) * (C ((starRingEnd ℂ) k) * AA α false j (AP α false j (-k) (n✝ + 1)) + C (↑(n✝ + 1 + 1) * ↑α) * AP α false j (-k) (n✝ + 1 + 1 - 1))
      · simp only [Nat.add_sub_cancel, AP]; simp [AA]; ring
  rw [AP, adj (.ap _ _ _ _ _) (.ap _ _ _ _ _) o, this]
  --> ⊢ (Ex α) (AP α true i k a * (C ↑(dl i j) * (C ((starRingEnd ℂ) k) * AP α false j (-k) b + C (↑b * ↑α) * AP α false j (-k) (b - 1)))) = …
  simp only [← Ex_C, ← map_add]; congr 1; /-> ⊢ AP α true i k a * … = C ↑(dl i j) * (C ((starRingEnd ℂ) k) * … + C (↑b * ↑α) * …) -/ ring

lemma holo_zero (k) (i j : Fin N) {b} (o : Ok α (b + 1)) :
    Ex α (AP α true i k 0 * AP α false j (-k) (b + 1)) =
      dl j i * k * Ex α (AP α true i k 0 * AP α false j (-k) b) := by
  rw [mul_comm, AP.eq_2, adj (.ap _ _ _ _ _) (.ap _ _ _ _ _) o, ← Ex_C]
  --> ⊢ (Ex α) (AP α false j (-k) b * (DD false j) (AP α true i k 0)) = (Ex α) (C (↑(dl j i) * k) * …)
  simp only [AP, DD_e, lam]; congr 1; /-> ⊢ AP α false j (-k) b * (C (↑(dl j i) * k) * gen (Gen.e k i)) = C (↑(dl j i) * k) * (gen (Gen.e k i) * AP α false j (-k) b) -/ ring

lemma holo (k) (i j : Fin N) {a b} (ha : a ≤ 3) (hb : b ≤ 3) (h : 0 < a + b) (o : Ok α (a + b)) :
    k ^ a * conj k ^ b * Ex α (AP α true i k a * AP α false j (-k) b) = if i = j then
      (∑ c ∈ range 4, wick α a b c * (k * conj k) ^ (a + b - c)) * ∫ X : Cfg N, (W α X : ℂ) else 0 := by
  have r1 {c d} (h : c + d + 1 ≤ a + b) := holo_rec k i j (o.mono h)
  --> r1 : ∀ {c d : ℕ}, c + d + 1 ≤ a + b → (Ex α) (AP α true i k (c + 1) * AP α false j (-k) d) = ↑(dl i j) * ((starRingEnd ℂ) k * (Ex α) (AP α true i k c * AP α false j (-k) d) + ↑d * ↑α * (Ex α) (AP α true i k c * AP α false j (-k) (d - 1)))
  have r2 {d} (h : d + 1 ≤ a + b) := holo_zero k i j (o.mono h)
  --> r2 : ∀ {d : ℕ}, d + 1 ≤ a + b → (Ex α) (AP α true i k 0 * AP α false j (-k) (d + 1)) = ↑(dl j i) * k * (Ex α) (AP α true i k 0 * AP α false j (-k) d)
  split_ifs with e
  --> e : i = j
  --> ⊢ k ^ a * (starRingEnd ℂ) k ^ b * (Ex α) (AP α true i k a * AP α false j (-k) b) = (∑ c ∈ range 4, ↑(wick α a b c) * (k * (starRingEnd ℂ) k) ^ (a + b - c)) * ∫ (X : Cfg N), ↑(W α X)
  · subst e
    --> r1 : ∀ {c d : ℕ}, c + d + 1 ≤ a + b → (Ex α) (AP α true i k (c + 1) * AP α false i (-k) d) = ↑(dl i i) * ((starRingEnd ℂ) k * (Ex α) (AP α true i k c * AP α false i (-k) d) + ↑d * ↑α * (Ex α) (AP α true i k c * AP α false i (-k) (d - 1)))
    --> r2 : ∀ {d : ℕ}, d + 1 ≤ a + b → (Ex α) (AP α true i k 0 * AP α false i (-k) (d + 1)) = ↑(dl i i) * k * (Ex α) (AP α true i k 0 * AP α false i (-k) d)
    --> ⊢ k ^ a * (starRingEnd ℂ) k ^ b * (Ex α) (AP α true i k a * AP α false i (-k) b) = …
    have r0 : Ex α (AP α true i k 0 * AP α false i (-k) 0) = ∫ X : Cfg N, (W α X : ℂ) := by
      rw [((Od.ap _ _ _ _ _).mul (.ap _ _ _ _ _)).ex (o.mono (by simp))]; /-> ⊢ ∫ (X : Cfg N), (ev X) (AP α true i k 0 * AP α false i (-k) 0) * ↑(W α X) = ∫ (X : Cfg N), ↑(W α X) -/ simp [AP, evg, ee_mul]
    generalize ∫ X : Cfg N, (W α X : ℂ) = Z at *
    --> Z : ℂ;  r0 : (Ex α) (AP α true i k 0 * AP α false i (-k) 0) = Z
    --> ⊢ k ^ a * (starRingEnd ℂ) k ^ b * (Ex α) (AP α true i k a * AP α false i (-k) b) = (∑ c ∈ range 4, ↑(wick α a b c) * (k * (starRingEnd ℂ) k) ^ (a + b - c)) * Z
    interval_cases a <;> interval_cases b <;>
      simp [r1, r2, r0, dl, sum_range_succ, wick, Nat.choose, Nat.factorial,
        -mul_eq_mul_right_iff, -mul_eq_mul_left_iff] <;> ring
  --> e : ¬i = j  ⊢ k ^ a * (starRingEnd ℂ) k ^ b * (Ex α) (AP α true i k a * AP α false j (-k) b) = 0
  · rcases a with _ | a
    --> ha : 0 ≤ 3;  h : 0 < 0 + b;  o : Ok α (0 + b);  r1 : ∀ {c d : ℕ}, c + d + 1 ≤ 0 + b → …
    --> r2 : ∀ {d : ℕ}, d + 1 ≤ 0 + b → …
    --> ⊢ k ^ 0 * (starRingEnd ℂ) k ^ b * (Ex α) (AP α true i k 0 * AP α false j (-k) b) = 0
    · rcases b with _ | b
      --> hb : 0 ≤ 3;  h : 0 < 0 + 0;  o : Ok α (0 + 0);  r1 : ∀ {c d : ℕ}, c + d + 1 ≤ 0 + 0 → …
      --> r2 : ∀ {d : ℕ}, d + 1 ≤ 0 + 0 → …
      --> ⊢ k ^ 0 * (starRingEnd ℂ) k ^ 0 * (Ex α) (AP α true i k 0 * AP α false j (-k) 0) = 0
      · omega
      --> hb : b + 1 ≤ 3;  h : 0 < 0 + (b + 1);  o : Ok α (0 + (b + 1))
      --> r1 : ∀ {c d : ℕ}, c + d + 1 ≤ 0 + (b + 1) → …;  r2 : ∀ {d : ℕ}, d + 1 ≤ 0 + (b + 1) → …
      --> ⊢ k ^ 0 * (starRingEnd ℂ) k ^ (b + 1) * (Ex α) (AP α true i k 0 * AP α false j (-k) (b + 1)) = 0
      rw [r2 (by omega)]; /-> ⊢ k ^ 0 * (starRingEnd ℂ) k ^ (b + 1) * (↑(dl j i) * k * (Ex α) (AP α true i k 0 * AP α false j (-k) b)) = 0 -/ simp [dl, Ne.symm e]
    --> ha : a + 1 ≤ 3;  h : 0 < a + 1 + b;  o : Ok α (a + 1 + b)
    --> r1 : ∀ {c d : ℕ}, c + d + 1 ≤ a + 1 + b → …;  r2 : ∀ {d : ℕ}, d + 1 ≤ a + 1 + b → …
    --> ⊢ k ^ (a + 1) * (starRingEnd ℂ) k ^ b * (Ex α) (AP α true i k (a + 1) * AP α false j (-k) b) = 0
    · rw [r1 (by omega)]; /-> ⊢ k ^ (a + 1) * (starRingEnd ℂ) k ^ b * (↑(dl i j) * ((starRingEnd ℂ) k * (Ex α) (AP α true i k a * AP α false j (-k) b) + ↑b * ↑α * (Ex α) (AP α true i k a * AP α false j (-k) (b - 1)))) = 0 -/ simp [dl, e]

lemma cross_off (k) {i j : Fin N} (hij : i ≠ j) {a b} (ha : a ≤ 3) (hb : b ≤ 3) (h : 0 < a)
    (o : Ok α (a + b)) : Ex α (AP α true i k a * AP α true j (-k) b) = (-1) ^ b * cross α a b *
      Ex α (gen (.e k i) * (gen (.u true j i) ^ (a + b) * gen (.e (-k) j))) := by
  set u : RR N := gen (.u true j i)
  --> ⊢ … = (-1) ^ b * ↑(cross α a b) * (Ex α) (gen (Gen.e k i) * (u ^ (a + b) * gen (Gen.e (-k) j)))
  have ou : Od 1 u := .u _ _ _
  have ui : DD true i u = u ^ 2 := by simp [u, DD_u, dl, hij]
  have uj : DD true j u = -u ^ 2 := by simp [u, DD_u, dl, hij.symm]
  have hY : DD true i (YY true j) = u ^ 2 := by
    simp only [YY, map_sub, map_sum, DD_u, DD_z]
    --> ⊢ ∑ x, C (if True then ↑(dl i x) - ↑(dl i j) else 0) * gen (Gen.u true j x) ^ 2 - C (if true = !true then ↑(dl i j) else 0) = u ^ 2
    rw [Fintype.sum_eq_single i fun l hl => by simp [dl, hij, hl.symm]]; /-> ⊢ C (if True then ↑(dl i i) - ↑(dl i j) else 0) * gen (Gen.u true j i) ^ 2 - … = u ^ 2 -/ simp [dl, hij, u]
  clear_value u
  have G0 : DD true i (AP α true j (-k) 0) = 0 := by simp [AP, DD_e, dl, hij]
  have G1 (b) : DD true i (AP α true j (-k) (b + 1)) =
      AA α true j (DD true i (AP α true j (-k) b)) - C (α : ℂ) * AP α true j (-k) b * u ^ 2 := by
    rw [AP, D_A, hY]
  have G (b : ℕ) : DD true i (AP α true j (-k) (b + 1)) = C (b + 1 : ℂ) *
      (u * DD true i (AP α true j (-k) b) - C (α : ℂ) * u ^ 2 * AP α true j (-k) b) := by
    induction b with
    --> hb : b ≤ 3;  o : Ok α (a + b)
    --> ⊢ (DD true i) (AP α true j (-k) (0 + 1)) = C (↑0 + 1) * (u * (DD true i) (AP α true j (-k) 0) - C ↑α * u ^ 2 * AP α true j (-k) 0)
    | zero => rw [G1, G0]; simp [AA]; /-> ⊢ C ↑α * AP α true j (-k) 0 * u ^ 2 = C ↑α * u ^ 2 * AP α true j (-k) 0 -/ ring
    | succ b ih =>
      --> ih : (DD true i) (AP α true j (-k) (b + 1)) = C (↑b + 1) * (u * (DD true i) (AP α true j (-k) b) - C ↑α * u ^ 2 * AP α true j (-k) b)
      --> ⊢ (DD true i) (AP α true j (-k) (b + 1 + 1)) = C (↑(b + 1) + 1) * (u * … - C ↑α * u ^ 2 * AP α true j (-k) (b + 1))
      have e := (G1 b).symm.trans ih
      --> e : AA α true j ((DD true i) (AP α true j (-k) b)) - C ↑α * AP α true j (-k) b * u ^ 2 = C (↑b + 1) * (u * (DD true i) (AP α true j (-k) b) - C ↑α * u ^ 2 * AP α true j (-k) b)
      rw [G1 (b + 1), ih, AP]
      --> ⊢ AA α true j (C (↑b + 1) * (u * (DD true i) (AP α true j (-k) b) - C ↑α * u ^ 2 * AP α true j (-k) b)) - C ↑α * AA α true j (AP α true j (-k) b) * u ^ 2 = C (↑(b + 1) + 1) * (u * (C (↑b + 1) * (u * (DD true i) (AP α true j (-k) b) - C ↑α * u ^ 2 * AP α true j (-k) b)) - C ↑α * u ^ 2 * AA α true j (AP α true j (-k) b))
      simp only [AA, DD_mul, DD_C, map_sub, sq, uj] at e ⊢
      --> e : -((DD true j) ((DD true i) (AP α true j (-k) b)) + C ↑α * (DD true i) (AP α true j (-k) b) * YY true j) - C ↑α * AP α true j (-k) b * (u * u) = C (↑b + 1) * (… - C ↑α * (u * u) * AP α true j (-k) b)
      --> ⊢ (long)
      simp only [Nat.cast_succ, map_add, map_one] at e ⊢
      --> e : … = (C ↑b + 1) * …  ⊢ (long)
      linear_combination (C (b : ℂ) + 1) * u * e
  let T (p c d : ℕ) := Ex α (AP α true i k c * (u ^ p * AP α true j (-k) d))
  let S (p c d : ℕ) := Ex α (AP α true i k c * (u ^ p * DD true i (AP α true j (-k) d)))
  have r1 {p c d} (h : c + (p + d) + 1 ≤ a + b) : T p (c + 1) d = p * T (p + 1) c d + S p c d := by
    simp only [T, S, ← Ex_C, ← map_add]
    --> ⊢ (Ex α) (AP α true i k (c + 1) * (u ^ p * AP α true j (-k) d)) = (Ex α) (C ↑p * (AP α true i k c * (u ^ (p + 1) * AP α true j (-k) d)) + AP α true i k c * (u ^ p * (DD true i) (AP α true j (-k) d)))
    rw [AP, adj (.ap _ _ _ _ _) ((ou.pow p).mul (.ap _ _ _ _ _)) (o.mono h)]
    --> ⊢ (Ex α) (AP α true i k c * (DD true i) (u ^ p * AP α true j (-k) d)) = …
    congr 1; cases p <;> simp [ui]; /-> h : c + (n✝ + 1 + d) + 1 ≤ a + b  ⊢ AP α true i k c * (u ^ (n✝ + 1) * (DD true i) (AP α true j (-k) d) + AP α true j (-k) d * ((↑n✝ + 1) * (u ^ n✝ * u ^ 2))) = (↑n✝ + 1) * (AP α true i k c * (u ^ (n✝ + 1 + 1) * AP α true j (-k) d)) + AP α true i k c * (u ^ (n✝ + 1) * (DD true i) (AP α true j (-k) d)) -/ ring
  have r2 {p d} (h : d + p + 1 ≤ a + b) : T p 0 (d + 1) = -p * T (p + 1) 0 d := by
    simp only [T, ← Ex_C]
    --> ⊢ (Ex α) (AP α true i k 0 * (u ^ p * AP α true j (-k) (d + 1))) = (Ex α) (C (-↑p) * (AP α true i k 0 * (u ^ (p + 1) * AP α true j (-k) d)))
    rw [← mul_assoc, mul_comm, AP.eq_2, adj (.ap _ _ _ _ _) ((Od.ap _ _ _ _ _).mul (ou.pow p)) (o.mono (by omega))]
    --> ⊢ (Ex α) (AP α true j (-k) d * (DD true j) (AP α true i k 0 * u ^ p)) = …
    congr 1; cases p <;> simp [uj, AP, DD_e, dl, hij.symm]; /-> h : d + (n✝ + 1) + 1 ≤ a + b  ⊢ -(AP α true j (-k) d * (gen (Gen.e k i) * ((↑n✝ + 1) * (u ^ n✝ * u ^ 2)))) = (-1 + -↑n✝) * (gen (Gen.e k i) * (u ^ (n✝ + 1 + 1) * AP α true j (-k) d)) -/ ring
  have r3 (p c) : S p c 0 = 0 := by simp [S, G0]
  have r4 (p c d) : S p c (d + 1) = (d + 1) * (S (p + 1) c d - α * T (p + 2) c d) := by
    simp only [T, S, ← Ex_C, ← map_sub, G]; congr 1; /-> ⊢ AP α true i k c * (u ^ p * (C (↑d + 1) * (u * (DD true i) (AP α true j (-k) d) - C ↑α * u ^ 2 * AP α true j (-k) d))) = C (↑d + 1) * (AP α true i k c * (u ^ (p + 1) * (DD true i) (AP α true j (-k) d)) - C ↑α * (AP α true i k c * (u ^ (p + 2) * AP α true j (-k) d))) -/ ring
  suffices T 0 a b = (-1) ^ b * cross α a b * T (a + b) 0 0 by simpa [T, AP] using this
  clear_value T S
  interval_cases a <;> interval_cases b <;>
    simp [r1, r2, r3, r4, cross, sum_range_succ, prod_range_succ, Nat.factorial,
      -mul_eq_mul_right_iff, -mul_eq_mul_left_iff] <;> ring

end Formal

lemma bd_yy (α) (i : Fin N) : ∀ m, Bd uu m fun X => yy α i X m
  | 0 => .const 1
  | 1 => (bd_force i).cmul _
  | 2 => (((bd_force i).pow 2).cmul _).sub ((Bd.sum _ fun _ _ => (bd_uu _).pow 2).cmul _)
  | 3 => ((((bd_force i).pow 3).cmul _).add (((bd_force i).mul
      (Bd.sum _ fun _ _ => (bd_uu _).pow 2)).cmul _)).sub ((Bd.sum _ fun _ _ => (bd_uu _).pow 3).cmul _)
  | _ + 4 => .const 0

lemma int_yy (α) (i : Fin N) {m n} (h : m + n ≠ 0) : ∫ X, yy α i X m * yy α i X n * W α X = 0 := by
  let w : Circle := Circle.exp (Real.pi / (m + n : ℕ))
  have hw : (w : ℂ) ^ (m + n) = -1 := by
    rw [Circle.coe_exp, ← Complex.exp_nat_mul, ← Complex.exp_pi_mul_I, Complex.ofReal_div,
      Complex.ofReal_natCast]
    --> ⊢ Complex.exp (↑(m + n) * (↑Real.pi / ↑(m + n) * Complex.I)) = Complex.exp (↑Real.pi * Complex.I)
    have : ((m + n : ℕ) : ℂ) ≠ 0 := by exact_mod_cast h
    congr 1; /-> ⊢ ↑(m + n) * (↑Real.pi / ↑(m + n) * Complex.I) = ↑Real.pi * Complex.I -/ field_simp
  let T : Cfg N ≃ᵐ Cfg N := .piCongrRight fun _ => (rotation w).toMeasurableEquiv
  have hT : MeasurePreserving T := volume_preserving_pi fun _ => (rotation w).measurePreserving
  have e (X j) : T X j = w * X j := rfl
  have e1 (X p) : uu p (T X) = conj (w : ℂ) * uu p X := by
    simp only [uu, e, ← mul_sub, mul_inv, ← Circle.coe_inv_eq_conj, Circle.coe_inv]
  have e2 (X) : force i (T X) = conj (w : ℂ) * force i X := by simp [force, e1, e, mul_sub, mul_sum]
  have e3 (X m) : yy α i (T X) m = conj (w : ℂ) ^ m * yy α i X m := by
    rcases m with _ | _ | _ | _ | m <;> simp only [yy, e1, e2, mul_pow, ← mul_sum] <;> ring
  have e4 (X) : W α (T X) = W α X := by simp [W, LL, e, ← mul_sub, Circle.norm_coe]
  have := hT.integral_comp' fun X => yy α i X m * yy α i X n * W α X
  --> this : ∫ (x : Cfg N), yy α i (T x) m * yy α i (T x) n * ↑(W α (T x)) ∂volume = ∫ (y : Cfg N), yy α i y m * yy α i y n * ↑(W α y) ∂volume
  have hw' : conj (w : ℂ) ^ (m + n) = -1 := by rw [← map_pow, hw]; /-> ⊢ (starRingEnd ℂ) (-1) = -1 -/ simp
  rw [← neg_eq_self, ← integral_neg]
  --> ⊢ ∫ (a : Cfg N), -(yy α i a m * yy α i a n * ↑(W α a)) = ∫ (X : Cfg N), yy α i X m * yy α i X n * ↑(W α X)
  refine Eq.trans ?_ this
  --> ⊢ … = ∫ (x : Cfg N), yy α i (T x) m * yy α i (T x) n * ↑(W α (T x)) ∂volume
  congr 1; ext X; simp only [e3, e4]
  --> X : Cfg N
  --> ⊢ -(yy α i X m * yy α i X n * ↑(W α X)) = (starRingEnd ℂ) ↑w ^ m * yy α i X m * ((starRingEnd ℂ) ↑w ^ n * yy α i X n) * ↑(W α X)
  linear_combination (-(yy α i X m * yy α i X n * W α X)) * hw'

variable [Fact (3 ≤ N)] {α : ℝ}

lemma cross_diag (k) (i : Fin N) {a b} (o : Ok α (a + b)) :
    ∫ X, af α k a i X * af α (-k) b i X * W α X = conj k ^ a * (-conj k) ^ b * ∫ X : Cfg N, (W α X : ℂ) := by
  have e (X) : af α k a i X * af α (-k) b i X * W α X = ∑ p ∈ range (a + 1) ×ˢ range (b + 1),
      a.choose p.1 * conj k ^ (a - p.1) * b.choose p.2 * (-conj k) ^ (b - p.2) *
        (yy α i X p.1 * yy α i X p.2 * W α X) := by
    rw [af, af, mul_mul_mul_comm, ee_mul, sub_self, ee_zero, one_mul, sum_mul_sum, sum_product]
    --> ⊢ (∑ i_1 ∈ range (a + 1), ∑ j ∈ range (b + 1), ↑(a.choose i_1) * (starRingEnd ℂ) k ^ (a - i_1) * yy α i X i_1 * (↑(b.choose j) * (starRingEnd ℂ) (-k) ^ (b - j) * yy α i X j)) * ↑(W α X) = ∑ x ∈ range (a + 1), ∑ y ∈ range (b + 1), ↑(a.choose (x, y).1) * (starRingEnd ℂ) k ^ (a - (x, y).1) * ↑(b.choose (x, y).2) * (-(starRingEnd ℂ) k) ^ (b - (x, y).2) * (yy α i X (x, y).1 * yy α i X (x, y).2 * ↑(W α X))
    simp only [sum_mul, map_neg]; congr! 2; /-> a✝¹ : x✝¹ ∈ range (a + 1);  a✝ : x✝ ∈ range (b + 1)  ⊢ ↑(a.choose x✝¹) * (starRingEnd ℂ) k ^ (a - x✝¹) * yy α i X x✝¹ * (↑(b.choose x✝) * (-(starRingEnd ℂ) k) ^ (b - x✝) * yy α i X x✝) * ↑(W α X) = ↑(a.choose x✝¹) * (starRingEnd ℂ) k ^ (a - x✝¹) * ↑(b.choose x✝) * (-(starRingEnd ℂ) k) ^ (b - x✝) * (yy α i X x✝¹ * yy α i X x✝ * ↑(W α X)) -/ ring
  simp only [e]
  --> ⊢ ∫ (X : Cfg N), ∑ p ∈ range (a + 1) ×ˢ range (b + 1), ↑(a.choose p.1) * (starRingEnd ℂ) k ^ (a - p.1) * ↑(b.choose p.2) * (-(starRingEnd ℂ) k) ^ (b - p.2) * (yy α i X p.1 * yy α i X p.2 * ↑(W α X)) = …
  rw [integral_finsetSum, sum_eq_single (0, 0)]
  --> ⊢ ∫ (a_1 : Cfg N), ↑(a.choose (0, 0).1) * (starRingEnd ℂ) k ^ (a - (0, 0).1) * ↑(b.choose (0, 0).2) * (-(starRingEnd ℂ) k) ^ (b - (0, 0).2) * (yy α i a_1 (0, 0).1 * yy α i a_1 (0, 0).2 * ↑(W α a_1)) = …
  · simp [yy, integral_const_mul]
  --> ⊢ ∀ b_1 ∈ range (a + 1) ×ˢ range (b + 1), b_1 ≠ (0, 0) → ∫ (a_3 : Cfg N), ↑(a.choose b_1.1) * (starRingEnd ℂ) k ^ (a - b_1.1) * ↑(b.choose b_1.2) * (-(starRingEnd ℂ) k) ^ (b - b_1.2) * (yy α i a_3 b_1.1 * yy α i a_3 b_1.2 * ↑(W α a_3)) = 0
  · intro p _ hp; /-> p : ℕ × ℕ;  a✝ : p ∈ range (a + 1) ×ˢ range (b + 1);  hp : p ≠ (0, 0)  ⊢ ∫ (a_1 : Cfg N), ↑(a.choose p.1) * (starRingEnd ℂ) k ^ (a - p.1) * ↑(b.choose p.2) * (-(starRingEnd ℂ) k) ^ (b - p.2) * (yy α i a_1 p.1 * yy α i a_1 p.2 * ↑(W α a_1)) = 0 -/ rw [integral_const_mul, int_yy α i (by grind), mul_zero]
  --> ⊢ (0, 0) ∉ range (a + 1) ×ˢ range (b + 1) → ∫ (a_2 : Cfg N), ↑(a.choose (0, 0).1) * (starRingEnd ℂ) k ^ (a - (0, 0).1) * ↑(b.choose (0, 0).2) * (-(starRingEnd ℂ) k) ^ (b - (0, 0).2) * (yy α i a_2 (0, 0).1 * yy α i a_2 (0, 0).2 * ↑(W α a_2)) = 0
  · simp
  --> ⊢ ∀ i_1 ∈ range (a + 1) ×ˢ range (b + 1), Integrable (fun X => ↑(a.choose i_1.1) * (starRingEnd ℂ) k ^ (a - i_1.1) * ↑(b.choose i_1.2) * (-(starRingEnd ℂ) k) ^ (b - i_1.2) * (yy α i X i_1.1 * yy α i X i_1.2 * ↑(W α X))) volume
  · intro p hp
    --> p : ℕ × ℕ;  hp : p ∈ range (a + 1) ×ˢ range (b + 1)
    --> ⊢ Integrable (fun X => ↑(a.choose p.1) * (starRingEnd ℂ) k ^ (a - p.1) * ↑(b.choose p.2) * (-(starRingEnd ℂ) k) ^ (b - p.2) * (yy α i X p.1 * yy α i X p.2 * ↑(W α X))) volume
    exact ((((bd_yy α i _).mul (bd_yy α i _)).mono (by simp at hp; omega)).int (dom_W o.1 o.2)).const_mul _

/-- The density wave (`a = 0`) and its descendants. -/
def Psi (α : ℝ) (a : ℕ) (k : ℂ) (X : Cfg N) : ℂ := k ^ a * ∑ i, af α k a i X

lemma bd_af (α k a) (i : Fin N) : Bd uu a (af α k a i) :=
  Bd.mul0 (.of_le (by fun_prop) 1 (by simp)) (.sum _ fun m hm =>
    ((bd_yy α i m).cmul _).mono (by simp at hm; /-> hm : m ≤ a  ⊢ m ≤ a -/ omega))
lemma bd_Psi (α a k) : Bd uu a (Psi (N := N) α a k) := (Bd.sum _ fun i _ => bd_af α k a i).cmul _

lemma ward_mean (k) {a} (ha : a ≤ 3) (h : 0 < a) (o : Ok α a) : ∫ X : Cfg N, Psi α a k X * W α X = 0 := by
  obtain ⟨a, rfl⟩ := Nat.exists_eq_add_one.2 h
  --> ha : a + 1 ≤ 3;  h : 0 < a + 1;  o : Ok α (a + 1)  ⊢ ∫ (X : Cfg N), Psi α (a + 1) k X * ↑(W α X) = 0
  simp only [Psi, mul_assoc, sum_mul, integral_const_mul]
  --> ⊢ k ^ (a + 1) * ∫ (a_1 : Cfg N), ∑ i, af α k (a + 1) i a_1 * ↑(W α a_1) = 0
  rw [integral_finsetSum _ fun i _ => (bd_af _ _ _ _).int (dom_W o.1 o.2), sum_eq_zero, mul_zero]
  --> ⊢ ∀ x ∈ univ, ∫ (a_2 : Cfg N), af α k (a + 1) x a_2 * ↑(W α a_2) = 0
  intro i _
  --> i : Fin N;  a✝ : i ∈ univ  ⊢ ∫ (a_1 : Cfg N), af α k (a + 1) i a_1 * ↑(W α a_1) = 0
  have := adj (.ap α true i k a) (.c 1) o true i
  --> this : (Ex α) (AA α true i (AP α true i k a) * MvPolynomial.C 1) = (Ex α) (AP α true i k a * (DD true i) (MvPolynomial.C 1))
  rw [← AP, DD_C, map_one, mul_one, (Od.ap _ _ _ _ _).ex o] at this
  --> this : ∫ (X : Cfg N), (ev X) (AP α true i k (a + 1)) * ↑(W α X) = (Ex α) (AP α true i k a * 0)
  simpa [ev_AP _ _ _ _ ha] using this

lemma int_sum2 {f : Fin N → Fin N → Cfg N → ℂ} {p} (h : ∀ i j, Bd uu p (f i j)) (o : Ok α p) (c : ℂ) :
    ∫ X, c * (∑ i, ∑ j, f i j X) * W α X = ∑ i, ∑ j, c * ∫ X, f i j X * W α X := by
  simp only [← Fintype.sum_prod_type', mul_assoc, sum_mul, integral_const_mul]
  --> ⊢ c * ∫ (a : Cfg N), ∑ i, f i.1 i.2 a * ↑(W α a) = ∑ x, c * ∫ (X : Cfg N), f x.1 x.2 X * ↑(W α X)
  rw [integral_finsetSum _ fun i _ => (h _ _).int (dom_W o.1 o.2), mul_sum]

lemma ward_holo (k) {a b} (ha : a ≤ 3) (hb : b ≤ 3) (h : 0 < a + b) (o : Ok α (a + b)) :
    ∫ X : Cfg N, Psi α a k X * conj (Psi α b k X) * W α X =
      ∫ X : Cfg N, N * (∑ c ∈ range 4, wick α a b c * (k * conj k) ^ (a + b - c)) * W α X := by
  simp only [Psi, map_mul, map_pow, map_sum, mul_mul_mul_comm (k ^ a), sum_mul_sum]
  --> ⊢ ∫ (X : Cfg N), (k ^ a * (starRingEnd ℂ) k ^ b * ∑ i, ∑ j, af α k a i X * (starRingEnd ℂ) (af α k b j X)) * ↑(W α X) = …
  rw [int_sum2 (fun i j => (bd_af _ _ _ _).mul (bd_af _ _ _ _).star) o, integral_const_mul]
  --> ⊢ ∑ i, ∑ j, k ^ a * (starRingEnd ℂ) k ^ b * ∫ (X : Cfg N), … * ↑(W α X) = … * ∫ (a : Cfg N), ↑(W α a)
  have (i j : Fin N) := holo k i j ha hb h o
  --> this : ∀ (i j : Fin N), k ^ a * (starRingEnd ℂ) k ^ b * (Ex α) (AP α true i k a * AP α false j (-k) b) = if i = j then (∑ c ∈ range 4, ↑(wick α a b c) * (k * (starRingEnd ℂ) k) ^ (a + b - c)) * ∫ (X : Cfg N), ↑(W α X) else 0
  simp only [((Od.ap _ _ _ _ _).mul (.ap _ _ _ _ _)).ex o, map_mul, ev_AP _ _ _ _ ha, ev_AP _ _ _ _ hb] at this
  --> this : ∀ (i j : Fin N), k ^ a * (starRingEnd ℂ) k ^ b * ∫ (X : Cfg N), af α k a i X * (starRingEnd ℂ) (af α k b j X) * ↑(W α X) = …
  simp only [this]; /-> ⊢ (∑ x, ∑ x_1, if x = x_1 then (∑ c ∈ range 4, …) * ∫ (X : Cfg N), ↑(W α X) else 0) = (↑N * ∑ c ∈ range 4, ↑(wick α a b c) * (k * (starRingEnd ℂ) k) ^ (a + b - c)) * ∫ (X : Cfg N), ↑(W α X) -/ simp [mul_assoc]

lemma ward_cross (k) {a b} (ha : a ≤ 3) (hb : b ≤ 3) (h : 0 < a) (o : Ok α (a + b)) :
    ∫ X : Cfg N, Psi α a k X * Psi α b (-k) X * W α X = ∫ X : Cfg N, (∑ i, ∑ j,
      if i = j then (k * conj k) ^ (a + b)
      else cross α a b * uu (j, i) X ^ (a + b) * (k ^ (a + b) * ee k (X i - X j))) * W α X := by
  simp only [Psi, mul_mul_mul_comm (k ^ a), sum_mul_sum]
  --> ⊢ ∫ (X : Cfg N), (k ^ a * (-k) ^ b * ∑ i, ∑ j, af α k a i X * af α (-k) b j X) * ↑(W α X) = …
  rw [int_sum2 (fun i j => (bd_af _ _ _ _).mul (bd_af _ _ _ _)) o]
  --> ⊢ ∑ i, ∑ j, k ^ a * (-k) ^ b * ∫ (X : Cfg N), af α k a i X * af α (-k) b j X * ↑(W α X) = …
  conv_rhs => enter [2, X, 1]; rw [← one_mul (∑ _i, _)]
  --> ⊢ … = ∫ (X : Cfg N), (1 * ∑ _i, ∑ j, if _i = j then (k * (starRingEnd ℂ) k) ^ (a + b) else ↑(cross α a b) * uu (j, _i) X ^ (a + b) * (k ^ (a + b) * ee k (X _i - X j))) * ↑(W α X)
  rw [int_sum2 _ o]
  --> ⊢ … = ∑ i, ∑ j, 1 * ∫ (X : Cfg N), (if i = j then (k * (starRingEnd ℂ) k) ^ (a + b) else ↑(cross α a b) * uu (j, i) X ^ (a + b) * (k ^ (a + b) * ee k (X i - X j))) * ↑(W α X)
  · refine sum_congr rfl fun i _ => sum_congr rfl fun j _ => ?_
    --> i : Fin N;  x✝¹ : i ∈ univ;  j : Fin N;  x✝ : j ∈ univ
    --> ⊢ k ^ a * (-k) ^ b * ∫ (X : Cfg N), af α k a i X * af α (-k) b j X * ↑(W α X) = 1 * ∫ (X : Cfg N), (if i = j then (k * (starRingEnd ℂ) k) ^ (a + b) else ↑(cross α a b) * uu (j, i) X ^ (a + b) * (k ^ (a + b) * ee k (X i - X j))) * ↑(W α X)
    split_ifs with e
    --> e : i = j  ⊢ … = 1 * ∫ (X : Cfg N), (k * (starRingEnd ℂ) k) ^ (a + b) * ↑(W α X)
    · subst e
      --> ⊢ k ^ a * (-k) ^ b * ∫ (X : Cfg N), af α k a i X * af α (-k) b i X * ↑(W α X) = …
      rw [cross_diag k i o, integral_const_mul, ← mul_assoc, mul_mul_mul_comm, ← mul_pow, ← mul_pow,
        neg_mul_neg]; /-> ⊢ (k * (starRingEnd ℂ) k) ^ a * (k * (starRingEnd ℂ) k) ^ b * ∫ (X : Cfg N), ↑(W α X) = 1 * ((k * (starRingEnd ℂ) k) ^ (a + b) * ∫ (a : Cfg N), ↑(W α a)) -/ ring
    --> e : ¬i = j  ⊢ … = 1 * ∫ (X : Cfg N), … * ↑(W α X)
    · have := cross_off k e ha hb h o
      --> this : (Ex α) (AP α true i k a * AP α true j (-k) b) = (-1) ^ b * ↑(cross α a b) * (Ex α) (gen (Gen.e k i) * (gen (Gen.u true j i) ^ (a + b) * gen (Gen.e (-k) j)))
      rw [((Od.ap _ _ _ _ _).mul (.ap _ _ _ _ _)).ex o,
        ((Od.e _ _).mul (((Od.u _ _ _).pow _).mul (.e _ _))).ex (o.mono (by simp))] at this
      --> this : ∫ (X : Cfg N), (ev X) … * ↑(W α X) = (-1) ^ b * ↑(cross α a b) * ∫ (X : Cfg N), (ev X) … * ↑(W α X)
      simp only [map_mul, ev_AP _ _ _ _ ha, ev_AP _ _ _ _ hb, map_pow, MvPolynomial.eval_X, evg] at this
      --> this : ∫ (X : Cfg N), af α k a i X * af α (-k) b j X * ↑(W α X) = (-1) ^ b * ↑(cross α a b) * ∫ (X : Cfg N), ee k (X i) * (uu (j, i) X ^ (a + b) * ee (-k) (X j)) * ↑(W α X)
      simp only [this, ← integral_const_mul, ← ee_mul]
      --> ⊢ ∫ (a_1 : Cfg N), k ^ a * (-k) ^ b * ((-1) ^ b * ↑(cross α a b) * (ee k (a_1 i) * (uu (j, i) a_1 ^ (a + b) * ee (-k) (a_1 j)) * ↑(W α a_1))) = ∫ (a_1 : Cfg N), 1 * (↑(cross α a b) * uu (j, i) a_1 ^ (a + b) * (k ^ (a + b) * (ee k (a_1 i) * ee (-k) (a_1 j))) * ↑(W α a_1))
      congr 1; ext X
      --> X : Cfg N
      --> ⊢ k ^ a * (-k) ^ b * ((-1) ^ b * ↑(cross α a b) * (ee k (X i) * (uu (j, i) X ^ (a + b) * ee (-k) (X j)) * ↑(W α X))) = 1 * (↑(cross α a b) * uu (j, i) X ^ (a + b) * (k ^ (a + b) * (ee k (X i) * ee (-k) (X j))) * ↑(W α X))
      rw [pow_add k, show k ^ b = (-k) ^ b * (-1) ^ b by rw [← mul_pow]; simp]; /-> ⊢ … = 1 * (… * (k ^ a * ((-k) ^ b * (-1) ^ b) * (ee k (X i) * ee (-k) (X j))) * ↑(W α X)) -/ ring
  --> ⊢ ∀ (i j : Fin N), Bd uu (a + b) fun X => if i = j then (k * (starRingEnd ℂ) k) ^ (a + b) else ↑(cross α a b) * uu (j, i) X ^ (a + b) * (k ^ (a + b) * ee k (X i - X j))
  · intro i j
    --> i j : Fin N
    split_ifs
    --> h✝ : i = j  ⊢ Bd uu (a + b) fun X => (k * (starRingEnd ℂ) k) ^ (a + b)
    · exact .const _
    --> h✝ : ¬i = j
    --> ⊢ Bd uu (a + b) fun X => ↑(cross α a b) * uu (j, i) X ^ (a + b) * (k ^ (a + b) * ee k (X i - X j))
    · exact ((((bd_uu _).pow _).cmul _).mul ((Bd.of_le (p := 0) (by fun_prop) 1 (by simp)).cmul _)).mono (by simp)

end OCP
end

/-! # Gaussian integrals over the wave vector -/
noncomputable section
namespace OCP
open MeasureTheory Finset Filter Topology Function
open scoped ComplexConjugate Polynomial

def gm : Measure ℂ := volume.withDensity fun k => ENNReal.ofReal (Real.exp (-‖k‖ ^ 2) / Real.pi)
instance : NullSingletonClass gm := by unfold gm; /-> ⊢ NullSingletonClass (volume.withDensity fun k => ENNReal.ofReal (Real.exp (-‖k‖ ^ 2) / Real.pi)) -/ infer_instance

lemma gm_integral {E} [NormedAddCommGroup E] [NormedSpace ℝ E] (f : ℂ → E) :
    ∫ k, f k ∂gm = ∫ k, (Real.exp (-‖k‖ ^ 2) / Real.pi) • f k := by
  rw [gm, integral_withDensity_eq_integral_toReal_smul (by fun_prop) (by simp)]
  --> ⊢ ∫ (x : ℂ), (ENNReal.ofReal (Real.exp (-‖x‖ ^ 2) / Real.pi)).toReal • f x ∂volume = …
  congr! 3; /-> x✝ : ℂ  ⊢ (ENNReal.ofReal (Real.exp (-‖x✝‖ ^ 2) / Real.pi)).toReal = Real.exp (-‖x✝‖ ^ 2) / Real.pi -/ exact ENNReal.toReal_ofReal (by positivity)
lemma gm_integrable {E} [NormedAddCommGroup E] [NormedSpace ℝ E] {f : ℂ → E} :
    Integrable f gm ↔ Integrable fun k => (Real.exp (-‖k‖ ^ 2) / Real.pi) • f k := by
  rw [gm, integrable_withDensity_iff_integrable_smul' (by fun_prop) (by simp)]
  --> ⊢ Integrable (fun x => (ENNReal.ofReal (Real.exp (-‖x‖ ^ 2) / Real.pi)).toReal • f x) volume ↔ …
  congr! 3; exact ENNReal.toReal_ofReal (by positivity)

lemma gm_pow (n : ℕ) : Integrable (fun k => ‖k‖ ^ n) gm := by
  rw [gm_integrable, integrable_fun_norm_addHaar volume (f := fun r => (Real.exp (-r ^ 2) / Real.pi) • r ^ n)]
  --> ⊢ IntegrableOn (fun y => y ^ (Module.finrank ℝ ℂ - 1) • (Real.exp (-y ^ 2) / Real.pi) • y ^ n) (Set.Ioi 0) volume
  refine ((integrableOn_rpow_mul_exp_neg_mul_sq one_pos (s := (n + 1 : ℕ))
    (by linarith [(n + 1).cast_nonneg (α := ℝ)])).div_const Real.pi).congr (ae_of_all _ fun r => ?_)
  --> r : ℝ  ⊢ (fun x => x ^ ↑(n + 1) * Real.exp (-1 * x ^ 2) / Real.pi) r = … r
  simp only [Real.rpow_natCast]; simp; /-> ⊢ r ^ (n + 1) * Real.exp (-r ^ 2) / Real.pi = r * (Real.exp (-r ^ 2) / Real.pi * r ^ n) -/ ring
instance : IsFiniteMeasure gm := by simpa [integrable_const_iff] using gm_pow 0

lemma gm_bound {E} [NormedAddCommGroup E] {f : ℂ → E} (m : AEStronglyMeasurable f gm) (C : ℝ) (n : ℕ)
    (h : ∀ k, ‖f k‖ ≤ C * ‖k‖ ^ n) : Integrable f gm :=
  ((gm_pow n).const_mul C).mono' m (ae_of_all _ h)

lemma gauss {t : ℝ} (ht : 0 < t) (z : ℂ) :
    ∫ k, Real.exp (-(t * ‖k‖ ^ 2)) * ee k z = (Real.pi / t * Real.exp (-(‖z‖ ^ 2 / t)) : ℝ) := by
  have := GaussianFourier.integral_cexp_neg_mul_sq_norm_add (V := ℂ) (b := t) ht (2 * Complex.I) (Complex.I * z)
  --> this : ∫ (v : ℂ), Complex.exp (-↑t * ↑‖v‖ ^ 2 + 2 * Complex.I * ↑(inner ℝ (Complex.I * z) v)) = (↑Real.pi / ↑t) ^ (↑(Module.finrank ℝ ℂ) / 2) * Complex.exp ((2 * Complex.I) ^ 2 * ↑‖Complex.I * z‖ ^ 2 / (4 * ↑t))
  have h : (t : ℂ) ≠ 0 := by simpa using ht.ne'
  refine Eq.trans ?_ (this.trans ?_)
  --> ⊢ … = ∫ (v : ℂ), Complex.exp (-↑t * ↑‖v‖ ^ 2 + 2 * Complex.I * ↑(inner ℝ (Complex.I * z) v))
  · congr 1; ext k
    --> k : ℂ  ⊢ … = Complex.exp (-↑t * ↑‖k‖ ^ 2 + 2 * Complex.I * ↑(inner ℝ (Complex.I * z) k))
    rw [ee, Complex.ofReal_exp, ← Complex.exp_add]; congr 2
    --> ⊢ ↑(-(t * ‖k‖ ^ 2)) = -↑t * ↑‖k‖ ^ 2
    · simp
    --> ⊢ k * (starRingEnd ℂ) z - (starRingEnd ℂ) k * z = 2 * Complex.I * ↑(inner ℝ (Complex.I * z) k)
    · apply Complex.ext <;> simp; /-> ⊢ -(k.re * z.im) + k.im * z.re - (k.re * z.im + -(k.im * z.re)) = 2 * (k.im * z.re - k.re * z.im) -/ ring
  --> ⊢ (↑Real.pi / ↑t) ^ (↑(Module.finrank ℝ ℂ) / 2) * Complex.exp ((2 * Complex.I) ^ 2 * ↑‖Complex.I * z‖ ^ 2 / (4 * ↑t)) = …
  · simp [mul_pow, h]; congr 1; field_simp; /-> ⊢ -(2 ^ 2 * ↑‖z‖ ^ 2) = -(↑‖z‖ ^ 2 * 4) -/ ring

def mom (a b : ℕ) (z : ℂ) : ℂ := ∫ k, k ^ a * conj k ^ b * ee k z ∂gm
lemma mom_int (a b : ℕ) (z : ℂ) : Integrable (fun k => k ^ a * conj k ^ b * ee k z) gm :=
  gm_bound (Continuous.aestronglyMeasurable (by fun_prop)) 1 (a + b) (by simp [pow_add])

lemma mom_zero (z : ℂ) : mom 0 0 z = Real.exp (-‖z‖ ^ 2) := by
  have := gauss one_pos z
  --> this : ∫ (k : ℂ), ↑(Real.exp (-(1 * ‖k‖ ^ 2))) * ee k z = ↑(Real.pi / 1 * Real.exp (-(‖z‖ ^ 2 / 1)))
  simp only [one_mul, div_one] at this
  --> this : ∫ (k : ℂ), ↑(Real.exp (-‖k‖ ^ 2)) * ee k z = ↑(Real.pi * Real.exp (-‖z‖ ^ 2))
  simp only [mom, gm_integral, pow_zero, one_mul, Complex.real_smul, Complex.ofReal_div,
    div_mul_eq_mul_div, integral_div, this]
  --> ⊢ ↑(Real.pi * Real.exp (-‖z‖ ^ 2)) / ↑Real.pi = ↑(Real.exp (-‖z‖ ^ 2))
  simp

lemma mom_rec (a b : ℕ) (z : ℂ) : mom a (b + 1) z = a * mom (a - 1) b z + conj z * mom a b z ∧
    mom (a + 1) b z = b * mom a (b - 1) z + -z * mom a b z := by
  let f (a b : ℕ) (X : Cfg 1) : ℂ :=
    (Real.exp (-‖X 0‖ ^ 2) / Real.pi : ℝ) * (X 0 ^ a * conj (X 0) ^ b * ee (X 0) z)
  have mp := volume_preserving_funUnique (Fin 1) ℂ
  --> mp : MeasurePreserving (⇑(MeasurableEquiv.funUnique (Fin 1) ℂ)) volume volume
  have i1 (a b) : Integrable (f a b) := mp.integrable_comp_of_integrable (gm_integrable.1 (mom_int a b z))
  have i2 (a b) : ∫ X, f a b X = mom a b z := by rw [mom, gm_integral, ← mp.integral_comp']; /-> ⊢ ∫ (X : Cfg 1), f a b X = ∫ (x : Fin 1 → ℂ), (Real.exp (-‖(MeasurableEquiv.funUnique (Fin 1) ℂ) x‖ ^ 2) / Real.pi) • ((MeasurableEquiv.funUnique (Fin 1) ℂ) x ^ a * (starRingEnd ℂ) ((MeasurableEquiv.funUnique (Fin 1) ℂ) x) ^ b * ee ((MeasurableEquiv.funUnique (Fin 1) ℂ) x) z) -/ rfl
  have c := HasD.coord (N := 1) (v := fun _ => 1) 0
  --> c : HasD (fun x => 1) (fun X => X 0) (fun x => ↑1) fun x => 0
  have d : HasD (fun _ => 1) (f a b) (fun X => a * f (a - 1) b X + conj z * f a b X - f a (b + 1) X)
      fun X => b * f a (b - 1) X + -z * f a b X - f (a + 1) b X := by
    refine ((c.normSq.rcomp fun X _ => (hasDerivAt_neg _).exp.div_const Real.pi).mul
      (((c.comp fun X _ => hasDerivAt_pow a _).mul (c.star.comp fun X _ => hasDerivAt_pow b _)).mul
      (((c.mul (.const (conj z))).sub (c.star.mul (.const z))).comp fun X _ => Complex.hasDerivAt_exp _))).congr ?_ ?_
    all_goals intro X _; simp only [f, ee, map_one, map_zero, Complex.ofReal_one]; push_cast; ring
  --> d : HasD (fun x => 1) (f a b) (fun X => ↑a * f (a - 1) b X + (starRingEnd ℂ) z * f a b X - f a (b + 1) X) fun X => ↑b * f a (b - 1) X + -z * f a b X - f (a + 1) b X
  have i3 (s t : ℂ) (a b c d) : Integrable fun X => s * f a b X + t * f c d X :=
    ((i1 _ _).const_mul _).add ((i1 _ _).const_mul _)
  have := d.integral (i1 _ _) ((i3 ..).sub (i1 _ _)) ((i3 ..).sub (i1 _ _))
  --> this : ∫ (X : Cfg 1), ↑a * f (a - 1) b X + (starRingEnd ℂ) z * f a b X - f a (b + 1) X = 0 ∧ ∫ (X : Cfg 1), ↑b * f a (b - 1) X + -z * f a b X - f (a + 1) b X = 0
  simp only [integral_sub (i3 ..) (i1 _ _), integral_add ((i1 _ _).const_mul _) ((i1 _ _).const_mul _),
    integral_const_mul, i2, sub_eq_zero] at this
  --> this : ↑a * mom (a - 1) b z + (starRingEnd ℂ) z * mom a b z = mom a (b + 1) z ∧ ↑b * mom a (b - 1) z + -z * mom a b z = mom (a + 1) b z
  exact ⟨this.1.symm, this.2.symm⟩

def lc (j p m : ℕ) : ℝ := (-1) ^ m * j.choose m * (j + p).factorial / (m + p).factorial
/-- `j!` times the Laguerre polynomial `L_j^(p)`. -/
def Lg (j p : ℕ) : ℝ[X] := ∑ m ∈ range (j + 1), .monomial m (lc j p m)
lemma Lg_coeff (j p m) : (Lg j p).coeff m = lc j p m := by
  simp +contextual [Lg, Polynomial.coeff_monomial, lc, Nat.choose_eq_zero_of_lt]
lemma Lg_succ (j p : ℕ) : Lg (j + 1) p = (j + p + 1 : ℝ) • Lg j p - .X * Lg j (p + 1) := by
  ext m
  --> m : ℕ  ⊢ (Lg (j + 1) p).coeff m = ((↑j + ↑p + 1) • Lg j p - Polynomial.X * Lg j (p + 1)).coeff m
  cases m with
  --> ⊢ (Lg (j + 1) p).coeff 0 = ((↑j + ↑p + 1) • Lg j p - Polynomial.X * Lg j (p + 1)).coeff 0
  | zero => simp [Lg_coeff, lc, add_right_comm j 1 p, Nat.factorial_succ]; /-> ⊢ (↑j + ↑p + 1) * ↑(j + p).factorial / ↑p.factorial = (↑j + ↑p + 1) * (↑(j + p).factorial / ↑p.factorial) -/ ring
  | succ m =>
    --> ⊢ (Lg (j + 1) p).coeff (m + 1) = ((↑j + ↑p + 1) • Lg j p - Polynomial.X * Lg j (p + 1)).coeff (m + 1)
    simp [Lg_coeff, lc, add_right_comm _ 1 p, ← add_assoc, Nat.factorial_succ, Nat.choose_succ_succ]; /-> ⊢ (-1) ^ (m + 1) * (↑(j.choose m) + ↑(j.choose (m + 1))) * ((↑j + ↑p + 1) * ↑(j + p).factorial) / ((↑m + ↑p + 1) * ↑(m + p).factorial) = (↑j + ↑p + 1) * ((-1) ^ (m + 1) * ↑(j.choose (m + 1)) * ↑(j + p).factorial / ((↑m + ↑p + 1) * ↑(m + p).factorial)) - (-1) ^ m * ↑(j.choose m) * ((↑j + ↑p + 1) * ↑(j + p).factorial) / ((↑m + ↑p + 1) * ↑(m + p).factorial) -/ ring

lemma mom_eq (j p : ℕ) (z : ℂ) :
    mom (j + p) j z = (-z) ^ p * ((Lg j p).eval (‖z‖ ^ 2) * Real.exp (-‖z‖ ^ 2) : ℝ) := by
  induction j generalizing p with
  | zero =>
    --> ⊢ mom (0 + p) 0 z = (-z) ^ p * ↑(Polynomial.eval (‖z‖ ^ 2) (Lg 0 p) * Real.exp (-‖z‖ ^ 2))
    have : (Lg 0 p).eval (‖z‖ ^ 2) = 1 := by simp [Lg, lc, Nat.factorial_ne_zero]
    rw [this, zero_add, one_mul]; clear this
    --> ⊢ mom p 0 z = (-z) ^ p * ↑(Real.exp (-‖z‖ ^ 2))
    induction p with
    --> ⊢ mom 0 0 z = (-z) ^ 0 * ↑(Real.exp (-‖z‖ ^ 2))
    | zero => simp [mom_zero]
    --> ih : mom p 0 z = (-z) ^ p * ↑(Real.exp (-‖z‖ ^ 2))
    --> ⊢ mom (p + 1) 0 z = (-z) ^ (p + 1) * ↑(Real.exp (-‖z‖ ^ 2))
    | succ p ih => rw [(mom_rec _ _ _).2, ih]; push_cast; /-> ⊢ 0 * ((-z) ^ p * Complex.exp (-↑‖z‖ ^ 2)) + -z * ((-z) ^ p * Complex.exp (-↑‖z‖ ^ 2)) = (-z) ^ (p + 1) * Complex.exp (-↑‖z‖ ^ 2) -/ ring
  | succ j ih =>
    --> ih : ∀ (p : ℕ), mom (j + p) j z = (-z) ^ p * ↑(Polynomial.eval (‖z‖ ^ 2) (Lg j p) * Real.exp (-‖z‖ ^ 2))
    --> ⊢ mom (j + 1 + p) (j + 1) z = (-z) ^ p * ↑(Polynomial.eval (‖z‖ ^ 2) (Lg (j + 1) p) * Real.exp (-‖z‖ ^ 2))
    rw [(mom_rec _ _ _).1, show j + 1 + p - 1 = j + p by omega, ih, show j + 1 + p = j + (p + 1) by omega,
      ih, Lg_succ]
    --> ⊢ ↑(j + (p + 1)) * ((-z) ^ p * ↑(Polynomial.eval (‖z‖ ^ 2) (Lg j p) * Real.exp (-‖z‖ ^ 2))) + (starRingEnd ℂ) z * ((-z) ^ (p + 1) * ↑(Polynomial.eval (‖z‖ ^ 2) (Lg j (p + 1)) * Real.exp (-‖z‖ ^ 2))) = (-z) ^ p * ↑(Polynomial.eval (‖z‖ ^ 2) ((↑j + ↑p + 1) • Lg j p - Polynomial.X * Lg j (p + 1)) * Real.exp (-‖z‖ ^ 2))
    simp [← Complex.mul_conj']; ring

lemma hankel (j p : ℕ) (z : ℂ) : Integrable (fun k => ((‖k‖ ^ 2) ^ j : ℝ) * (k ^ p * ee k z)) gm ∧
    ∫ k, ((‖k‖ ^ 2) ^ j : ℝ) * (k ^ p * ee k z) ∂gm =
      (-z) ^ p * ((Lg j p).eval (‖z‖ ^ 2) * Real.exp (-‖z‖ ^ 2) : ℝ) := by
  have e (k : ℂ) : ((‖k‖ ^ 2) ^ j : ℝ) * (k ^ p * ee k z) = k ^ (j + p) * conj k ^ j * ee k z := by
    simp [← Complex.mul_conj']; /-> ⊢ (k * (starRingEnd ℂ) k) ^ j * (k ^ p * ee k z) = k ^ (j + p) * (starRingEnd ℂ) k ^ j * ee k z -/ ring
  simp only [e]; /-> ⊢ Integrable (fun k => k ^ (j + p) * (starRingEnd ℂ) k ^ j * ee k z) gm ∧ ∫ (k : ℂ), k ^ (j + p) * (starRingEnd ℂ) k ^ j * ee k z ∂gm = … -/ exact ⟨mom_int .., mom_eq ..⟩

lemma gm_x (j : ℕ) : Integrable (fun k => (‖k‖ ^ 2) ^ j) gm := by simpa only [pow_mul] using gm_pow (2 * j)
lemma hankel0 (j : ℕ) (z : ℂ) :
    ∫ k, (‖k‖ ^ 2) ^ j * (ee k z).re ∂gm = (Lg j 0).eval (‖z‖ ^ 2) * Real.exp (-‖z‖ ^ 2) := by
  have := integral_re (hankel j 0 z).1
  --> this : ∫ (x : ℂ), RCLike.re (↑((‖x‖ ^ 2) ^ j) * (x ^ 0 * ee x z)) ∂gm = RCLike.re (∫ (x : ℂ), ↑((‖x‖ ^ 2) ^ j) * (x ^ 0 * ee x z) ∂gm)
  rw [(hankel j 0 z).2] at this
  --> this : … = RCLike.re ((-z) ^ 0 * ↑(Polynomial.eval (‖z‖ ^ 2) (Lg j 0) * Real.exp (-‖z‖ ^ 2)))
  simpa only [pow_zero, one_mul, RCLike.re_to_complex, Complex.re_ofReal_mul, Complex.ofReal_re] using this
lemma gm_fact (j : ℕ) : ∫ k, (‖k‖ ^ 2) ^ j ∂gm = j.factorial := by
  simpa [← Polynomial.coeff_zero_eq_eval_zero, Lg_coeff, lc] using hankel0 j 0

lemma ee_lip (k z : ℂ) : ‖ee k z - 1‖ ≤ 2 * ‖k‖ * ‖z‖ := by
  have : k * conj z - conj k * z = Complex.I * (2 * (k * conj z).im : ℝ) := by
    apply Complex.ext <;> simp; /-> ⊢ -(k.re * z.im) + k.im * z.re - (k.re * z.im + -(k.im * z.re)) = 2 * (-(k.re * z.im) + k.im * z.re) -/ ring
  rw [ee, this]
  --> ⊢ ‖Complex.exp (Complex.I * ↑(2 * (k * (starRingEnd ℂ) z).im)) - 1‖ ≤ 2 * ‖k‖ * ‖z‖
  refine Real.norm_exp_I_mul_ofReal_sub_one_le.trans ?_
  --> ⊢ ‖2 * (k * (starRingEnd ℂ) z).im‖ ≤ 2 * ‖k‖ * ‖z‖
  have := Complex.abs_im_le_norm (k * conj z)
  --> this : |(k * (starRingEnd ℂ) z).im| ≤ ‖k * (starRingEnd ℂ) z‖
  simp only [norm_mul, Complex.norm_conj, Real.norm_eq_abs, abs_two] at *; /-> this : |(k * (starRingEnd ℂ) z).im| ≤ ‖k‖ * ‖z‖  ⊢ 2 * |(k * (starRingEnd ℂ) z).im| ≤ 2 * ‖k‖ * ‖z‖ -/ linarith

lemma ee_quad (k z : ℂ) : ‖(‖k‖ ^ 2)⁻¹ * (1 - (ee k z).re)‖ ≤ 2 * ‖z‖ ^ 2 := by
  have h1 := Complex.norm_sub_one_sq_eq_of_norm_eq_one (norm_ee k z)
  --> h1 : ‖ee k z - 1‖ ^ 2 = 2 * (1 - (ee k z).re)
  have h2 := pow_le_pow_left₀ (norm_nonneg _) (ee_lip k z) 2
  --> h2 : ‖ee k z - 1‖ ^ 2 ≤ (2 * ‖k‖ * ‖z‖) ^ 2
  have h3 : 0 ≤ 1 - (ee k z).re := by linarith [sq_nonneg ‖ee k z - 1‖]
  rw [Real.norm_of_nonneg (by positivity)]
  --> ⊢ (‖k‖ ^ 2)⁻¹ * (1 - (ee k z).re) ≤ 2 * ‖z‖ ^ 2
  exact inv_mul_le_of_le_mul₀ (by positivity) (by positivity) (by linarith)

/-- The entire exponential integral. -/
def Ein (y : ℝ) : ℝ := ∫ u in 0..y, dslope (fun u => -Real.exp (-u)) 0 u
lemma Ein_d (y : ℝ) : HasDerivAt Ein (dslope (fun u => -Real.exp (-u)) 0 y) y := by
  refine (Continuous.integral_hasStrictDerivAt ?_ 0 y).hasDerivAt
  --> ⊢ Continuous (dslope (fun u => -Real.exp (-u)) 0)
  rw [← continuousOn_univ, continuousOn_dslope univ_mem]
  --> ⊢ ContinuousOn (fun u => -Real.exp (-u)) Set.univ ∧ DifferentiableAt ℝ (fun u => -Real.exp (-u)) 0
  constructor <;> fun_prop
@[fun_prop] lemma Ein_cont : Continuous Ein := continuous_iff_continuousAt.2 fun y => (Ein_d y).continuousAt
@[simp] lemma Ein_zero : Ein 0 = 0 := by simp [Ein]
lemma Ein_deriv {y : ℝ} (h : y ≠ 0) : HasDerivAt Ein ((1 - Real.exp (-y)) / y) y :=
  (Ein_d y).congr_deriv (by simp [dslope_of_ne _ h, slope]; /-> ⊢ y⁻¹ * (-Real.exp (-y) + 1) = (1 - Real.exp (-y)) / y -/ ring)

lemma gm_Ein (z : ℂ) : ∫ k, (‖k‖ ^ 2)⁻¹ * (1 - (ee k z).re) ∂gm = Ein (‖z‖ ^ 2) := by
  by_cases hz : z = 0
  --> hz : z = 0
  · simp [hz]
  --> hz : ¬z = 0
  let f (k : ℂ) (t : ℝ) := Real.exp (-‖k‖ ^ 2 * t) * ((1 - (ee k z).re) / Real.pi)
  have f0 (k t) : ‖f k t‖ = f k t := by
    have : 0 ≤ 1 - (ee k z).re := by simpa using Complex.re_le_norm (ee k z)
    exact Real.norm_of_nonneg (by positivity)
  have e1 : (fun k : ℂ => (Real.exp (-‖k‖ ^ 2) / Real.pi) • ((‖k‖ ^ 2)⁻¹ * (1 - (ee k z).re)))
      =ᵐ[volume] fun k => ∫ t in Set.Ioi 1, f k t := by
    filter_upwards [volume.ae_ne 0] with k hk
    --> k : ℂ;  hk : k ≠ 0
    --> ⊢ (Real.exp (-‖k‖ ^ 2) / Real.pi) • ((‖k‖ ^ 2)⁻¹ * (1 - (ee k z).re)) = ∫ (t : ℝ) in Set.Ioi 1, f k t
    rw [integral_mul_const, integral_exp_mul_Ioi (by simpa using by positivity)]; simp; /-> ⊢ Real.exp (-‖k‖ ^ 2) / Real.pi * ((‖k‖ ^ 2)⁻¹ * (1 - (ee k z).re)) = Real.exp (-‖k‖ ^ 2) / ‖k‖ ^ 2 * ((1 - (ee k z).re) / Real.pi) -/ ring
  have i1 : Integrable (uncurry f) (volume.prod (volume.restrict (Set.Ioi 1))) := by
    refine (integrable_prod_iff (Continuous.aestronglyMeasurable (by fun_prop))).2 ⟨?_, ?_⟩
    --> ⊢ ∀ᵐ (x : ℂ), Integrable (fun y => uncurry f (x, y)) (volume.restrict (Set.Ioi 1))
    · filter_upwards [volume.ae_ne 0] with k hk
      --> k : ℂ;  hk : k ≠ 0  ⊢ Integrable (fun y => uncurry f (k, y)) (volume.restrict (Set.Ioi 1))
      exact (exp_neg_integrableOn_Ioi 1 (b := ‖k‖ ^ 2) (by positivity)).mul_const ((1 - (ee k z).re) / Real.pi)
    --> ⊢ Integrable (fun x => ∫ (y : ℝ) in Set.Ioi 1, ‖uncurry f (x, y)‖) volume
    · simp only [uncurry, f0]
      --> ⊢ Integrable (fun x => ∫ (y : ℝ) in Set.Ioi 1, f x y) volume
      exact (gm_integrable.1 (gm_bound (Measurable.aestronglyMeasurable (by fun_prop)) (2 * ‖z‖ ^ 2) 0
        fun k => (ee_quad k z).trans (by simp))).congr e1
  have e2 (t) (ht : t ∈ Set.Ioi 1) : ∫ k, f k t = (1 - Real.exp (-(‖z‖ ^ 2 / t))) / t := by
    have t0 : 0 < t := one_pos.trans ht
    have i (z) : Integrable fun k => Real.exp (-(t * ‖k‖ ^ 2)) * ee k z :=
      .of_integral_ne_zero (by rw [gauss t0, Complex.ofReal_ne_zero]; /-> hz : ¬z✝ = 0;  e1 : (fun k => (Real.exp (-‖k‖ ^ 2) / Real.pi) • ((‖k‖ ^ 2)⁻¹ * (1 - (ee k z✝).re))) =ᵐ[volume] …  ⊢ Real.pi / t * Real.exp (-(‖z‖ ^ 2 / t)) ≠ 0 -/ positivity)
    have := integral_re ((i 0).sub (i z))
    --> this : ∫ (x : ℂ), RCLike.re (((fun k => ↑(Real.exp (-(t * ‖k‖ ^ 2))) * ee k 0) - fun k => ↑(Real.exp (-(t * ‖k‖ ^ 2))) * ee k z) x) = RCLike.re (∫ (x : ℂ), ((fun k => ↑(Real.exp (-(t * ‖k‖ ^ 2))) * ee k 0) - fun k => ↑(Real.exp (-(t * ‖k‖ ^ 2))) * ee k z) x)
    simp only [Pi.sub_apply, integral_sub (i 0) (i z), gauss t0, RCLike.re_to_complex, Complex.sub_re,
      Complex.re_ofReal_mul, Complex.ofReal_re] at this
    --> this : ∫ (x : ℂ), Real.exp (-(t * ‖x‖ ^ 2)) * (ee x 0).re - Real.exp (-(t * ‖x‖ ^ 2)) * (ee x z).re = Real.pi / t * Real.exp (-(‖0‖ ^ 2 / t)) - Real.pi / t * Real.exp (-(‖z‖ ^ 2 / t))
    have := congrArg (· / Real.pi) this
    --> this : (∫ (x : ℂ), …) / Real.pi = (… - …) / Real.pi
    simp only [← integral_div] at this
    --> this : ∫ (a : ℂ), (Real.exp (-(t * ‖a‖ ^ 2)) * (ee a 0).re - Real.exp (-(t * ‖a‖ ^ 2)) * (ee a z).re) / Real.pi = …
    refine Eq.trans ?_ (this.trans ?_)
    --> ⊢ ∫ (k : ℂ), f k t = ∫ (a : ℂ), (Real.exp (-(t * ‖a‖ ^ 2)) * (ee a 0).re - Real.exp (-(t * ‖a‖ ^ 2)) * (ee a z).re) / Real.pi
    · congr 1; ext k; simp [f]; /-> k : ℂ  ⊢ Real.exp (-(‖k‖ ^ 2 * t)) * ((1 - (ee k z).re) / Real.pi) = (Real.exp (-(t * ‖k‖ ^ 2)) - Real.exp (-(t * ‖k‖ ^ 2)) * (ee k z).re) / Real.pi -/ ring_nf
    --> ⊢ (Real.pi / t * Real.exp (-(‖0‖ ^ 2 / t)) - Real.pi / t * Real.exp (-(‖z‖ ^ 2 / t))) / Real.pi = (1 - Real.exp (-(‖z‖ ^ 2 / t))) / t
    · simp; /-> ⊢ (Real.pi / t - Real.pi / t * Real.exp (-(‖z‖ ^ 2 / t))) / Real.pi = (1 - Real.exp (-(‖z‖ ^ 2 / t))) / t -/ field_simp
  rw [gm_integral, integral_congr_ae e1, integral_integral_swap i1, setIntegral_congr_fun measurableSet_Ioi e2,
    integral_Ioi_of_hasDerivAt_of_nonneg' (g := fun t => -Ein (‖z‖ ^ 2 / t)) (l := -Ein 0)]
  --> ⊢ -Ein 0 - -Ein (‖z‖ ^ 2 / 1) = Ein (‖z‖ ^ 2)
  · simp
  --> ⊢ ∀ x ∈ Set.Ici 1, HasDerivAt (fun t => -Ein (‖z‖ ^ 2 / t)) ((1 - Real.exp (-(‖z‖ ^ 2 / x))) / x) x
  · intro t ht
    --> t : ℝ;  ht : t ∈ Set.Ici 1
    --> ⊢ HasDerivAt (fun t => -Ein (‖z‖ ^ 2 / t)) ((1 - Real.exp (-(‖z‖ ^ 2 / t))) / t) t
    have t0 : 0 < t := one_pos.trans_le ht
    exact ((Ein_deriv (y := ‖z‖ ^ 2 / t) (by positivity)).comp t
      ((hasDerivAt_inv t0.ne').const_mul (‖z‖ ^ 2))).neg.congr_deriv (by field_simp)
  --> ⊢ ∀ x ∈ Set.Ioi 1, 0 ≤ (1 - Real.exp (-(‖z‖ ^ 2 / x))) / x
  · intro t ht
    --> t : ℝ;  ht : t ∈ Set.Ioi 1  ⊢ 0 ≤ (1 - Real.exp (-(‖z‖ ^ 2 / t))) / t
    have t0 : 0 < t := one_pos.trans ht
    exact div_nonneg (by simp; positivity) t0.le
  --> ⊢ Tendsto (fun t => -Ein (‖z‖ ^ 2 / t)) atTop (𝓝 (-Ein 0))
  · exact ((Ein_cont.tendsto 0).comp (tendsto_const_nhds.div_atTop tendsto_id)).neg

/-- The sum of a radial function over ordered pairs. -/
def pr {N} (φ : ℝ → ℝ) (X : Cfg N) : ℝ := ∑ p ∈ univ.offDiag, φ (‖X p.1 - X p.2‖ ^ 2)
def pe (P : ℝ[X]) (y : ℝ) : ℝ := P.eval y * Real.exp (-y)

/-- Continuous and exponentially decaying. -/
def Dec (r : ℝ → ℝ) : Prop := Continuous r ∧ ∃ ε > 0, ∃ C, ∀ y ≥ 0, |r y| ≤ C * Real.exp (-ε * y)

lemma Dec.add {r s} (h : Dec r) (k : Dec s) : Dec fun y => r y + s y := by
  obtain ⟨c, a, a0, A, h⟩ := h
  --> c : Continuous r;  a : ℝ;  a0 : a > 0;  A : ℝ;  h : ∀ y ≥ 0, |r y| ≤ A * Real.exp (-a * y)
  obtain ⟨d, b, b0, B, k⟩ := k
  --> d : Continuous s;  b : ℝ;  b0 : b > 0;  B : ℝ;  k : ∀ y ≥ 0, |s y| ≤ B * Real.exp (-b * y)
  refine ⟨c.add d, min a b, lt_min a0 b0, |A| + |B|, fun y hy =>
    (abs_add_le _ _).trans ((add_le_add (h y hy) (k y hy)).trans ?_)⟩
  --> y : ℝ;  hy : y ≥ 0
  --> ⊢ A * Real.exp (-a * y) + B * Real.exp (-b * y) ≤ (|A| + |B|) * Real.exp (-min a b * y)
  rw [add_mul]; /-> ⊢ A * Real.exp (-a * y) + B * Real.exp (-b * y) ≤ |A| * Real.exp (-min a b * y) + |B| * Real.exp (-min a b * y) -/ gcongr <;> simp [le_abs_self]
lemma Dec.cmul {r} (h : Dec r) (t : ℝ) : Dec fun y => t * r y := by
  obtain ⟨c, a, a0, A, h⟩ := h
  --> c : Continuous r;  a : ℝ;  a0 : a > 0;  A : ℝ;  h : ∀ y ≥ 0, |r y| ≤ A * Real.exp (-a * y)
  exact ⟨by fun_prop, a, a0, |t| * A, fun y hy => by rw [abs_mul, mul_assoc]; gcongr; /-> y : ℝ;  hy : y ≥ 0  ⊢ |r y| ≤ A * Real.exp (-a * y) -/ exact h y hy⟩
lemma Dec.rpow {r} (h : Dec r) {s : ℝ} (hs : 0 < s) : Dec fun y => y ^ s * r y := by
  obtain ⟨c, a, a0, A, h⟩ := h
  --> c : Continuous r;  a : ℝ;  a0 : a > 0;  A : ℝ;  h : ∀ y ≥ 0, |r y| ≤ A * Real.exp (-a * y)
  refine ⟨(Real.continuous_rpow_const hs.le).mul c, a / 2, by positivity, (2 * s / a) ^ s * A, fun y hy => ?_⟩
  --> y : ℝ;  hy : y ≥ 0  ⊢ |(fun y => y ^ s * r y) y| ≤ (2 * s / a) ^ s * A * Real.exp (-(a / 2) * y)
  have : y ≤ 2 * s / a * Real.exp (y / (2 * s / a)) := by
    rw [← div_le_iff₀' (by positivity)]; /-> ⊢ y / (2 * s / a) ≤ Real.exp (y / (2 * s / a)) -/ linarith [Real.add_one_le_exp (y / (2 * s / a))]
  rw [abs_mul, abs_of_nonneg (by positivity)]
  --> ⊢ y ^ s * |r y| ≤ (2 * s / a) ^ s * A * Real.exp (-(a / 2) * y)
  refine (mul_le_mul (Real.rpow_le_rpow hy this hs.le) (h y hy) (abs_nonneg _) (by positivity)).trans (le_of_eq ?_)
  --> ⊢ (2 * s / a * Real.exp (y / (2 * s / a))) ^ s * (A * Real.exp (-a * y)) = …
  rw [Real.mul_rpow (by positivity) (by positivity), ← Real.exp_mul, mul_mul_mul_comm, ← Real.exp_add]
  --> ⊢ (2 * s / a) ^ s * A * Real.exp (y / (2 * s / a) * s + -a * y) = (2 * s / a) ^ s * A * Real.exp (-(a / 2) * y)
  congr 2; field_simp; /-> ⊢ y * (1 + -2) = -y -/ ring
lemma Dec.ymul {r} (h : Dec r) : Dec fun y => y * r y := by simpa using h.rpow one_pos
lemma dec_pe (P : ℝ[X]) : Dec (pe P) := by
  unfold pe
  --> ⊢ Dec fun y => Polynomial.eval y P * Real.exp (-y)
  induction P using Polynomial.induction_on with
  --> a : ℝ  ⊢ Dec fun y => Polynomial.eval y (Polynomial.C a) * Real.exp (-y)
  | C a => exact ⟨by fun_prop, 1, one_pos, |a|, by simp⟩
  --> p q : ℝ[X];  a : Dec fun y => Polynomial.eval y p * Real.exp (-y)
  --> b : Dec fun y => Polynomial.eval y q * Real.exp (-y)
  --> ⊢ Dec fun y => Polynomial.eval y (p + q) * Real.exp (-y)
  | add p q a b => simpa [add_mul] using a.add b
  --> n : ℕ;  a : ℝ;  h : Dec fun y => Polynomial.eval y (Polynomial.C a * Polynomial.X ^ n) * Real.exp (-y)
  --> ⊢ Dec fun y => Polynomial.eval y (Polynomial.C a * Polynomial.X ^ (n + 1)) * Real.exp (-y)
  | monomial n a h => convert h.ymul using 2; simp; /-> ⊢ a * x✝ ^ (n + 1) * Real.exp (-x✝) = x✝ * (a * x✝ ^ n * Real.exp (-x✝)) -/ ring
lemma Dec.bd {r} (h : Dec r) {N ι} [Fintype ι] {g : ι → Cfg N → ℂ} {p} (i j) :
    Bd g p fun X => r (‖X i - X j‖ ^ 2) := by
  obtain ⟨c, a, a0, A, h⟩ := h
  --> c : Continuous r;  a : ℝ;  a0 : a > 0;  A : ℝ;  h : ∀ y ≥ 0, |r y| ≤ A * Real.exp (-a * y)
  refine .of_le (by fun_prop) (|A| * 1) fun X => ?_
  --> X : Cfg N  ⊢ ‖↑(r (‖X i - X j‖ ^ 2))‖ ≤ |A| * 1
  rw [Complex.norm_real]
  --> ⊢ ‖r (‖X i - X j‖ ^ 2)‖ ≤ |A| * 1
  refine (h _ (sq_nonneg _)).trans ?_
  --> ⊢ A * Real.exp (-a * ‖X i - X j‖ ^ 2) ≤ |A| * 1
  gcongr
  --> ⊢ A ≤ |A|
  · exact le_abs_self _
  --> ⊢ Real.exp (-a * ‖X i - X j‖ ^ 2) ≤ 1
  · simp; /-> ⊢ 0 ≤ a * ‖X i - X j‖ ^ 2 -/ positivity

variable {N : ℕ} [Fact (3 ≤ N)] {α : ℝ}
lemma int_pair (h : 0 < α) (P) (i j : Fin N) :
    Integrable fun X : Cfg N => pe P (‖X i - X j‖ ^ 2) * W α X := by
  simpa using (((dec_pe P).bd i j).int (dom_W (p := 0) h (by simp; positivity))).re
lemma int_pr (h : 0 < α) (P) : Integrable fun X : Cfg N => pr (pe P) X * W α X := by
  simp only [pr, sum_mul]; /-> ⊢ Integrable (fun X => ∑ i ∈ univ.offDiag, pe P (‖X i.1 - X i.2‖ ^ 2) * W α X) volume -/ exact integrable_finsetSum _ fun _ _ => int_pair h _ _ _

variable (N) in
def PE (h : 0 < α) : ℝ[X] →ₗ[ℝ] ℝ where
  toFun P := ∫ X : Cfg N, pr (pe P) X * W α X
  map_add' P Q := by
    --> ⊢ ∫ (X : Cfg N), pr (pe (P + Q)) X * W α X = (∫ (X : Cfg N), pr (pe P) X * W α X) + ∫ (X : Cfg N), pr (pe Q) X * W α X
    rw [← integral_add (int_pr h P) (int_pr h Q)]; /-> ⊢ ∫ (X : Cfg N), pr (pe (P + Q)) X * W α X = ∫ (a : Cfg N), pr (pe P) a * W α a + pr (pe Q) a * W α a -/ simp [pr, pe, add_mul, sum_add_distrib]
  map_smul' c P := by simp [pr, pe, mul_assoc, ← mul_sum, integral_const_mul]

end OCP
end

/-! # The Gram matrix of the density wave and its descendants, continued analytically in `α` -/
noncomputable section
namespace OCP
open MeasureTheory Finset Filter Topology Function
open scoped ComplexConjugate Polynomial
variable {N : ℕ} [Fact (3 ≤ N)] {α α0 : ℝ}

abbrev Om (N : ℕ) := Cfg N × ℂ
abbrev mu (N : ℕ) : Measure (Om N) := volume.prod gm
def L1 (α0 : ℝ) (H : Om N → ℂ) : Prop := Measurable H ∧ ∀ α > α0, Integrable (fun o => ‖H o‖ * W α o.1) (mu N)
def L2 (α0 : ℝ) (g : Om N → ℂ) : Prop := Measurable g ∧ ∀ α > α0, ∀ n : ℕ,
  Integrable (fun o : Om N => ‖g o‖ ^ 2 * W α o.1 * ‖o.2‖ ^ n) (mu N)

section L2
variable {f g : Om N → ℂ}
lemma L2.mono (h : L2 α0 g) (m : Measurable f) (C : ℝ) (k : ℕ) (b : ∀ o, ‖f o‖ ≤ C * ‖o.2‖ ^ k * ‖g o‖) : L2 α0 f :=
  ⟨m, fun α hα n => ((h.2 α hα (n + 2 * k)).const_mul (C ^ 2)).mono'
    (Measurable.aestronglyMeasurable (by fun_prop)) (ae_of_all _ fun o => by
      --> ⊢ ‖‖f o‖ ^ 2 * W α o.1 * ‖o.2‖ ^ n‖ ≤ C ^ 2 * (‖g o‖ ^ 2 * W α o.1 * ‖o.2‖ ^ (n + 2 * k))
      have := W_pos α o.1
      --> this : 0 < W α o.1
      rw [Real.norm_of_nonneg (by positivity)]; grw [b o]; apply le_of_eq; /-> ⊢ (C * ‖o.2‖ ^ k * ‖g o‖) ^ 2 * W α o.1 * ‖o.2‖ ^ n = C ^ 2 * (‖g o‖ ^ 2 * W α o.1 * ‖o.2‖ ^ (n + 2 * k)) -/ ring)⟩
lemma L2.add (h : L2 α0 f) (k : L2 α0 g) : L2 α0 fun o => f o + g o :=
  have := h.1; have := k.1
  ⟨by fun_prop, fun α hα n => (((h.2 α hα n).add (k.2 α hα n)).const_mul 2).mono'
    (Measurable.aestronglyMeasurable (by fun_prop)) (ae_of_all _ fun o => by
      --> ⊢ ‖‖(fun o => f o + g o) o‖ ^ 2 * W α o.1 * ‖o.2‖ ^ n‖ ≤ 2 * ((fun o => ‖f o‖ ^ 2 * W α o.1 * ‖o.2‖ ^ n) + fun o => ‖g o‖ ^ 2 * W α o.1 * ‖o.2‖ ^ n) o
      have := W_pos α o.1
      --> this : 0 < W α o.1
      rw [Real.norm_of_nonneg (by positivity)]; dsimp; grw [norm_add_le, add_sq_le]; apply le_of_eq; /-> ⊢ 2 * (‖f o‖ ^ 2 + ‖g o‖ ^ 2) * W α o.1 * ‖o.2‖ ^ n = 2 * (‖f o‖ ^ 2 * W α o.1 * ‖o.2‖ ^ n + ‖g o‖ ^ 2 * W α o.1 * ‖o.2‖ ^ n) -/ ring)⟩
lemma L2.zero : L2 (N := N) α0 fun _ => 0 := ⟨by fun_prop, by simp⟩
lemma L2.congr (h : L2 α0 f) (e : ∀ o, f o = g o) : L2 α0 g := funext e ▸ h
lemma L2.sum {κ} (s : Finset κ) {F : κ → Om N → ℂ} (h : ∀ i, L2 α0 (F i)) : L2 α0 fun X => ∑ i ∈ s, F i X := by
  induction s using Finset.cons_induction with
  --> ⊢ L2 α0 fun X => ∑ i ∈ ∅, F i X
  | empty => simpa using L2.zero
  --> a : κ;  ha : a ∉ s;  ih : L2 α0 fun X => ∑ i ∈ s, F i X  ⊢ L2 α0 fun X => ∑ i ∈ cons a s ha, F i X
  | cons a s ha ih => simpa only [sum_cons] using (h a).add ih
lemma Bd.l2 {p} {F : Cfg N → ℂ} (h : Bd uu p F) (o : ∀ α > α0, Ok α (p * 2)) : L2 α0 fun o => F o.1 :=
  ⟨h.1.comp measurable_fst, fun α hα n => by
    --> ⊢ Integrable (fun o => ‖(fun o => F o.1) o‖ ^ 2 * W α o.1 * ‖o.2‖ ^ n) (mu N)
    simpa [abs_of_pos (W_pos _ _)] using ((h.pow 2).int (dom_W (o α hα).1 (o α hα).2)).norm.mul_prod (gm_pow n)⟩
lemma L2.wave {F : Fin N → Om N → ℂ} (h : ∀ i, L2 α0 (F i)) (σ : ℂ) :
    L2 α0 fun o => ∑ i, ee (σ * o.2) (o.1 i) * F i o :=
  .sum _ fun i => (h i).mono (by have := (h i).1; fun_prop) 1 0 (by simp)
lemma ok4 : ∀ α > 1, Ok α (2 * 2) := fun α h => ⟨by linarith, by push_cast; /-> ⊢ 4 < 2 * α + 2 -/ linarith⟩

lemma l2_21 (i : Fin N) {j k} (h : j ≠ k) : L2 1 fun o : Om N => uu (i, j) o.1 ^ 2 * uu (i, k) o.1 := by
  by_cases h1 : j = i
  --> h1 : j = i
  · simpa [h1] using L2.zero
  --> h1 : ¬j = i
  by_cases h2 : k = i
  --> h2 : k = i
  · simpa [h2] using L2.zero
  --> h2 : ¬k = i
  refine ⟨by fun_prop, fun α hα n => ?_⟩
  --> α : ℝ;  hα : α > 1;  n : ℕ
  --> ⊢ Integrable (fun o => ‖(fun o => uu (i, j) o.1 ^ 2 * uu (i, k) o.1) o‖ ^ 2 * W α o.1 * ‖o.2‖ ^ n) (mu N)
  simpa [mul_pow, ← pow_mul] using (EI_two (α := α) (a := 4) (b := 2) (by linarith) h1 h2 h (by push_cast; linarith)
    (by push_cast; linarith)).int.mul_prod (gm_pow n)

lemma l2_111 (i j k l : Fin N) : L2 1 fun o : Om N => uu (i, j) o.1 * (uu (i, k) o.1 * uu (i, l) o.1) -
    if j = k then if k = l then uu (i, j) o.1 ^ 3 else 0 else 0 := by
  by_cases h1 : j = k
  --> h1 : j = k
  · by_cases h2 : k = l
    --> h2 : k = l
    · exact L2.zero.congr fun o => by simp [h1, h2]; /-> o : Om N  ⊢ 0 = uu (i, l) o.1 * (uu (i, l) o.1 * uu (i, l) o.1) - uu (i, l) o.1 ^ 3 -/ ring
    --> h2 : ¬k = l
    · exact (l2_21 i h2).congr fun o => by simp [h1, h2]; /-> o : Om N  ⊢ uu (i, k) o.1 ^ 2 * uu (i, l) o.1 = uu (i, k) o.1 * (uu (i, k) o.1 * uu (i, l) o.1) -/ ring
  --> h1 : ¬j = k
  by_cases h2 : l = k
  --> h2 : l = k
  · exact (l2_21 i (Ne.symm h1)).congr fun o => by simp [h1, h2]; /-> o : Om N  ⊢ uu (i, k) o.1 ^ 2 * uu (i, j) o.1 = uu (i, j) o.1 * (uu (i, k) o.1 * uu (i, k) o.1) -/ ring
  --> h2 : ¬l = k
  have nm {g : Om N → ℂ} (h : L2 1 g) : L2 1 fun o => ‖g o‖ := h.mono (by have := h.1; fun_prop) 1 0 (by simp)
  simp only [h1, if_false, sub_zero]
  --> ⊢ L2 1 fun o => uu (i, j) o.1 * (uu (i, k) o.1 * uu (i, l) o.1)
  refine ((nm (l2_21 i h1)).add (nm (l2_21 i h2))).mono (by fun_prop) (1 / 2) 0 fun o => ?_
  --> o : Om N
  --> ⊢ ‖…‖ ≤ 1 / 2 * ‖o.2‖ ^ 0 * ‖↑‖uu (i, j) o.1 ^ 2 * uu (i, k) o.1‖ + ↑‖uu (i, l) o.1 ^ 2 * uu (i, k) o.1‖‖
  rw [← Complex.ofReal_add, Complex.norm_of_nonneg (by positivity)]
  --> ⊢ … ≤ 1 / 2 * ‖o.2‖ ^ 0 * (‖uu (i, j) o.1 ^ 2 * uu (i, k) o.1‖ + ‖uu (i, l) o.1 ^ 2 * uu (i, k) o.1‖)
  simp only [norm_mul, norm_pow]
  --> ⊢ ‖uu (i, j) o.1‖ * (‖uu (i, k) o.1‖ * ‖uu (i, l) o.1‖) ≤ 1 / 2 * ‖o.2‖ ^ 0 * (‖uu (i, j) o.1‖ ^ 2 * ‖uu (i, k) o.1‖ + ‖uu (i, l) o.1‖ ^ 2 * ‖uu (i, k) o.1‖)
  linarith [mul_nonneg (sq_nonneg (‖uu (i, j) o.1‖ - ‖uu (i, l) o.1‖)) (norm_nonneg (uu (i, k) o.1))]

lemma l2_cube (σ : ℂ) : L2 1 fun o : Om N => ∑ i, ee (σ * o.2) (o.1 i) * ∑ j, uu (i, j) o.1 ^ 3 := by
  have this (i j : Fin N) : L2 1 fun o : Om N => (ee (σ * o.2) (o.1 i) - ee (σ * o.2) (o.1 j)) * uu (i, j) o.1 ^ 3 / 2 := by
    refine (((bd_uu (i, j)).pow 2).l2 ok4).mono (by fun_prop) ‖σ‖ 1 fun o => ?_
    --> o : Om N  ⊢ ‖…‖ ≤ ‖σ‖ * ‖o.2‖ ^ 1 * ‖uu (i, j) o.1 ^ 2‖
    have this (k z w : ℂ) : ee k z - ee k w = (ee k (z - w) - 1) * ee k w := by
      simp [ee, sub_mul, ← Complex.exp_add]; /-> ⊢ Complex.exp (k * (starRingEnd ℂ) z - (starRingEnd ℂ) k * z) = Complex.exp (k * ((starRingEnd ℂ) z - (starRingEnd ℂ) w) - (starRingEnd ℂ) k * (z - w) + (k * (starRingEnd ℂ) w - (starRingEnd ℂ) k * w)) -/ ring_nf
    simp only [this, norm_div, norm_mul, norm_ee]
    --> ⊢ ‖ee (σ * o.2) (o.1 i - o.1 j) - 1‖ * 1 * ‖uu (i, j) o.1 ^ 3‖ / ‖2‖ ≤ ‖σ‖ * ‖o.2‖ ^ 1 * ‖uu (i, j) o.1 ^ 2‖
    grw [ee_lip]
    --> ⊢ 2 * ‖σ * o.2‖ * ‖o.1 i - o.1 j‖ * 1 * ‖uu (i, j) o.1 ^ 3‖ / ‖2‖ ≤ ‖σ‖ * ‖o.2‖ ^ 1 * ‖uu (i, j) o.1 ^ 2‖
    by_cases h : ‖o.1 i - o.1 j‖ = 0
    --> h : ‖o.1 i - o.1 j‖ = 0
    · simp [uu, h]
    --> h : ¬‖o.1 i - o.1 j‖ = 0
    · apply le_of_eq; simp [uu]; /-> ⊢ 2 * (‖σ‖ * ‖o.2‖) * ‖o.1 i - o.1 j‖ * (‖o.1 i - o.1 j‖ ^ 3)⁻¹ / 2 = ‖σ‖ * ‖o.2‖ * (‖o.1 i - o.1 j‖ ^ 2)⁻¹ -/ field_simp
  refine (L2.sum univ fun i => .sum univ (this i)).congr fun o => ?_
  --> o : Om N  ⊢ ∑ i, ∑ i_1, (ee (σ * o.2) (o.1 i) - ee (σ * o.2) (o.1 i_1)) * uu (i, i_1) o.1 ^ 3 / 2 = …
  have : ∑ i, ∑ j, ee (σ * o.2) (o.1 j) * uu (i, j) o.1 ^ 3 = -∑ i, ∑ j, ee (σ * o.2) (o.1 i) * uu (i, j) o.1 ^ 3 := by
    rw [sum_comm]; simp only [← sum_neg_distrib]
    --> ⊢ ∑ y, ∑ x, ee (σ * o.2) (o.1 y) * uu (x, y) o.1 ^ 3 = ∑ x, ∑ x_1, -(ee (σ * o.2) (o.1 x) * uu (x, x_1) o.1 ^ 3)
    exact sum_congr rfl fun i _ => sum_congr rfl fun j _ => by rw [uu_swap i j]; /-> i : Fin N;  x✝¹ : i ∈ univ;  j : Fin N;  x✝ : j ∈ univ  ⊢ ee (σ * o.2) (o.1 i) * (-uu (i, j) o.1) ^ 3 = -(ee (σ * o.2) (o.1 i) * uu (i, j) o.1 ^ 3) -/ ring
  simp only [sub_mul, ← sum_div, sum_sub_distrib, mul_sum, this]; /-> ⊢ (∑ x, ∑ x_1, ee (σ * o.2) (o.1 x) * uu (x, x_1) o.1 ^ 3 - -∑ i, ∑ j, ee (σ * o.2) (o.1 i) * uu (i, j) o.1 ^ 3) / 2 = ∑ x, ∑ i, ee (σ * o.2) (o.1 x) * uu (x, i) o.1 ^ 3 -/ ring
end L2

/-- Polynomial families in `α`. -/
inductive Fam (P : (Om N → ℂ) → Prop) : (ℝ → Om N → ℂ) → Prop
  | base (m : ℕ) {g} : P g → Fam P fun α o => (α ^ m : ℝ) * g o
  | add {F G} : Fam P F → Fam P G → Fam P fun α o => F α o + G α o

section Fam
variable {F G : ℝ → Om N → ℂ}
lemma Fam.congr {P} (h : Fam P F) (e : ∀ α o, F α o = G α o) : Fam P G := funext₂ e ▸ h
lemma Fam.sum {κ} (s : Finset κ) {F : κ → ℝ → Om N → ℂ} (h : ∀ i ∈ s, Fam (L2 α0) (F i)) :
    Fam (L2 α0) fun α o => ∑ i ∈ s, F i α o := by
  induction s using Finset.cons_induction with
  --> h : ∀ i ∈ ∅, Fam (L2 α0) (F i)  ⊢ Fam (L2 α0) fun α o => ∑ i ∈ ∅, F i α o
  | empty => exact (Fam.base 0 L2.zero).congr (by simp)
  --> a : κ;  ha : a ∉ s;  ih : (∀ i ∈ s, Fam (L2 α0) (F i)) → Fam (L2 α0) fun α o => ∑ i ∈ s, F i α o
  --> h : ∀ i ∈ cons a s ha, Fam (L2 α0) (F i)  ⊢ Fam (L2 α0) fun α o => ∑ i ∈ cons a s ha, F i α o
  | cons a s ha ih => simpa only [sum_cons] using (h a (by simp)).add (ih fun i hi => h i (by simp [hi]))
lemma Fam.cmul (h : Fam (L2 α0) F) (c : ℂ → ℂ) (m : Measurable c) (C : ℝ) (n : ℕ) (b : ∀ k, ‖c k‖ ≤ C * ‖k‖ ^ n) :
    Fam (L2 α0) fun α o => c o.2 * F α o := by
  induction h with
  | @base k g h =>
    --> k : ℕ;  g : Om N → ℂ;  h : L2 α0 g  ⊢ Fam (L2 α0) fun α o => c o.2 * (fun α o => ↑(α ^ k) * g o) α o
    refine (Fam.base k (h.mono (f := fun o => c o.2 * g o) ((m.comp measurable_snd).mul h.1) C n
      fun o => ?_)).congr fun _ _ => by ring
    --> o : Om N  ⊢ ‖c o.2 * g o‖ ≤ C * ‖o.2‖ ^ n * ‖g o‖
    rw [norm_mul]; /-> ⊢ ‖c o.2‖ * ‖g o‖ ≤ C * ‖o.2‖ ^ n * ‖g o‖ -/ grw [b]
  --> a✝¹ : Fam (L2 α0) F✝;  a✝ : Fam (L2 α0) G✝;  a : Fam (L2 α0) fun α o => c o.2 * F✝ α o
  --> b : Fam (L2 α0) fun α o => c o.2 * G✝ α o
  --> ⊢ Fam (L2 α0) fun α o => c o.2 * (fun α o => F✝ α o + G✝ α o) α o
  | add _ _ a b => exact (a.add b).congr fun _ _ => by ring
lemma Fam.smul (h : Fam (L2 α0) F) (c : ℂ) : Fam (L2 α0) fun α o => c * F α o :=
  h.cmul (fun _ => c) (by fun_prop) ‖c‖ 0 (by simp)
lemma Fam.star (h : Fam (L2 α0) F) : Fam (L2 α0) fun α o => conj (F α o) := by
  induction h with
  --> k : ℕ;  g✝ : Om N → ℂ;  h : L2 α0 g✝
  --> ⊢ Fam (L2 α0) fun α o => (starRingEnd ℂ) ((fun α o => ↑(α ^ k) * g✝ o) α o)
  | base k h => exact (Fam.base k (h.mono (Complex.continuous_conj.measurable.comp h.1) 1 0 (by simp))).congr (by simp)
  --> a✝¹ : Fam (L2 α0) F✝;  a✝ : Fam (L2 α0) G✝;  a : Fam (L2 α0) fun α o => (starRingEnd ℂ) (F✝ α o)
  --> b : Fam (L2 α0) fun α o => (starRingEnd ℂ) (G✝ α o)
  --> ⊢ Fam (L2 α0) fun α o => (starRingEnd ℂ) ((fun α o => F✝ α o + G✝ α o) α o)
  | add _ _ a b => exact (a.add b).congr (by simp)
lemma Fam.mul (h : Fam (L2 α0) F) (k : Fam (L2 α0) G) : Fam (L1 α0) fun α o => F α o * G α o := by
  induction h with
  --> a✝¹ : Fam (L2 α0) F✝;  a✝ : Fam (L2 α0) G✝;  a : Fam (L1 α0) fun α o => F✝ α o * G α o
  --> b : Fam (L1 α0) fun α o => G✝ α o * G α o
  --> ⊢ Fam (L1 α0) fun α o => (fun α o => F✝ α o + G✝ α o) α o * G α o
  | add _ _ a b => exact (a.add b).congr fun _ _ => by ring
  | @base m f h =>
    --> m : ℕ;  f : Om N → ℂ;  h : L2 α0 f  ⊢ Fam (L1 α0) fun α o => (fun α o => ↑(α ^ m) * f o) α o * G α o
    induction k with
    --> a✝¹ : Fam (L2 α0) F✝;  a✝ : Fam (L2 α0) G✝
    --> a : Fam (L1 α0) fun α o => (fun α o => ↑(α ^ m) * f o) α o * F✝ α o
    --> b : Fam (L1 α0) fun α o => (fun α o => ↑(α ^ m) * f o) α o * G✝ α o
    --> ⊢ Fam (L1 α0) fun α o => (fun α o => ↑(α ^ m) * f o) α o * (fun α o => F✝ α o + G✝ α o) α o
    | add _ _ a b => exact (a.add b).congr fun _ _ => by ring
    | @base n g k =>
      --> n : ℕ;  g : Om N → ℂ;  k : L2 α0 g
      --> ⊢ Fam (L1 α0) fun α o => (fun α o => ↑(α ^ m) * f o) α o * (fun α o => ↑(α ^ n) * g o) α o
      have := h.1; have := k.1
      --> this✝ : Measurable f;  this : Measurable g
      refine (Fam.base (P := L1 α0) (m + n) (g := fun o => f o * g o) ⟨by fun_prop, fun α hα => ?_⟩).congr
        fun _ _ => by push_cast; /-> x✝ : Om N  ⊢ ↑x✝¹ ^ (m + n) * (f x✝ * g x✝) = ↑x✝¹ ^ m * f x✝ * (↑x✝¹ ^ n * g x✝) -/ ring
      --> α : ℝ;  hα : α > α0  ⊢ Integrable (fun o => ‖(fun o => f o * g o) o‖ * W α o.1) (mu N)
      refine (((h.2 α hα 0).add (k.2 α hα 0)).div_const 2).mono'
        (Measurable.aestronglyMeasurable (by fun_prop)) (ae_of_all _ fun o => ?_)
      --> o : Om N
      --> ⊢ ‖‖(fun o => f o * g o) o‖ * W α o.1‖ ≤ ((fun o => ‖f o‖ ^ 2 * W α o.1 * ‖o.2‖ ^ 0) + fun o => ‖g o‖ ^ 2 * W α o.1 * ‖o.2‖ ^ 0) o / 2
      have := W_pos α o.1
      --> this : 0 < W α o.1
      simp [abs_of_pos this]; /-> ⊢ ‖f o‖ * ‖g o‖ * W α o.1 ≤ (‖f o‖ ^ 2 * W α o.1 + ‖g o‖ ^ 2 * W α o.1) / 2 -/ linarith [mul_nonneg (sq_nonneg (‖f o‖ - ‖g o‖)) this.le]

lemma L1.int {H : Om N → ℂ} (h : L1 α0 H) {f : Om N → ℝ} (m : Measurable f) (b : ∀ o, |f o| ≤ ‖H o‖) (hα : α0 < α) :
    Integrable (fun o => f o * W α o.1) (mu N) :=
  (h.2 α hα).mono (Measurable.aestronglyMeasurable (by fun_prop)) (ae_of_all _ fun o => by simp; /-> ⊢ |f o| * |W α o.1| ≤ ‖H o‖ * |W α o.1| -/ grw [b])
lemma L1.an {H : Om N → ℂ} (h : L1 α0 H) {f : Om N → ℝ} (m : Measurable f) (b : ∀ o, |f o| ≤ ‖H o‖) (p : ∀ o, 0 ≤ f o) :
    AnalyticOnNhd ℝ (fun α => ∫ o, f o * W α o.1 ∂mu N) (Set.Ioi α0) := fun α hα => by
  --> ⊢ AnalyticAt ℝ (fun α => ∫ (o : Om N), f o * W α o.1 ∂mu N) α
  have := ProbabilityTheory.analyticAt_mgf (X := fun o : Om N => LL o.1)
    (μ := (mu N).withDensity fun o => .ofReal (f o)) (interior_maximal (fun β hβ => by
      --> β : ℝ;  hβ : β ∈ Set.Ioi α0
      --> ⊢ β ∈ ProbabilityTheory.integrableExpSet (fun o => LL o.1) ((mu N).withDensity fun o => ENNReal.ofReal (f o))
      refine (integrable_withDensity_iff_integrable_smul' (by fun_prop) (by simp)).2 ?_
      --> ⊢ Integrable (fun x => (ENNReal.ofReal (f x)).toReal • Real.exp (β * (fun o => LL o.1) x)) (mu N)
      simpa [p, W] using h.int m b hβ) isOpen_Ioi hα)
  --> this : AnalyticAt ℝ (ProbabilityTheory.mgf (fun o => LL o.1) ((mu N).withDensity fun o => ENNReal.ofReal (f o))) α
  refine this.congr (.of_forall fun β => ?_)
  --> β : ℝ
  --> ⊢ ProbabilityTheory.mgf (fun o => LL o.1) ((mu N).withDensity fun o => ENNReal.ofReal (f o)) β = … β
  rw [ProbabilityTheory.mgf, integral_withDensity_eq_integral_toReal_smul (by fun_prop) (by simp)]
  --> ⊢ ∫ (x : Om N), (ENNReal.ofReal (f x)).toReal • Real.exp (β * LL x.1) ∂mu N = …
  simp [p, W]

lemma Fam.int (h : Fam (L1 α0) F) (hα : α0 < α) : Integrable (fun o => (F α o).re * W α o.1) (mu N) := by
  induction h with
  --> a✝¹ : Fam (L1 α0) F✝;  a✝ : Fam (L1 α0) G✝;  a : Integrable (fun o => (F✝ α o).re * W α o.1) (mu N)
  --> b : Integrable (fun o => (G✝ α o).re * W α o.1) (mu N)
  --> ⊢ Integrable (fun o => ((fun α o => F✝ α o + G✝ α o) α o).re * W α o.1) (mu N)
  | add _ _ a b => simp only [Complex.add_re, add_mul]; /-> ⊢ Integrable (fun o => (F✝ α o).re * W α o.1 + (G✝ α o).re * W α o.1) (mu N) -/ exact a.add b
  | base m h =>
    --> m : ℕ;  g✝ : Om N → ℂ;  h : L1 α0 g✝
    --> ⊢ Integrable (fun o => ((fun α o => ↑(α ^ m) * g✝ o) α o).re * W α o.1) (mu N)
    simp only [Complex.re_ofReal_mul, mul_assoc]
    --> ⊢ Integrable (fun o => α ^ m * ((g✝ o).re * W α o.1)) (mu N)
    exact (h.int (Complex.measurable_re.comp h.1) (fun _ => Complex.abs_re_le_norm _) hα).const_mul _
lemma Fam.an (h : Fam (L1 α0) F) : AnalyticOnNhd ℝ (fun α => ∫ o, (F α o).re * W α o.1 ∂mu N) (Set.Ioi α0) := by
  induction h with
  | add h k a b =>
    --> h : Fam (L1 α0) F✝;  k : Fam (L1 α0) G✝
    --> a : AnalyticOnNhd ℝ (fun α => ∫ (o : Om N), (F✝ α o).re * W α o.1 ∂mu N) (Set.Ioi α0)
    --> b : AnalyticOnNhd ℝ (fun α => ∫ (o : Om N), (G✝ α o).re * W α o.1 ∂mu N) (Set.Ioi α0)
    --> ⊢ AnalyticOnNhd ℝ (fun α => ∫ (o : Om N), ((fun α o => F✝ α o + G✝ α o) α o).re * W α o.1 ∂mu N) (Set.Ioi α0)
    refine (a.add b).congr isOpen_Ioi fun α hα => ?_
    --> α : ℝ;  hα : α ∈ Set.Ioi α0
    --> ⊢ ((fun α => ∫ (o : Om N), (F✝ α o).re * W α o.1 ∂mu N) + fun α => ∫ (o : Om N), (G✝ α o).re * W α o.1 ∂mu N) α = …
    simp only [Complex.add_re, add_mul]; /-> ⊢ … = ∫ (o : Om N), (F✝ α o).re * W α o.1 + (G✝ α o).re * W α o.1 ∂mu N -/ exact (integral_add (h.int hα) (k.int hα)).symm
  | @base m g h =>
    --> m : ℕ;  g : Om N → ℂ;  h : L1 α0 g
    --> ⊢ AnalyticOnNhd ℝ (fun α => ∫ (o : Om N), ((fun α o => ↑(α ^ m) * g o) α o).re * W α o.1 ∂mu N) (Set.Ioi α0)
    have := h.1
    --> this : Measurable g
    have m1 : Measurable fun o => max (g o).re 0 := by fun_prop
    have m2 : Measurable fun o => max (-(g o).re) 0 := by fun_prop
    have b1 (o) : |max (g o).re 0| ≤ ‖g o‖ := by have := Complex.abs_re_le_norm (g o); /-> this : |(g o).re| ≤ ‖g o‖ -/ grind
    have b2 (o) : |max (-(g o).re) 0| ≤ ‖g o‖ := by have := Complex.abs_re_le_norm (g o); grind
    refine ((analyticOnNhd_id.pow m).mul ((h.an m1 b1 (by simp)).sub (h.an m2 b2 (by simp)))).congr isOpen_Ioi fun α hα => ?_
    --> α : ℝ;  hα : α ∈ Set.Ioi α0
    --> ⊢ ((fun x => x) ^ m) α * ((fun α => ∫ (o : Om N), max (g o).re 0 * W α o.1 ∂mu N) - fun α => ∫ (o : Om N), max (-(g o).re) 0 * W α o.1 ∂mu N) α = …
    simp only [Complex.re_ofReal_mul, mul_assoc, integral_const_mul, Pi.sub_apply, Pi.pow_apply]
    --> ⊢ α ^ m * (… - …) = α ^ m * ∫ (a : Om N), (g a).re * W α a.1 ∂mu N
    rw [← integral_sub (h.int m1 b1 hα) (h.int m2 b2 hα)]; /-> ⊢ α ^ m * ∫ (a : Om N), max (g a).re 0 * W α a.1 - max (-(g a).re) 0 * W α a.1 ∂mu N = … -/ simp [← sub_mul]
end Fam

/-- Descendants up to order `n` are square integrable for all `α > α0`. -/
def Mode (n : ℕ) (α0 : ℝ) : Prop := n ≤ 1 ∧ α0 = 0 ∨ n ≤ 3 ∧ α0 = 1

lemma fam_yy {n m} (M : Mode n α0) (hm : m ≤ n) (σ : ℂ) :
    Fam (L2 α0) fun α (o : Om N) => ∑ i, ee (σ * o.2) (o.1 i) * yy α i o.1 m := by
  have ok2 : ∀ α > α0, Ok α (1 * 2) := fun α h => by
    --> α : ℝ;  h : α > α0  ⊢ Ok α (1 * 2)
    have : 0 < α := by grind [Mode]
    exact ⟨this, by push_cast; /-> ⊢ 2 < 2 * α + 2 -/ linarith⟩
  have h3 : m ≤ 3 := by grind [Mode]
  have b1 (i : Fin N) := Bd.sum univ fun j _ => bd_uu (i, j)
  --> b1 : ∀ (i : Fin N), Bd uu 1 fun X => ∑ i_1, uu (i, i_1) X
  have b2 (i : Fin N) := Bd.sum univ fun j _ => (bd_uu (i, j)).pow 2
  --> b2 : ∀ (i : Fin N), Bd uu (1 * 2) fun X => ∑ i_1, uu (i, i_1) X ^ 2
  interval_cases m
  --> hm : 0 ≤ n;  h3 : 0 ≤ 3  ⊢ Fam (L2 α0) fun α o => ∑ i, ee (σ * o.2) (o.1 i) * yy α i o.1 0
  · exact (Fam.base 0 (L2.wave (fun _ => (Bd.const 1).l2 ok2) σ)).congr (by simp [yy])
  --> hm : 1 ≤ n;  h3 : 1 ≤ 3  ⊢ Fam (L2 α0) fun α o => ∑ i, ee (σ * o.2) (o.1 i) * yy α i o.1 1
  · refine (Fam.base 1 (L2.wave (fun i => (bd_force i).neg.l2 ok2) σ)).congr fun α o => ?_
    --> α : ℝ;  o : Om N
    --> ⊢ ↑(α ^ 1) * ∑ i, ee (σ * o.2) (o.1 i) * -force i o.1 = ∑ i, ee (σ * o.2) (o.1 i) * yy α i o.1 1
    rw [mul_sum]; congr! 1; simp only [yy]; push_cast; /-> x✝ : Fin N;  a✝ : x✝ ∈ univ  ⊢ ↑α ^ 1 * (ee (σ * o.2) (o.1 x✝) * -force x✝ o.1) = ee (σ * o.2) (o.1 x✝) * (-↑α * force x✝ o.1) -/ ring
  --> hm : 2 ≤ n;  h3 : 2 ≤ 3  ⊢ Fam (L2 α0) fun α o => ∑ i, ee (σ * o.2) (o.1 i) * yy α i o.1 2
  · obtain rfl : α0 = 1 := by grind [Mode]
    --> ⊢ Fam (L2 1) fun α o => ∑ i, ee (σ * o.2) (o.1 i) * yy α i o.1 2
    refine ((Fam.base 2 (L2.wave (fun i => ((bd_force i).pow 2).l2 ok4) σ)).add
      (Fam.base 1 (L2.wave (fun i => (b2 i).neg.l2 ok4) σ))).congr fun α o => ?_
    --> α : ℝ;  o : Om N
    --> ⊢ ↑(α ^ 2) * ∑ i, ee (σ * o.2) (o.1 i) * force i o.1 ^ 2 + ↑(α ^ 1) * ∑ i, ee (σ * o.2) (o.1 i) * -∑ i_1, uu (i, i_1) o.1 ^ 2 = …
    rw [mul_sum, mul_sum, ← sum_add_distrib]; congr! 1; simp only [yy]; push_cast; /-> x✝ : Fin N;  a✝ : x✝ ∈ univ  ⊢ ↑α ^ 2 * (ee (σ * o.2) (o.1 x✝) * force x✝ o.1 ^ 2) + ↑α ^ 1 * (ee (σ * o.2) (o.1 x✝) * -∑ i, uu (x✝, i) o.1 ^ 2) = ee (σ * o.2) (o.1 x✝) * (↑α ^ 2 * force x✝ o.1 ^ 2 - ↑α * ∑ i, uu (x✝, i) o.1 ^ 2) -/ ring
  --> hm : 3 ≤ n;  h3 : 3 ≤ 3  ⊢ Fam (L2 α0) fun α o => ∑ i, ee (σ * o.2) (o.1 i) * yy α i o.1 3
  · obtain rfl : α0 = 1 := by grind [Mode]
    --> ⊢ Fam (L2 1) fun α o => ∑ i, ee (σ * o.2) (o.1 i) * yy α i o.1 3
    have l1 (i) : L2 1 fun o : Om N => force i o.1 ^ 3 - ∑ j, uu (i, j) o.1 ^ 3 := by
      refine ((L2.sum univ fun j => .sum univ fun k => .sum univ (l2_111 i j k)).add
        (((Bd.coord i).star.neg.mul0 ((((b1 i).pow 2).add ((bd_force i).pow 2)).add ((b1 i).mul (bd_force i)))).l2 ok4)).congr fun o => ?_
      --> o : Om N
      --> ⊢ ∑ i_1, ∑ i_2, ∑ i_3, (uu (i, i_1) o.1 * (uu (i, i_2) o.1 * uu (i, i_3) o.1) - if i_1 = i_2 then if i_2 = i_3 then uu (i, i_1) o.1 ^ 3 else 0 else 0) + -(starRingEnd ℂ) (o.1 i) * ((∑ i_1, uu (i, i_1) o.1) ^ 2 + force i o.1 ^ 2 + (∑ i_1, uu (i, i_1) o.1) * force i o.1) = …
      simp [← mul_sum, ← sum_mul, force]; /-> ⊢ (∑ i_1, uu (i, i_1) o.1) * ((∑ i_1, uu (i, i_1) o.1) * ∑ i_1, uu (i, i_1) o.1) - ∑ x, uu (i, x) o.1 ^ 3 + -((starRingEnd ℂ) (o.1 i) * ((∑ i_1, uu (i, i_1) o.1) ^ 2 + (∑ i_1, uu (i, i_1) o.1 - (starRingEnd ℂ) (o.1 i)) ^ 2 + (∑ i_1, uu (i, i_1) o.1) * (∑ i_1, uu (i, i_1) o.1 - (starRingEnd ℂ) (o.1 i)))) = (∑ i_1, uu (i, i_1) o.1 - (starRingEnd ℂ) (o.1 i)) ^ 3 - ∑ x, uu (i, x) o.1 ^ 3 -/ ring
    have l2 (i) : L2 1 fun o : Om N => force i o.1 * (∑ j, uu (i, j) o.1 ^ 2) - ∑ j, uu (i, j) o.1 ^ 3 := by
      refine ((L2.sum univ fun j => .sum univ fun k => l2_111 i j k k).add
        (((Bd.coord i).star.neg.mul0 (b2 i)).l2 ok4)).congr fun o => ?_
      --> o : Om N
      --> ⊢ ∑ i_1, ∑ i_2, (uu (i, i_1) o.1 * (uu (i, i_2) o.1 * uu (i, i_2) o.1) - if i_1 = i_2 then if i_2 = i_2 then uu (i, i_1) o.1 ^ 3 else 0 else 0) + -(starRingEnd ℂ) (o.1 i) * ∑ i_1, uu (i, i_1) o.1 ^ 2 = …
      simp [← mul_sum, ← sum_mul, force, sq]; /-> ⊢ (∑ i_1, uu (i, i_1) o.1) * ∑ i_1, uu (i, i_1) o.1 * uu (i, i_1) o.1 - ∑ x, uu (i, x) o.1 ^ 3 + -((starRingEnd ℂ) (o.1 i) * ∑ x, uu (i, x) o.1 * uu (i, x) o.1) = (∑ i_1, uu (i, i_1) o.1 - (starRingEnd ℂ) (o.1 i)) * ∑ x, uu (i, x) o.1 * uu (i, x) o.1 - ∑ x, uu (i, x) o.1 ^ 3 -/ ring
    refine ((((((Fam.base 3 (L2.wave l1 σ)).smul (-1)).add ((Fam.base 2 (L2.wave l2 σ)).smul 3)).add
      ((Fam.base 3 (l2_cube σ)).smul (-1))).add ((Fam.base 2 (l2_cube σ)).smul 3)).add
      ((Fam.base 1 (l2_cube σ)).smul (-2))).congr fun α o => ?_
    --> α : ℝ;  o : Om N
    --> ⊢ -1 * (↑(α ^ 3) * ∑ i, ee (σ * o.2) (o.1 i) * (force i o.1 ^ 3 - ∑ j, uu (i, j) o.1 ^ 3)) + 3 * (↑(α ^ 2) * ∑ i, ee (σ * o.2) (o.1 i) * (force i o.1 * ∑ j, uu (i, j) o.1 ^ 2 - ∑ j, uu (i, j) o.1 ^ 3)) + -1 * (↑(α ^ 3) * ∑ i, ee (σ * o.2) (o.1 i) * ∑ j, uu (i, j) o.1 ^ 3) + 3 * (↑(α ^ 2) * ∑ i, ee (σ * o.2) (o.1 i) * ∑ j, uu (i, j) o.1 ^ 3) + -2 * (↑(α ^ 1) * ∑ i, ee (σ * o.2) (o.1 i) * ∑ j, uu (i, j) o.1 ^ 3) = …
    simp only [← mul_assoc]
    --> ⊢ -1 * ↑(α ^ 3) * … + 3 * ↑(α ^ 2) * … + -1 * ↑(α ^ 3) * … + 3 * ↑(α ^ 2) * … + -2 * ↑(α ^ 1) * … = …
    iterate 5 rw [mul_sum]
    --> ⊢ ∑ i, -1 * ↑(α ^ 3) * (ee (σ * o.2) (o.1 i) * …) + ∑ i, 3 * ↑(α ^ 2) * (ee (σ * o.2) (o.1 i) * …) + ∑ i, -1 * ↑(α ^ 3) * (ee (σ * o.2) (o.1 i) * ∑ j, uu (i, j) o.1 ^ 3) + ∑ i, 3 * ↑(α ^ 2) * (ee (σ * o.2) (o.1 i) * ∑ j, uu (i, j) o.1 ^ 3) + ∑ i, -2 * ↑(α ^ 1) * (ee (σ * o.2) (o.1 i) * ∑ j, uu (i, j) o.1 ^ 3) = …
    simp only [← sum_add_distrib]; congr! 1; simp only [yy]; push_cast; /-> x✝ : Fin N;  a✝ : x✝ ∈ univ  ⊢ (long) -/ ring

lemma fam_Psi {n a} (M : Mode n α0) (h : a + 1 ≤ n) (σ : ℂ) (j : ℕ) :
    Fam (L2 α0) fun α (o : Om N) => ((‖o.2‖ ^ 2) ^ j / ‖o.2‖ : ℝ) * Psi α (a + 1) (σ * o.2) o.1 := by
  refine ((Fam.sum (range (a + 1 + 1)) fun m hm => ((fam_yy (m := m) M (by simp at hm; omega) σ).cmul
    (fun k => conj (σ * k) ^ (a + 1 - m)) (by fun_prop) (‖σ‖ ^ (a + 1 - m)) (a + 1 - m) (by simp [mul_pow])).smul ((a + 1).choose m)).cmul
    (fun k => ((‖k‖ ^ 2) ^ j / ‖k‖ : ℝ) * (σ * k) ^ (a + 1)) (by fun_prop) (‖σ‖ ^ (a + 1)) (2 * j + a) fun k => ?_).congr fun α o => ?_
  --> k : ℂ  ⊢ ‖↑((‖k‖ ^ 2) ^ j / ‖k‖) * (σ * k) ^ (a + 1)‖ ≤ ‖σ‖ ^ (a + 1) * ‖k‖ ^ (2 * j + a)
  · by_cases h : ‖k‖ = 0
    --> h : ‖k‖ = 0
    · simp [h]; /-> ⊢ 0 ≤ ‖σ‖ ^ (a + 1) * 0 ^ (2 * j + a) -/ positivity
    --> h : ¬‖k‖ = 0
    · apply le_of_eq; simp; field_simp; /-> ⊢ (‖k‖ ^ 2) ^ j * (‖k‖ * ‖σ‖) ^ (a + 1) = ‖k‖ * ‖σ‖ ^ (a + 1) * ‖k‖ ^ (2 * j + a) -/ ring
  --> α : ℝ;  o : Om N
  --> ⊢ ↑((‖o.2‖ ^ 2) ^ j / ‖o.2‖) * (σ * o.2) ^ (a + 1) * ∑ i ∈ range (a + 1 + 1), ↑((a + 1).choose i) * ((starRingEnd ℂ) (σ * o.2) ^ (a + 1 - i) * ∑ i_1, ee (σ * o.2) (o.1 i_1) * yy α i_1 o.1 i) = …
  · rw [Psi, mul_assoc]; congr 2
    --> ⊢ … = ∑ i, af α (σ * o.2) (a + 1) i o.1
    simp only [af, mul_sum]; rw [sum_comm]; congr! 2; /-> x✝¹ : Fin N;  a✝¹ : x✝¹ ∈ univ;  a✝ : x✝ ∈ range (a + 1 + 1)  ⊢ ↑((a + 1).choose x✝) * ((starRingEnd ℂ) (σ * o.2) ^ (a + 1 - x✝) * (ee (σ * o.2) (o.1 x✝¹) * yy α x✝¹ o.1 x✝)) = ee (σ * o.2) (o.1 x✝¹) * (↑((a + 1).choose x✝) * (starRingEnd ℂ) (σ * o.2) ^ (a + 1 - x✝) * yy α x✝¹ o.1 x✝) -/ ring

/-- What we need to know about the Fourier transform of the background. -/
def BG (N : ℕ) (b : ℂ → ℂ) : Prop := Measurable b ∧ ∃ C, ∀ k, ‖b k - N‖ ≤ C * ‖k‖

def Phi0 (α : ℝ) (a s : ℕ) (k : ℂ) (X : Cfg N) : ℂ := if s = 0 then Psi α a k X else conj (Psi α a (-k) X)
lemma Psi_zero (α k) (X : Cfg N) : Psi α 0 k X = ∑ i, ee k (X i) := by simp [Psi, af, yy]
lemma Phi0_zero (α s k) (X : Cfg N) : Phi0 α 0 s k X = ∑ i, ee k (X i) := by simp [Phi0, Psi_zero, conj_ee]
def amp (bg : ℂ → ℂ) (a s i : ℕ) (α : ℝ) (o : Om N) : ℂ :=
  ((‖o.2‖ ^ 2) ^ (i + s) / ‖o.2‖ : ℝ) * (Phi0 α a s o.2 o.1 - if a = 0 then bg o.2 else 0)

lemma fam_amp {n a bg} (B : BG N bg) (M : Mode n α0) (h : a ≤ n) (s i) : Fam (L2 α0) (amp (N := N) bg a s i) := by
  rcases a with _ | a
  --> h : 0 ≤ n  ⊢ Fam (L2 α0) (amp bg 0 s i)
  · have ok : ∀ α > α0, Ok α (0 * 2) := fun α h => by
      --> α : ℝ;  h : α > α0  ⊢ Ok α (0 * 2)
      have : 0 < α := by grind [Mode]
      exact ⟨this, by push_cast; linarith⟩
    obtain ⟨m, C, hC⟩ := B
    --> m : Measurable bg;  C : ℝ;  hC : ∀ (k : ℂ), ‖bg k - ↑N‖ ≤ C * ‖k‖
    have l1 (j) : L2 α0 fun o : Om N => (ee o.2 (o.1 j) - 1) / ‖o.2‖ :=
      ((Bd.coord j).l2 ok).mono (by fun_prop) 2 0 fun o => by
        --> j : Fin N;  o : Om N  ⊢ ‖(ee o.2 (o.1 j) - 1) / ↑‖o.2‖‖ ≤ 2 * ‖o.2‖ ^ 0 * ‖o.1 j‖
        simp; /-> ⊢ ‖ee o.2 (o.1 j) - 1‖ / ‖o.2‖ ≤ 2 * ‖o.1 j‖ -/ exact div_le_of_le_mul₀ (by positivity) (by positivity) (by linarith [ee_lip o.2 (o.1 j)])
    have l2 : L2 α0 fun o : Om N => (N - bg o.2) / ‖o.2‖ :=
      ((Bd.const 1).l2 ok).mono (by fun_prop) C 0 fun o => by
        --> o : Om N  ⊢ ‖(↑N - bg o.2) / ↑‖o.2‖‖ ≤ C * ‖o.2‖ ^ 0 * ‖1‖
        simp [norm_sub_rev (N : ℂ)]
        --> ⊢ ‖bg o.2 - ↑N‖ / ‖o.2‖ ≤ C
        exact div_le_of_le_mul₀ (by positivity) (by simpa using (norm_nonneg _).trans (hC 1)) (hC _)
    refine ((Fam.base 0 ((L2.sum univ l1).add l2)).cmul (fun k => ((‖k‖ ^ 2) ^ (i + s) : ℝ)) (by fun_prop) 1
      (2 * (i + s)) (by simp [pow_mul])).congr fun α o => ?_
    --> α : ℝ;  o : Om N
    --> ⊢ ↑((‖o.2‖ ^ 2) ^ (i + s)) * (↑(α ^ 0) * (∑ i, (ee o.2 (o.1 i) - 1) / ↑‖o.2‖ + (↑N - bg o.2) / ↑‖o.2‖)) = amp bg 0 s i α o
    simp [amp, Phi0_zero, ← sum_div]; /-> ⊢ (↑‖o.2‖ ^ 2) ^ (i + s) * ((∑ x, ee o.2 (o.1 x) - ↑N) / ↑‖o.2‖ + (↑N - bg o.2) / ↑‖o.2‖) = (↑‖o.2‖ ^ 2) ^ (i + s) / ↑‖o.2‖ * (∑ x, ee o.2 (o.1 x) - bg o.2) -/ ring
  --> h : a + 1 ≤ n  ⊢ Fam (L2 α0) (amp bg (a + 1) s i)
  by_cases hs : s = 0
  --> hs : s = 0
  · exact (fam_Psi M h 1 (i + s)).congr (by simp [amp, Phi0, hs])
  --> hs : ¬s = 0
  · exact (fam_Psi M h (-1) (i + s)).star.congr (by simp [amp, Phi0, hs])

lemma cross_comm (α a b) : cross α a b = cross α b a := by
  simp only [cross, min_comm b a, add_comm b a]; congr 1; ring; congr! 2; /-> a✝ : x✝ ∈ range (min a b)  ⊢ ↑(x✝ + 1).factorial * ↑x✝.factorial * ↑(a - x✝ - 1).factorial * ↑(b - x✝ - 1).factorial = ↑(x✝ + 1).factorial * ↑x✝.factorial * ↑(b - x✝ - 1).factorial * ↑(a - x✝ - 1).factorial -/ ring

/-- The covariance at a fixed wave vector, as a pair function. -/
def cov (α : ℝ) (a s b t : ℕ) (k : ℂ) (X : Cfg N) : ℝ :=
  N * (∑ c ∈ range 4, wick (if s = t then α else 0) a b c * (‖k‖ ^ 2) ^ (a + b - c)) +
    (if s = t then 0 else cross α a b) * ∑ p ∈ univ.offDiag,
      (uu (p.2, p.1) X ^ (a + b) * (k ^ (a + b) * ee k (X p.1 - X p.2))).re

lemma sum_split {E} [AddCommMonoid E] (f : Fin N → Fin N → E) :
    ∑ i, ∑ j, f i j = ∑ i, f i i + ∑ p ∈ univ.offDiag, f p.1 p.2 := by
  rw [← sum_product', ← diag_union_offDiag, sum_union (disjoint_diag_offDiag _), sum_diag]

lemma ok6 (h : 2 < α) {p} (hp : p ≤ 6) : Ok α p := Ok.mono ⟨by linarith, by push_cast; linarith⟩ hp
lemma Bd.re_int {F : Cfg N → ℂ} (b : Bd uu 6 F) (h : 2 < α) : ∫ X, (F X).re * W α X = (∫ X, F X * W α X).re := by
  simpa using integral_re (b.int (dom_W (ok6 h le_rfl).1 (ok6 h le_rfl).2))
lemma bd_Phi0 (α s k) {a} (h : a ≤ 3) : Bd uu 3 (Phi0 (N := N) α a s k) := by
  unfold Phi0; split_ifs
  --> h✝ : s = 0  ⊢ Bd uu 3 fun X => Psi α a k X
  exacts [(bd_Psi ..).mono h, (bd_Psi ..).star.mono h]

lemma cov_eq0 (h : 2 < α) {a s b t} (ha : a ≤ 3) (hb : b ≤ 3) (hs : s ≤ 1) (ht : t ≤ 1) (hab : 0 < a + b) (k) :
    ∫ X : Cfg N, (Phi0 α a s k X * conj (Phi0 α b t k X)).re * W α X = ∫ X : Cfg N, cov α a s b t k X * W α X := by
  wlog hst : s ≤ t
  --> this : ∀ {N : ℕ} [Fact (3 ≤ N)] {α : ℝ}, 2 < α → ∀ {a s b t : ℕ}, a ≤ 3 → b ≤ 3 → s ≤ 1 → t ≤ 1 → 0 < a + b → ∀ (k : ℂ), s ≤ t → ∫ (X : Cfg N), (Phi0 α a s k X * (starRingEnd ℂ) (Phi0 α b t k X)).re * W α X = ∫ (X : Cfg N), cov α a s b t k X * W α X
  --> hst : ¬s ≤ t
  · convert this (N := N) h hb ha ht hs (by omega) k (by omega) using 4
    --> x✝ : Cfg N
    --> ⊢ (Phi0 α a s k x✝ * (starRingEnd ℂ) (Phi0 α b t k x✝)).re = (Phi0 α b t k x✝ * (starRingEnd ℂ) (Phi0 α a s k x✝)).re
    · simp; /-> ⊢ (Phi0 α a s k x✝).re * (Phi0 α b t k x✝).re + (Phi0 α a s k x✝).im * (Phi0 α b t k x✝).im = (Phi0 α b t k x✝).re * (Phi0 α a s k x✝).re + (Phi0 α b t k x✝).im * (Phi0 α a s k x✝).im -/ ring
    --> x✝ : Cfg N  ⊢ cov α a s b t k x✝ = cov α b t a s k x✝
    · simp only [cov, eq_comm (a := s), add_comm b a, cross_comm α a b, wick, mul_comm (a.choose _ : ℝ)]
  --> hst : s ≤ t
  have o : Ok α (a + b) := ok6 h (by omega)
  have H (k) : ∫ X : Cfg N, (Psi α a k X * conj (Psi α b k X)).re * W α X =
      ∫ X : Cfg N, N * (∑ c ∈ range 4, wick α a b c * (‖k‖ ^ 2) ^ (a + b - c)) * W α X := by
    rw [(((bd_Psi ..).mul (bd_Psi ..).star).mono (by omega)).re_int h, ward_holo k ha hb hab o,
      ← (Bd.const _).re_int h, Complex.mul_conj']
    --> ⊢ ∫ (X : Cfg N), (↑N * ∑ c ∈ range 4, ↑(wick α a b c) * (↑‖k‖ ^ 2) ^ (a + b - c)).re * W α X = …
    norm_cast
  interval_cases t <;> interval_cases s
  --> ht hs : 0 ≤ 1;  hst : 0 ≤ 0
  --> ⊢ ∫ (X : Cfg N), (Phi0 α a 0 k X * (starRingEnd ℂ) (Phi0 α b 0 k X)).re * W α X = ∫ (X : Cfg N), cov α a 0 b 0 k X * W α X
  · simpa [Phi0, cov] using H k
  --> ht : 1 ≤ 1;  hs hst : 0 ≤ 1
  --> ⊢ ∫ (X : Cfg N), (Phi0 α a 0 k X * (starRingEnd ℂ) (Phi0 α b 1 k X)).re * W α X = ∫ (X : Cfg N), cov α a 0 b 1 k X * W α X
  · rcases a.eq_zero_or_pos with rfl | a0
    --> ha : 0 ≤ 3;  hab : 0 < 0 + b;  o : Ok α (0 + b)
    --> H : ∀ (k : ℂ), ∫ (X : Cfg N), (Psi α 0 k X * (starRingEnd ℂ) (Psi α b k X)).re * W α X = ∫ (X : Cfg N), (↑N * ∑ c ∈ range 4, wick α 0 b c * (‖k‖ ^ 2) ^ (0 + b - c)) * W α X
    --> ⊢ ∫ (X : Cfg N), (Phi0 α 0 0 k X * (starRingEnd ℂ) (Phi0 α b 1 k X)).re * W α X = ∫ (X : Cfg N), cov α 0 0 b 1 k X * W α X
    · rw [show Phi0 (N := N) α 0 0 k = Phi0 α 0 1 k by ext; /-> x✝ : Cfg N  ⊢ Phi0 α 0 0 k x✝ = Phi0 α 0 1 k x✝ -/ simp only [Phi0_zero]]
      --> ⊢ ∫ (X : Cfg N), (Phi0 α 0 1 k X * (starRingEnd ℂ) (Phi0 α b 1 k X)).re * W α X = …
      simpa [Phi0, cov, cross, sum_range_succ, wick] using H (-k)
    --> a0 : a > 0
    simp only [Phi0, if_true, one_ne_zero, if_false, Complex.conj_conj]
    --> ⊢ ∫ (X : Cfg N), (Psi α a k X * Psi α b (-k) X).re * W α X = ∫ (X : Cfg N), cov α a 0 b 1 k X * W α X
    rw [(((bd_Psi ..).mul (bd_Psi ..)).mono (by omega)).re_int h, ward_cross k ha hb a0 o, ← Bd.re_int _ h]
    --> ⊢ ∫ (X : Cfg N), (∑ i, ∑ j, if i = j then (k * (starRingEnd ℂ) k) ^ (a + b) else ↑(cross α a b) * uu (j, i) X ^ (a + b) * (k ^ (a + b) * ee k (X i - X j))).re * W α X = …
    · congr! 3 with X
      --> X : Cfg N  ⊢ … = cov α a 0 b 1 k X
      rw [sum_split, Complex.add_re, cov]; congr 1
      --> ⊢ (∑ i, if i = i then (k * (starRingEnd ℂ) k) ^ (a + b) else ↑(cross α a b) * uu (i, i) X ^ (a + b) * (k ^ (a + b) * ee k (X i - X i))).re = ↑N * ∑ c ∈ range 4, wick (if 0 = 1 then α else 0) a b c * (‖k‖ ^ 2) ^ (a + b - c)
      · rw [Complex.mul_conj']; /-> ⊢ (∑ i, if i = i then (↑‖k‖ ^ 2) ^ (a + b) else …).re = … -/ simp [sum_range_succ, wick, ← Complex.ofReal_pow]
      --> ⊢ (∑ p ∈ univ.offDiag, if p.1 = p.2 then (k * (starRingEnd ℂ) k) ^ (a + b) else ↑(cross α a b) * uu (p.2, p.1) X ^ (a + b) * (k ^ (a + b) * ee k (X p.1 - X p.2))).re = (if 0 = 1 then 0 else cross α a b) * ∑ p ∈ univ.offDiag, (uu (p.2, p.1) X ^ (a + b) * (k ^ (a + b) * ee k (X p.1 - X p.2))).re
      · rw [Complex.re_sum, mul_sum]
        --> ⊢ ∑ i ∈ univ.offDiag, (if i.1 = i.2 then (k * (starRingEnd ℂ) k) ^ (a + b) else ↑(cross α a b) * uu (i.2, i.1) X ^ (a + b) * (k ^ (a + b) * ee k (X i.1 - X i.2))).re = ∑ i ∈ univ.offDiag, (if 0 = 1 then 0 else cross α a b) * (uu (i.2, i.1) X ^ (a + b) * (k ^ (a + b) * ee k (X i.1 - X i.2))).re
        refine sum_congr rfl fun p hp => ?_
        --> p : Fin N × Fin N;  hp : p ∈ univ.offDiag
        --> ⊢ (if p.1 = p.2 then (k * (starRingEnd ℂ) k) ^ (a + b) else ↑(cross α a b) * uu (p.2, p.1) X ^ (a + b) * (k ^ (a + b) * ee k (X p.1 - X p.2))).re = (if 0 = 1 then 0 else cross α a b) * (uu (p.2, p.1) X ^ (a + b) * (k ^ (a + b) * ee k (X p.1 - X p.2))).re
        rw [if_neg (by simpa using hp), mul_assoc, Complex.re_ofReal_mul]; /-> ⊢ cross α a b * … = (if 0 = 1 then 0 else cross α a b) * (uu (p.2, p.1) X ^ (a + b) * (k ^ (a + b) * ee k (X p.1 - X p.2))).re -/ rfl
    --> ⊢ Bd uu 6 fun X => ∑ i, ∑ j, if i = j then (k * (starRingEnd ℂ) k) ^ (a + b) else ↑(cross α a b) * uu (j, i) X ^ (a + b) * (k ^ (a + b) * ee k (X i - X j))
    refine .sum _ fun i _ => .sum _ fun j _ => ?_
    --> i : Fin N;  x✝¹ : i ∈ univ;  j : Fin N;  x✝ : j ∈ univ  ⊢ Bd uu 6 fun X => …
    split_ifs
    --> h✝ : i = j  ⊢ Bd uu 6 fun X => (k * (starRingEnd ℂ) k) ^ (a + b)
    · exact .const _
    --> h✝ : ¬i = j
    --> ⊢ Bd uu 6 fun X => ↑(cross α a b) * uu (j, i) X ^ (a + b) * (k ^ (a + b) * ee k (X i - X j))
    · exact ((((bd_uu _).pow _).cmul _).mul ((Bd.of_le (p := 0) (by fun_prop) 1 (by simp)).cmul _)).mono (by omega)
  --> ht hs hst : 1 ≤ 1
  --> ⊢ ∫ (X : Cfg N), (Phi0 α a 1 k X * (starRingEnd ℂ) (Phi0 α b 1 k X)).re * W α X = ∫ (X : Cfg N), cov α a 1 b 1 k X * W α X
  · simpa [Phi0, cov] using H (-k)

lemma cov_eq (h : 2 < α) {a s b t} (ha : a ≤ 3) (hb : b ≤ 3) (hs : s ≤ 1) (ht : t ≤ 1) (hab : 0 < a + b) (k c) :
    ∫ X : Cfg N, ((Phi0 α a s k X - if a = 0 then c else 0) * conj (Phi0 α b t k X - if b = 0 then c else 0)).re * W α X
      = ∫ X : Cfg N, cov α a s b t k X * W α X := by
  rw [← cov_eq0 h ha hb hs ht hab]
  --> ⊢ … = ∫ (X : Cfg N), (Phi0 α a s k X * (starRingEnd ℂ) (Phi0 α b t k X)).re * W α X
  wlog a0 : a ≠ 0
  --> this : ∀ {N : ℕ} [Fact (3 ≤ N)] {α : ℝ}, 2 < α → ∀ {a s b t : ℕ}, a ≤ 3 → b ≤ 3 → s ≤ 1 → t ≤ 1 → 0 < a + b → ∀ (k c : ℂ), a ≠ 0 → ∫ (X : Cfg N), ((Phi0 α a s k X - if a = 0 then c else 0) * (starRingEnd ℂ) (Phi0 α b t k X - if b = 0 then c else 0)).re * W α X = ∫ (X : Cfg N), (Phi0 α a s k X * (starRingEnd ℂ) (Phi0 α b t k X)).re * W α X
  --> a0 : ¬a ≠ 0
  · convert this (N := N) h hb ha ht hs (by omega) k c (by omega) using 4 <;> simp <;> ring
  --> a0 : a ≠ 0
  have d := dom_W (N := N) (ok6 h le_rfl).1 (ok6 h le_rfl).2
  --> d : Dom uu 6 (W α)
  have m0 : ∫ X : Cfg N, Phi0 α a s k X * W α X = 0 := by
    have this (k : ℂ) := ward_mean (N := N) k ha (by omega) (ok6 h (by omega))
    --> this : ∀ (k : ℂ), ∫ (X : Cfg N), Psi α a k X * ↑(W α X) = 0
    unfold Phi0; split_ifs
    --> h✝ : s = 0  ⊢ ∫ (X : Cfg N), Psi α a k X * ↑(W α X) = 0
    · exact this k
    --> h✝ : ¬s = 0  ⊢ ∫ (X : Cfg N), (starRingEnd ℂ) (Psi α a (-k) X) * ↑(W α X) = 0
    · simpa [← integral_conj] using congrArg conj (this (-k))
  have b1 := bd_Phi0 (N := N) α s k ha
  --> b1 : Bd uu 3 (Phi0 α a s k)
  have b2 := bd_Phi0 (N := N) α t k hb
  --> b2 : Bd uu 3 (Phi0 α b t k)
  simp only [if_neg a0, sub_zero]
  --> ⊢ ∫ (X : Cfg N), (Phi0 α a s k X * …).re * W α X = …
  rw [(b1.mul (b2.sub (.const _)).star).re_int h, (b1.mul b2.star).re_int h]
  --> ⊢ (∫ (X : Cfg N), Phi0 α a s k X * … * ↑(W α X)).re = (∫ (X : Cfg N), Phi0 α a s k X * (starRingEnd ℂ) (Phi0 α b t k X) * ↑(W α X)).re
  simp only [map_sub, mul_sub, sub_mul]
  --> ⊢ (∫ (X : Cfg N), … - Phi0 α a s k X * (starRingEnd ℂ) (if b = 0 then c else 0) * ↑(W α X)).re = (∫ (X : Cfg N), Phi0 α a s k X * (starRingEnd ℂ) (Phi0 α b t k X) * ↑(W α X)).re
  rw [integral_sub ((b1.mul b2.star).int d) ((b1.mul (q := 3) (.const _)).int d)]
  --> ⊢ ((∫ (a_1 : Cfg N), Phi0 α a s k a_1 * (starRingEnd ℂ) (Phi0 α b t k a_1) * ↑(W α a_1)) - ∫ (a_1 : Cfg N), Phi0 α a s k a_1 * … * ↑(W α a_1)).re = …
  simp only [mul_right_comm _ (conj (ite _ _ _)), integral_mul_const, m0, zero_mul, sub_zero]

def kc (α : ℝ) (a s b t j : ℕ) : ℝ :=
  ∑ c ∈ range 4, wick (if s = t then α else 0) a b c * (j + s + t + (a + b - c) - 1).factorial

lemma gram_big (h : 2 < α) {a s b t bg} (B : BG N bg) (ha : a ≤ 3) (hb : b ≤ 3) (hs : s ≤ 1) (ht : t ≤ 1)
    (hab : 0 < a + b) (i j) : ∫ o, (amp bg a s i α o * conj (amp bg b t j α o)).re * W α o.1 ∂mu N =
      N * (∫ X : Cfg N, W α X) * kc α a s b t (i + j) + (if s = t then 0 else cross α a b) *
        ∫ X : Cfg N, pr (pe (Lg (i + j) (a + b))) X * W α X := by
  have M : Mode 3 1 := .inr ⟨le_rfl, rfl⟩
  have α0 : 0 < α := by linarith
  let f (c : ℕ) (o : Om N) := N * W α o.1 *
    (wick (if s = t then α else 0) a b c * (‖o.2‖ ^ 2) ^ (i + j + s + t + (a + b - c) - 1))
  let g (p : Fin N × Fin N) (o : Om N) : ℂ := W α o.1 * (uu (p.2, p.1) o.1 ^ (a + b) *
    (((‖o.2‖ ^ 2) ^ (i + j) : ℝ) * (o.2 ^ (a + b) * ee o.2 (o.1 p.1 - o.1 p.2))))
  have fi (c) : Integrable (f c) (mu N) := ((EI_W α0).int.const_mul _).mul_prod ((gm_x _).const_mul _)
  have gi (p) : Integrable (g p) (mu N) :=
    ((EI_u (a := a + b) α0 (ok6 h (by omega)).2 (p.2, p.1)).int.mul_prod (gm_pow (2 * (i + j) + (a + b)))).mono'
      (Measurable.aestronglyMeasurable (by fun_prop)) (ae_of_all _ fun o => by
        --> p : Fin N × Fin N;  o : Cfg N × ℂ
        --> ⊢ ‖g p o‖ ≤ ‖uu (p.2, p.1) o.1‖ ^ (a + b) * W α o.1 * ‖o.2‖ ^ (2 * (i + j) + (a + b))
        apply le_of_eq; simp [g, abs_of_pos (W_pos _ _)]; /-> ⊢ W α o.1 * (‖uu (p.2, p.1) o.1‖ ^ (a + b) * ((‖o.2‖ ^ 2) ^ (i + j) * ‖o.2‖ ^ (a + b))) = … -/ ring)
  have i1 := integrable_finsetSum (range 4) fun c _ => fi c
  --> i1 : Integrable (fun a => ∑ i ∈ range 4, f i a) (mu N)
  have i2 := (integrable_finsetSum univ.offDiag fun p _ => (gi p).re).const_mul (if s = t then 0 else cross α a b)
  --> i2 : Integrable (fun x => (if s = t then 0 else cross α a b) * ∑ i ∈ univ.offDiag, RCLike.re (g i x)) (mu N)
  refine Eq.trans ?_ ((integral_add i1 i2).trans ?_)
  --> ⊢ … = ∫ (a_1 : Om N), ∑ i ∈ range 4, f i a_1 + (if s = t then 0 else cross α a b) * ∑ i ∈ univ.offDiag, RCLike.re (g i a_1) ∂mu N
  · rw [integral_prod_symm _ (((fam_amp B M ha s i).mul (fam_amp B M hb t j).star).int (by linarith)),
      integral_prod_symm _ (i1.fun_add i2)]
    --> ⊢ ∫ (y : ℂ), ∫ (x : Cfg N), (amp bg a s i α (x, y) * (starRingEnd ℂ) (amp bg b t j α (x, y))).re * W α (x, y).1 ∂gm = ∫ (y : ℂ), ∫ (x : Cfg N), ∑ i ∈ range 4, f i (x, y) + (if s = t then 0 else cross α a b) * ∑ i ∈ univ.offDiag, RCLike.re (g i (x, y)) ∂gm
    apply integral_congr_ae
    --> ⊢ (fun a_1 => ∫ (x : Cfg N), (amp bg a s i α (x, a_1) * (starRingEnd ℂ) (amp bg b t j α (x, a_1))).re * W α (x, a_1).1) =ᵐ[gm] fun a_1 => ∫ (x : Cfg N), ∑ i ∈ range 4, f i (x, a_1) + (if s = t then 0 else cross α a b) * ∑ i ∈ univ.offDiag, RCLike.re (g i (x, a_1))
    filter_upwards [gm.ae_ne 0] with k hk
    --> k : ℂ;  hk : k ≠ 0
    --> ⊢ ∫ (x : Cfg N), (amp bg a s i α (x, k) * (starRingEnd ℂ) (amp bg b t j α (x, k))).re * W α x = ∫ (x : Cfg N), ∑ i ∈ range 4, f i (x, k) + (if s = t then 0 else cross α a b) * ∑ i ∈ univ.offDiag, RCLike.re (g i (x, k))
    have := congrArg ((‖k‖ ^ 2) ^ (i + j + s + t) / ‖k‖ ^ 2 * ·) (cov_eq (N := N) h ha hb hs ht hab k (bg k))
    --> this : (‖k‖ ^ 2) ^ (i + j + s + t) / ‖k‖ ^ 2 * ∫ (X : Cfg N), ((Phi0 α a s k X - if a = 0 then bg k else 0) * (starRingEnd ℂ) (Phi0 α b t k X - if b = 0 then bg k else 0)).re * W α X = (‖k‖ ^ 2) ^ (i + j + s + t) / ‖k‖ ^ 2 * ∫ (X : Cfg N), cov α a s b t k X * W α X
    simp only [← integral_const_mul] at this
    --> this : ∫ (a_1 : Cfg N), … * (((Phi0 α a s k a_1 - if a = 0 then bg k else 0) * (starRingEnd ℂ) (Phi0 α b t k a_1 - if b = 0 then bg k else 0)).re * W α a_1) = ∫ (a_1 : Cfg N), … * (cov α a s b t k a_1 * W α a_1)
    have x0 : ‖k‖ ^ 2 ≠ 0 := by positivity
    refine (integral_congr_ae (ae_of_all _ fun X => ?_)).trans (this.trans (integral_congr_ae (ae_of_all _ fun X => ?_)))
    --> X : Cfg N
    --> ⊢ (amp bg a s i α (X, k) * (starRingEnd ℂ) (amp bg b t j α (X, k))).re * W α X = (‖k‖ ^ 2) ^ (i + j + s + t) / ‖k‖ ^ 2 * (((Phi0 α a s k X - if a = 0 then bg k else 0) * (starRingEnd ℂ) (Phi0 α b t k X - if b = 0 then bg k else 0)).re * W α X)
    · rw [amp, amp, map_mul, Complex.conj_ofReal, mul_mul_mul_comm, ← Complex.ofReal_mul, Complex.re_ofReal_mul]; /-> ⊢ (‖(X, k).2‖ ^ 2) ^ (i + s) / ‖(X, k).2‖ * ((‖(X, k).2‖ ^ 2) ^ (j + t) / ‖(X, k).2‖) * ((Phi0 α a s (X, k).2 (X, k).1 - if a = 0 then bg (X, k).2 else 0) * (starRingEnd ℂ) (Phi0 α b t (X, k).2 (X, k).1 - if b = 0 then bg (X, k).2 else 0)).re * W α X = … -/ ring
    --> X : Cfg N
    --> ⊢ (fun a_1 => (‖k‖ ^ 2) ^ (i + j + s + t) / ‖k‖ ^ 2 * (cov α a s b t k a_1 * W α a_1)) X = (fun x => …) X
    simp only [cov, mul_add, add_mul, mul_sum, sum_mul, f, g]
    generalize ‖k‖ ^ 2 = x at *
    --> x : ℝ
    --> this : ∫ (a_1 : Cfg N), x ^ (i + j + s + t) / x * … = ∫ (a_1 : Cfg N), x ^ (i + j + s + t) / x * (cov α a s b t k a_1 * W α a_1)
    --> x0 : x ≠ 0  ⊢ (long)
    congr 1 <;> refine sum_congr rfl fun c _ => ?_
    --> c : ℕ;  x✝ : c ∈ range 4
    --> ⊢ x ^ (i + j + s + t) / x * (↑N * (wick (if s = t then α else 0) a b c * x ^ (a + b - c)) * W α X) = ↑N * W α X * (wick (if s = t then α else 0) a b c * x ^ (i + j + s + t + (a + b - c) - 1))
    · by_cases hc : a + b ≤ c
      --> hc : a + b ≤ c
      · obtain h | h : a < c ∨ b < c := by omega
        all_goals simp [wick, Nat.choose_eq_zero_of_lt h]
      --> hc : ¬a + b ≤ c
      · rw [pow_sub₀ (n := 1) _ x0 (by omega)]; /-> ⊢ … = ↑N * W α X * (wick (if s = t then α else 0) a b c * (x ^ (i + j + s + t + (a + b - c)) * (x ^ 1)⁻¹)) -/ ring
    --> c : Fin N × Fin N;  x✝ : c ∈ univ.offDiag
    --> ⊢ x ^ (i + j + s + t) / x * ((if s = t then 0 else cross α a b) * (uu (c.2, c.1) X ^ (a + b) * (k ^ (a + b) * ee k (X c.1 - X c.2))).re * W α X) = (if s = t then 0 else cross α a b) * RCLike.re (↑(W α X) * (uu (c.2, c.1) X ^ (a + b) * (↑(x ^ (i + j)) * (k ^ (a + b) * ee k (X c.1 - X c.2)))))
    · split_ifs
      --> h✝ : s = t  ⊢ x ^ (i + j + s + t) / x * (0 * … * W α X) = 0 * …
      · simp
      --> h✝ : ¬s = t  ⊢ x ^ (i + j + s + t) / x * (cross α a b * … * W α X) = cross α a b * …
      rw [show i + j + s + t = i + j + 1 by omega, mul_left_comm _ (Complex.ofReal _), RCLike.re_to_complex,
        Complex.re_ofReal_mul, Complex.re_ofReal_mul]
      --> ⊢ x ^ (i + j + 1) / x * … = cross α a b * (W α X * (x ^ (i + j) * (uu (c.2, c.1) X ^ (a + b) * …).re))
      field_simp; /-> ⊢ x ^ (i + j + 1) * cross α a b * (uu (c.2, c.1) X ^ (a + b) * k ^ (a + b) * ee k (X c.1 - X c.2)).re * W α X = x * cross α a b * (uu (c.2, c.1) X ^ (a + b) * k ^ (a + b) * ee k (X c.1 - X c.2)).re * W α X * x ^ (i + j) -/ ring
  --> ⊢ ∫ (a : Om N), ∑ i ∈ range 4, f i a ∂mu N + ∫ (a_1 : Om N), (if s = t then 0 else cross α a b) * ∑ i ∈ univ.offDiag, RCLike.re (g i a_1) ∂mu N = …
  rw [integral_const_mul, integral_finsetSum _ fun c _ => fi c, integral_finsetSum _ fun p _ => (gi p).re]
  --> ⊢ ∑ i ∈ range 4, ∫ (a : Om N), f i a ∂mu N + (if s = t then 0 else cross α a b) * ∑ i ∈ univ.offDiag, ∫ (a : Om N), RCLike.re (g i a) ∂mu N = …
  congr 1
  --> ⊢ ∑ i ∈ range 4, ∫ (a : Om N), f i a ∂mu N = (↑N * ∫ (X : Cfg N), W α X) * kc α a s b t (i + j)
  · rw [kc, mul_sum]
    --> ⊢ … = ∑ i_1 ∈ range 4, (↑N * ∫ (X : Cfg N), W α X) * (wick (if s = t then α else 0) a b i_1 * ↑(i + j + s + t + (a + b - i_1) - 1).factorial)
    refine sum_congr rfl fun c _ => (integral_prod_mul (fun X : Cfg N => N * W α X) fun k : ℂ => _ * (‖k‖ ^ 2) ^ _).trans ?_
    --> c : ℕ;  x✝ : c ∈ range 4
    --> ⊢ (∫ (x : Cfg N), ↑N * W α x ∂volume) * ∫ (y : ℂ), wick (if s = t then α else 0) a b c * (‖y‖ ^ 2) ^ (i + j + s + t + (a + b - c) - 1) ∂gm = (↑N * ∫ (X : Cfg N), W α X) * (wick (if s = t then α else 0) a b c * ↑(i + j + s + t + (a + b - c) - 1).factorial)
    rw [integral_const_mul, integral_const_mul, gm_fact]
  --> ⊢ (if s = t then 0 else cross α a b) * ∑ i ∈ univ.offDiag, ∫ (a : Om N), RCLike.re (g i a) ∂mu N = (if s = t then 0 else cross α a b) * ∫ (X : Cfg N), pr (pe (Lg (i + j) (a + b))) X * W α X
  simp only [pr, sum_mul]
  --> ⊢ … = (if s = t then 0 else cross α a b) * ∫ (X : Cfg N), ∑ i_1 ∈ univ.offDiag, pe (Lg (i + j) (a + b)) (‖X i_1.1 - X i_1.2‖ ^ 2) * W α X
  rw [integral_finsetSum _ fun _ _ => int_pair α0 _ _ _]
  --> ⊢ … = (if s = t then 0 else cross α a b) * ∑ i_1 ∈ univ.offDiag, ∫ (a_1 : Cfg N), pe (Lg (i + j) (a + b)) (‖a_1 i_1.1 - a_1 i_1.2‖ ^ 2) * W α a_1
  congr 1; refine sum_congr rfl fun p hp => ?_
  --> p : Fin N × Fin N;  hp : p ∈ univ.offDiag
  --> ⊢ ∫ (a : Om N), RCLike.re (g p a) ∂mu N = ∫ (a_1 : Cfg N), pe (Lg (i + j) (a + b)) (‖a_1 p.1 - a_1 p.2‖ ^ 2) * W α a_1
  rw [integral_re (gi p), integral_prod _ (gi p), ← RCLike.ofReal_re (K := ℂ) (∫ X : Cfg N, pe _ _ * _), ← integral_ofReal]
  --> ⊢ RCLike.re (∫ (x : Cfg N), ∫ (y : ℂ), g p (x, y) ∂gm) = RCLike.re (∫ (x : Cfg N), ↑(pe (Lg (i + j) (a + b)) (‖x p.1 - x p.2‖ ^ 2) * W α x))
  congr 1; apply integral_congr_ae
  --> ⊢ (fun a => ∫ (y : ℂ), g p (a, y) ∂gm) =ᵐ[volume] fun a_1 => ↑(pe (Lg (i + j) (a + b)) (‖a_1 p.1 - a_1 p.2‖ ^ 2) * W α a_1)
  filter_upwards [ae_inj] with X hX
  --> X : Cfg N;  hX : Injective X
  --> ⊢ ∫ (y : ℂ), g p (X, y) ∂gm = ↑(pe (Lg (i + j) (a + b)) (‖X p.1 - X p.2‖ ^ 2) * W α X)
  simp only [g, integral_const_mul, (hankel _ _ _).2]
  --> ⊢ ↑(W α X) * (uu (p.2, p.1) X ^ (a + b) * ((-(X p.1 - X p.2)) ^ (a + b) * ↑(Polynomial.eval (‖X p.1 - X p.2‖ ^ 2) (Lg (i + j) (a + b)) * Real.exp (-‖X p.1 - X p.2‖ ^ 2)))) = …
  rw [← mul_assoc (_ ^ _), ← mul_pow, uu, neg_sub, inv_mul_cancel₀ (sub_ne_zero.2 (hX.ne (by simpa [eq_comm] using hp)))]
  --> ⊢ ↑(W α X) * (1 ^ (a + b) * …) = …
  simp [pe]; /-> ⊢ ↑(W α X) * (↑(Polynomial.eval (‖X p.1 - X p.2‖ ^ 2) (Lg (i + j) (a + b))) * Complex.exp (-↑‖X p.1 - X p.2‖ ^ 2)) = ↑(Polynomial.eval (‖X p.1 - X p.2‖ ^ 2) (Lg (i + j) (a + b))) * Complex.exp (-↑‖X p.1 - X p.2‖ ^ 2) * ↑(W α X) -/ ring

lemma gram {n} (M : Mode n α0) (h : α0 < α) {a s b t bg} (B : BG N bg) (ha : a ≤ n) (hb : b ≤ n) (hs : s ≤ 1) (ht : t ≤ 1)
    (hab : 0 < a + b) (i j) : ∫ o, (amp bg a s i α o * conj (amp bg b t j α o)).re * W α o.1 ∂mu N =
      N * (∫ X : Cfg N, W α X) * kc α a s b t (i + j) + (if s = t then 0 else cross α a b) *
        ∫ X : Cfg N, pr (pe (Lg (i + j) (a + b))) X * W α X := by
  have an {f : Cfg N → ℝ} (m : Measurable f) (k : ∀ α > 0, Integrable fun X => f X * W α X) :
      AnalyticOnNhd ℝ (fun α => ∫ X, f X * W α X) (Set.Ioi α0) := by
    refine (Fam.base (P := L1 α0) 0 (g := fun o => f o.1) ⟨by fun_prop, fun α h => ?_⟩).an.congr isOpen_Ioi fun α _ => ?_
    --> h✝ : α0 < α✝;  h : α > α0  ⊢ Integrable (fun o => ‖(fun o => ↑(f o.1)) o‖ * W α o.1) (mu N)
    · simpa [abs_of_pos (W_pos _ _)] using (k α (by grind [Mode])).norm.mul_prod (gm_pow 0)
    --> h : α0 < α✝;  x✝ : α ∈ Set.Ioi α0
    --> ⊢ ∫ (o : Om N), (↑(α ^ 0) * ↑(f o.1)).re * W α o.1 ∂mu N = ∫ (X : Cfg N), f X * W α X
    · have := integral_prod_mul (μ := volume) (ν := gm) (fun X => f X * W α X) fun k => (‖k‖ ^ 2) ^ 0
      --> this : ∫ (z : Cfg N × ℂ), f z.1 * W α z.1 * (‖z.2‖ ^ 2) ^ 0 ∂volume.prod gm = (∫ (x : Cfg N), f x * W α x) * ∫ (y : ℂ), (‖y‖ ^ 2) ^ 0 ∂gm
      rw [gm_fact] at this; /-> this : … = (∫ (x : Cfg N), f x * W α x) * ↑(Nat.factorial 0) -/ simpa using this
  have a1 := an (f := fun _ => 1) (by fun_prop) fun α h => (EI_W h).int.const_mul 1
  --> a1 : AnalyticOnNhd ℝ (fun α => ∫ (X : Cfg N), 1 * W α X) (Set.Ioi α0)
  simp only [one_mul] at a1
  --> a1 : AnalyticOnNhd ℝ (fun α => ∫ (X : Cfg N), W α X) (Set.Ioi α0)
  have a2 := an (f := pr (pe (Lg (i + j) (a + b)))) (by have := (dec_pe (Lg (i + j) (a + b))).1; unfold pr; /-> this : Continuous (pe (Lg (i + j) (a + b)))  ⊢ Measurable fun X => ∑ p ∈ univ.offDiag, pe (Lg (i + j) (a + b)) (‖X p.1 - X p.2‖ ^ 2) -/ fun_prop)
    fun α h => int_pr h _
  --> a2 : AnalyticOnNhd ℝ (fun α => ∫ (X : Cfg N), pr (pe (Lg (i + j) (a + b))) X * W α X) (Set.Ioi α0)
  have a3 : AnalyticOnNhd ℝ (fun α => kc α a s b t (i + j)) (Set.Ioi α0) := fun α _ => by
    --> h : α0 < α✝;  x✝ : α ∈ Set.Ioi α0  ⊢ AnalyticAt ℝ (fun α => kc α a s b t (i + j)) α
    unfold kc wick; /-> ⊢ AnalyticAt ℝ (fun α => ∑ c ∈ range 4, ↑(a.choose c) * ↑(b.choose c) * ↑c.factorial * (if s = t then α else 0) ^ c * ↑(i + j + s + t + (a + b - c) - 1).factorial) α -/ split_ifs <;> fun_prop
  have a4 : AnalyticOnNhd ℝ (fun α => if s = t then 0 else cross α a b) (Set.Ioi α0) := fun α _ => by
    --> h : α0 < α✝;  x✝ : α ∈ Set.Ioi α0  ⊢ AnalyticAt ℝ (fun α => if s = t then 0 else cross α a b) α
    simp only [cross, div_eq_mul_inv]; /-> ⊢ AnalyticAt ℝ (fun α => if s = t then 0 else ↑a.factorial * ↑b.factorial * ∑ x ∈ range (min a b), (∏ i ∈ range (x + 1), (α - ↑i)) * ↑(a + b - x - 2).factorial * (↑(x + 1).factorial * ↑x.factorial * ↑(a - x - 1).factorial * ↑(b - x - 1).factorial)⁻¹) α -/ split_ifs <;> fun_prop
  refine ((fam_amp B M ha s i).mul (fam_amp B M hb t j).star).an.eqOn_of_preconnected_of_eventuallyEq
    (((analyticOnNhd_const.mul a1).mul a3).add (a4.mul a2)) isPreconnected_Ioi (z₀ := 3) (by grind [Mode]) ?_ h
  --> ⊢ (fun α => …) =ᶠ[𝓝 3] (fun x => (↑N * ∫ (X : Cfg N), W x X) * kc x a s b t (i + j)) + fun x => (if s = t then 0 else cross x a b) * ∫ (X : Cfg N), pr (pe (Lg (i + j) (a + b))) X * W x X
  filter_upwards [lt_mem_nhds (show (2 : ℝ) < 3 by norm_num)] with α h
  --> h✝ : α0 < α✝;  h : 2 < α
  --> ⊢ ∫ (o : Om N), (amp bg a s i α o * (starRingEnd ℂ) (amp bg b t j α o)).re * W α o.1 ∂mu N = ((fun x => (↑N * ∫ (X : Cfg N), W x X) * kc x a s b t (i + j)) + fun x => (if s = t then 0 else cross x a b) * ∫ (X : Cfg N), pr (pe (Lg (i + j) (a + b))) X * W x X) α
  exact gram_big h B (by grind [Mode]) (by grind [Mode]) hs ht hab i j

end OCP
end

/-! # Electrostatics of the disc, and Ewald's splitting of the energy -/
noncomputable section
namespace OCP
open MeasureTheory Finset Filter Topology Function
open scoped ComplexConjugate Polynomial

lemma nonneg_of_deriv {f f' : ℝ → ℝ} (d : ∀ y > 0, HasDerivAt f (f' y) y) (n : ∀ y > 0, f' y ≤ 0)
    (l : Tendsto f atTop (𝓝 0)) {y} (hy : 0 < y) : 0 ≤ f y := by
  have := integral_Ioi_of_hasDerivAt_of_nonpos' (a := y) (fun x hx => d x (hy.trans_le hx)) (fun x hx => n x (hy.trans hx)) l
  --> this : ∫ (x : ℝ) in Set.Ioi y, f' x = 0 - f y
  linarith [setIntegral_nonpos (μ := volume) (measurableSet_Ioi (a := y)) fun x hx => n x (hy.trans hx)]

lemma exists_cE : ∃ c, Tendsto (fun y => Ein y - Real.log y) atTop (𝓝 c) := by
  refine ⟨_, tendsto_limUnder_of_hasDerivAt_of_integrableOn_Ioi (a := 1) (f' := fun y => -Real.exp (-y) / y)
    (fun y hy => ?_) ((integrableOn_exp_neg_Ioi 1).mono' (Measurable.aestronglyMeasurable (by fun_prop)) ?_)⟩
  --> y : ℝ;  hy : y ∈ Set.Ioi 1  ⊢ HasDerivAt (fun y => Ein y - Real.log y) (-Real.exp (-y) / y) y
  · have : y ≠ 0 := (one_pos.trans hy).ne'
    exact ((Ein_deriv this).sub (Real.hasDerivAt_log this)).congr_deriv (by ring)
  --> ⊢ ∀ᵐ (a : ℝ) ∂volume.restrict (Set.Ioi 1), ‖-Real.exp (-a) / a‖ ≤ Real.exp (-a)
  · filter_upwards [ae_restrict_mem measurableSet_Ioi] with y (hy : 1 < y)
    --> y : ℝ;  hy : 1 < y  ⊢ ‖-Real.exp (-y) / y‖ ≤ Real.exp (-y)
    simpa using div_le_self (Real.exp_pos (-y)).le (hy.le.trans (le_abs_self y))
/-- Euler's constant. -/
def cE : ℝ := exists_cE.choose
/-- The exponential integral. -/
def E1 (y : ℝ) : ℝ := Ein y - Real.log y - cE
@[fun_prop] lemma meas_E1 : Measurable E1 := by unfold E1; /-> ⊢ Measurable fun y => Ein y - Real.log y - cE -/ fun_prop
lemma E1_lim : Tendsto E1 atTop (𝓝 0) := tendsto_sub_nhds_zero_iff.2 exists_cE.choose_spec
lemma E1_deriv (y : ℝ) (h : 0 < y) : HasDerivAt E1 (-(Real.exp (-y) / y)) y :=
  (((Ein_deriv h.ne').sub (Real.hasDerivAt_log h.ne')).sub_const _).congr_deriv (by ring)
lemma E1_nonneg {y : ℝ} (h : 0 < y) : 0 ≤ E1 y :=
  nonneg_of_deriv E1_deriv (fun y hy => by simp; positivity) E1_lim h
lemma E1_le {y : ℝ} (h : 0 < y) : E1 y ≤ Real.exp (-y) / y :=
  sub_nonneg.1 <| nonneg_of_deriv (f := fun y => Real.exp (-y) / y - E1 y) (f' := fun y => -(Real.exp (-y) / y ^ 2))
    (fun y hy => (((hasDerivAt_neg y).exp.div (hasDerivAt_id' y) hy.ne').sub (E1_deriv y hy)).congr_deriv (by field_simp; /-> ⊢ -y - 1 - -y = -1 -/ ring))
    (fun y hy => by simp; /-> ⊢ 0 ≤ Real.exp (-y) / y ^ 2 -/ positivity)
    (by simpa using (Real.tendsto_exp_neg_atTop_nhds_zero.div_atTop tendsto_id).sub E1_lim) h
lemma pe_le_E1 {P : ℝ[X]} (hP : ∀ y ≥ 0, 0 ≤ (1 + .X * (P.derivative - P)).eval y) {y : ℝ} (h : 0 < y) : pe P y ≤ E1 y :=
  sub_nonneg.1 <| nonneg_of_deriv (f := fun y => E1 y - pe P y)
    (f' := fun y => -(Real.exp (-y) / y * (1 + .X * (P.derivative - P)).eval y))
    (fun y hy => ((E1_deriv y hy).sub ((P.hasDerivAt y).mul (hasDerivAt_neg y).exp)).congr_deriv (by simp; field_simp; /-> ⊢ -1 - y * (Polynomial.eval y (Polynomial.derivative P) + -Polynomial.eval y P) = -(1 + y * (Polynomial.eval y (Polynomial.derivative P) - Polynomial.eval y P)) -/ ring))
    (fun y hy => by have := hP y hy.le; rw [neg_nonpos]; /-> this : 0 ≤ Polynomial.eval y (1 + Polynomial.X * (Polynomial.derivative P - P))  ⊢ 0 ≤ Real.exp (-y) / y * Polynomial.eval y (1 + Polynomial.X * (Polynomial.derivative P - P)) -/ positivity)
    (by simpa [pe, Real.exp_neg, div_eq_mul_inv] using E1_lim.sub P.tendsto_div_exp_atTop) h

lemma E1_int : IntegrableOn E1 (Set.Ioi 0) ∧ ∫ y in Set.Ioi 0, E1 y = 1 := by
  let g (y) := y * E1 y - Real.exp (-y)
  have c : Continuous g := by
    simp only [g, E1, mul_sub]
    --> ⊢ Continuous fun y => y * Ein y - y * Real.log y - y * cE - Real.exp (-y)
    exact (((by fun_prop : Continuous fun y => y * Ein y).sub Real.continuous_mul_log).sub (by fun_prop)).sub (by fun_prop)
  have d (y) (hy : y ∈ Set.Ioi 0) : HasDerivAt g (E1 y) y :=
    (((hasDerivAt_id' y).mul (E1_deriv y hy)).sub (hasDerivAt_neg y).exp).congr_deriv (by have : 0 < y := hy; field_simp; /-> y : ℝ;  hy : y ∈ Set.Ioi 0  ⊢ E1 y + -Real.exp (-y) - -Real.exp (-y) = E1 y -/ ring)
  have l : Tendsto g atTop (𝓝 (0 - 0)) := by
    refine (squeeze_zero' ?_ ?_ Real.tendsto_exp_neg_atTop_nhds_zero).sub Real.tendsto_exp_neg_atTop_nhds_zero <;>
      filter_upwards [eventually_gt_atTop 0] with y hy
    --> y : ℝ;  hy : 0 < y  ⊢ 0 ≤ y * E1 y
    exacts [mul_nonneg hy.le (E1_nonneg hy), (le_div_iff₀' hy).1 (E1_le hy)]
  exact ⟨integrableOn_Ioi_deriv_of_nonneg c.continuousWithinAt d (fun _ => E1_nonneg) l,
    (integral_Ioi_of_hasDerivAt_of_nonneg c.continuousWithinAt d (fun _ => E1_nonneg) l).trans (by simp [g])⟩

lemma cE_le {n : ℕ} (hn : 0 < n) : cE ≤ ∑ i ∈ range n, 1 / (i + 1 : ℝ) - Real.log n := by
  have h := E1_nonneg (Nat.cast_pos.2 hn)
  --> h : 0 ≤ E1 ↑n
  have := antitoneOn_of_hasDerivWithinAt_nonpos (convex_Icc (0 : ℝ) 1)
    (f := fun t => Ein (n * t) + ∑ i ∈ range n, (1 - t) ^ (i + 1) / (i + 1))
    (f' := fun t => ((1 - t) ^ n - Real.exp (-t) ^ n) / t) (by fun_prop) (fun t ht => by
      --> t : ℝ;  ht : t ∈ interior (Set.Icc 0 1)
      --> ⊢ HasDerivWithinAt (fun t => Ein (↑n * t) + ∑ i ∈ range n, (1 - t) ^ (i + 1) / (↑i + 1)) (((1 - t) ^ n - Real.exp (-t) ^ n) / t) (interior (Set.Icc 0 1)) t
      rw [interior_Icc] at ht
      --> ht : t ∈ Set.Ioo 0 1
      have t0 := ht.1
      --> t0 : 0 < t
      refine (((Ein_deriv (y := n * t) (by positivity)).comp t ((hasDerivAt_id' t).const_mul (n : ℝ))).add
        (HasDerivAt.fun_sum (A' := fun i => -(1 - t) ^ i) fun i _ =>
        ((((hasDerivAt_id' t).const_sub 1).pow (i + 1)).div_const (i + 1 : ℝ)).congr_deriv (by simp; field_simp))).hasDerivWithinAt.congr_deriv ?_
      --> ⊢ (1 - Real.exp (-(↑n * t))) / (↑n * t) * (↑n * 1) + ∑ i ∈ range n, -(1 - t) ^ i = ((1 - t) ^ n - Real.exp (-t) ^ n) / t
      rw [sum_neg_distrib, geom_sum_eq (by linarith), ← Real.exp_nat_mul]; simp; field_simp; ring) (fun t ht => by
      --> t : ℝ;  ht : t ∈ interior (Set.Icc 0 1)  ⊢ ((1 - t) ^ n - Real.exp (-t) ^ n) / t ≤ 0
      rw [interior_Icc] at ht
      --> ht : t ∈ Set.Ioo 0 1
      exact div_nonpos_of_nonpos_of_nonneg (sub_nonpos.2 (pow_le_pow_left₀ (by linarith [ht.2])
        (Real.one_sub_le_exp_neg t) _)) ht.1.le) (a := 0) (b := 1) (by simp) (by simp) zero_le_one
  --> this : (fun t => Ein (↑n * t) + ∑ i ∈ range n, (1 - t) ^ (i + 1) / (↑i + 1)) 1 ≤ (fun t => Ein (↑n * t) + ∑ i ∈ range n, (1 - t) ^ (i + 1) / (↑i + 1)) 0
  simp at this; simp only [E1, one_div] at *; /-> h : 0 ≤ Ein ↑n - Real.log ↑n - cE;  this : Ein ↑n ≤ ∑ x ∈ range n, (↑x + 1)⁻¹  ⊢ cE ≤ ∑ x ∈ range n, (↑x + 1)⁻¹ - Real.log ↑n -/ linarith

/-- Area over `π`. -/
def am : Measure ℂ := (NNReal.pi⁻¹ : NNReal) • volume
instance : SigmaFinite am := by unfold am; /-> ⊢ SigmaFinite (NNReal.pi⁻¹ • volume) -/ infer_instance
instance : am.IsAddLeftInvariant := by unfold am; /-> ⊢ (NNReal.pi⁻¹ • volume).IsAddLeftInvariant -/ infer_instance
instance : am.IsNegInvariant := ⟨((Measure.measurePreserving_neg (volume : Measure ℂ)).smul_measure (NNReal.pi⁻¹ : NNReal)).map_eq⟩
instance : NullSingletonClass am := ⟨by simp [am]⟩

lemma am_radial : MeasurePreserving (fun z : ℂ => ‖z‖ ^ 2) am (volume.restrict (Set.Ioi 0)) := by
  refine ⟨by fun_prop, Eq.symm <| Measure.ext_of_Ioc _ _ fun a b hab => ?_⟩
  --> a b : ℝ;  hab : a < b
  --> ⊢ (volume.restrict (Set.Ioi 0)) (Set.Ioc a b) = (Measure.map (fun z => ‖z‖ ^ 2) am) (Set.Ioc a b)
  have h1 (a : ℝ) : am.map (fun z : ℂ => ‖z‖ ^ 2) (Set.Iic a) = .ofReal a := by
    rw [Measure.map_apply (by fun_prop) measurableSet_Iic]
    --> ⊢ am ((fun z => ‖z‖ ^ 2) ⁻¹' Set.Iic a) = ENNReal.ofReal a
    rcases le_or_gt 0 a with h | h
    --> h : 0 ≤ a
    · rw [show (fun z : ℂ => ‖z‖ ^ 2) ⁻¹' Set.Iic a = Metric.closedBall 0 √a by ext; /-> x✝ : ℂ  ⊢ x✝ ∈ (fun z => ‖z‖ ^ 2) ⁻¹' Set.Iic a ↔ x✝ ∈ Metric.closedBall 0 √a -/ simp [Real.le_sqrt, h]]
      --> ⊢ am (Metric.closedBall 0 √a) = ENNReal.ofReal a
      rw [am, Measure.coe_nnreal_smul_apply, Complex.volume_closedBall, mul_left_comm, ← ENNReal.coe_mul,
        inv_mul_cancel₀ NNReal.pi_ne_zero, ← ENNReal.ofReal_pow (by positivity), Real.sq_sqrt h]; /-> ⊢ ENNReal.ofReal a * ↑1 = ENNReal.ofReal a -/ simp
    --> h : a < 0
    · rw [show (fun z : ℂ => ‖z‖ ^ 2) ⁻¹' Set.Iic a = ∅ by ext z; /-> z : ℂ  ⊢ z ∈ (fun z => ‖z‖ ^ 2) ⁻¹' Set.Iic a ↔ z ∈ ∅ -/ simpa using h.trans_le (sq_nonneg ‖z‖)]
      --> ⊢ am ∅ = ENNReal.ofReal a
      simp [h.le]
  have h2 (a : ℝ) : volume.restrict (Set.Ioi 0) (Set.Iic a) = .ofReal a := by simp [Set.Iic_inter_Ioi]
  have s := Set.Iic_subset_Iic.2 hab.le
  --> s : Set.Iic a ⊆ Set.Iic b
  rw [← Set.Iic_sdiff_Iic, measure_diff s nullMeasurableSet_Iic (by rw [h2]; /-> ⊢ ENNReal.ofReal a ≠ ⊤ -/ simp),
    measure_diff s nullMeasurableSet_Iic (by rw [h1]; simp), h1, h1, h2, h2]

lemma am_int {φ : ℝ → ℝ} (h : IntegrableOn φ (Set.Ioi 0)) (z : ℂ) : Integrable (fun w => φ (‖z - w‖ ^ 2)) am ∧
    ∫ w, φ (‖z - w‖ ^ 2) ∂am = ∫ y in Set.Ioi 0, φ y := by
  refine ⟨(am_radial.integrable_comp_of_integrable h).comp_sub_left z, ?_⟩
  --> ⊢ ∫ (w : ℂ), φ (‖z - w‖ ^ 2) ∂am = ∫ (y : ℝ) in Set.Ioi 0, φ y
  rw [integral_sub_left_eq_self (fun w => φ (‖w‖ ^ 2)), ← am_radial.map_eq,
    integral_map (by fun_prop) (am_radial.map_eq ▸ h.1)]

/-- The background charge. -/
def mb (N : ℕ) : Measure ℂ := am.restrict {z | ‖z‖ ^ 2 ≤ N}
variable {N : ℕ}
lemma meas_disc (r : ℝ) : MeasurableSet {z : ℂ | ‖z‖ ^ 2 ≤ r} := measurableSet_le (by fun_prop) (by fun_prop)
lemma mb_radial : MeasurePreserving (fun z : ℂ => ‖z‖ ^ 2) (mb N) (volume.restrict (Set.Ioc 0 N)) := by
  have := am_radial.restrict_preimage (measurableSet_Iic (a := (N : ℝ)))
  --> this : MeasurePreserving (fun z => ‖z‖ ^ 2) (am.restrict ((fun z => ‖z‖ ^ 2) ⁻¹' Set.Iic ↑N)) ((volume.restrict (Set.Ioi 0)).restrict (Set.Iic ↑N))
  rwa [Measure.restrict_restrict measurableSet_Iic, Set.Iic_inter_Ioi] at this
instance : IsFiniteMeasure (mb N) := by
  have : IsFiniteMeasure ((mb N).map fun z : ℂ => ‖z‖ ^ 2) := by rw [mb_radial.map_eq]; /-> ⊢ IsFiniteMeasure (volume.restrict (Set.Ioc 0 ↑N)) -/ infer_instance
  exact Measure.isFiniteMeasure_of_map (f := fun z : ℂ => ‖z‖ ^ 2) (by fun_prop)
instance : NullSingletonClass (mb N) := by unfold mb; /-> ⊢ NullSingletonClass (am.restrict {z | ‖z‖ ^ 2 ≤ ↑N}) -/ infer_instance
lemma mb_integral (φ : ℝ → ℝ) (m : Measurable φ) : ∫ z, φ (‖z‖ ^ 2) ∂mb N = ∫ y in 0..N, φ y := by
  rw [intervalIntegral.integral_of_le N.cast_nonneg, ← mb_radial.map_eq, integral_map (by fun_prop) m.aestronglyMeasurable]
@[simp] lemma mb_mass : (mb N).real .univ = N := by simpa using mb_integral (N := N) (fun _ => 1) (by fun_prop)

def Cp {T} [TopologicalSpace T] [MeasurableSpace T] (μ : Measure T) : Prop := ∃ K, IsCompact K ∧ ∀ᵐ z ∂μ, z ∈ K
lemma Cp.int {T E} [TopologicalSpace T] [MeasurableSpace T] [T2Space T] [BorelSpace T] [NormedAddCommGroup E]
    {μ : Measure T} [IsFiniteMeasure μ] (h : Cp μ) {f : T → E} (c : Continuous f) : Integrable f μ := by
  obtain ⟨K, k, h⟩ := h
  --> K : Set T;  k : IsCompact K;  h : ∀ᵐ (z : T) ∂μ, z ∈ K
  rw [← Measure.restrict_eq_self_of_ae_mem h]; /-> ⊢ Integrable f (μ.restrict K) -/ exact c.continuousOn.integrableOn_compact k
lemma cp_mb : Cp (mb N) := ⟨_, isCompact_closedBall 0 √N, by
  --> ⊢ ∀ᵐ (z : ℂ) ∂mb N, z ∈ Metric.closedBall 0 √↑N
  filter_upwards [ae_restrict_mem (μ := am) (meas_disc N)] with z hz; /-> z : ℂ;  hz : ‖z‖ ^ 2 ≤ ↑N -/ simpa [Real.le_sqrt] using hz⟩

def zeta (N y : ℝ) : ℝ := if y ≤ N then 0 else y - N - N * (Real.log y - Real.log N)
lemma zeta_nonneg {N : ℝ} (h : 0 < N) (y) : 0 ≤ zeta N y := by
  unfold zeta; split_ifs with hy
  --> hy : y ≤ N  ⊢ 0 ≤ 0
  · rfl
  --> hy : ¬y ≤ N  ⊢ 0 ≤ y - N - N * (Real.log y - Real.log N)
  have y0 : 0 < y := by linarith
  have := mul_le_mul_of_nonneg_left (Real.log_le_sub_one_of_pos (div_pos y0 h)) h.le
  --> this : N * Real.log (y / N) ≤ N * (y / N - 1)
  rw [Real.log_div y0.ne' h.ne', mul_sub N _ 1, mul_div_cancel₀ _ h.ne'] at this; /-> this : N * (Real.log y - Real.log N) ≤ y - N * 1 -/ linarith

lemma newton (z : ℂ) (i : Integrable (fun w => Real.log ‖z - w‖) (mb N)) :
    2 * ∫ w, Real.log ‖z - w‖ ∂mb N = ‖z‖ ^ 2 + N * Real.log N - N - zeta N (‖z‖ ^ 2) := by
  have mp (θ) : MeasurePreserving (rotation (Circle.exp θ)).toMeasurableEquiv (mb N) (mb N) := by
    have := ((rotation (Circle.exp θ)).measurePreserving.smul_measure (NNReal.pi⁻¹ : NNReal)).restrict_preimage (meas_disc N)
    --> this : MeasurePreserving (⇑(rotation (Circle.exp θ))) ((NNReal.pi⁻¹ • volume).restrict (⇑(rotation (Circle.exp θ)) ⁻¹' {z | ‖z‖ ^ 2 ≤ ↑N})) ((NNReal.pi⁻¹ • volume).restrict {z | ‖z‖ ^ 2 ≤ ↑N})
    simp only [Set.preimage_setOf_eq, LinearIsometryEquiv.norm_map] at this; /-> this : MeasurePreserving (⇑(rotation (Circle.exp θ))) ((NNReal.pi⁻¹ • volume).restrict {a | ‖a‖ ^ 2 ≤ ↑N}) … -/ exact this
  have rot (θ : ℝ) (f : ℂ → ℝ) : ∫ w, f (Complex.exp (θ * Complex.I) * w) ∂mb N = ∫ w, f w ∂mb N := (mp θ).integral_comp' f
  have sw := integral_integral_swap (μ := volume.restrict (Set.Ioc 0 (2 * Real.pi))) (ν := mb N)
    (f := fun (θ : ℝ) w => Real.log ‖z - Complex.exp (θ * Complex.I) * w‖)
    ((integrable_prod_iff (Measurable.aestronglyMeasurable (by fun_prop))).2
      ⟨ae_of_all _ fun θ => (mp θ).integrable_comp_of_integrable i, by
        --> ⊢ Integrable (fun x => ∫ (y : ℂ), ‖uncurry (fun θ w => Real.log ‖z - Complex.exp (↑θ * Complex.I) * w‖) (x, y)‖ ∂mb N) (volume.restrict (Set.Ioc 0 (2 * Real.pi)))
        simp only [uncurry, rot _ fun w => ‖Real.log ‖z - w‖‖]; /-> ⊢ Integrable (fun x => ∫ (w : ℂ), ‖Real.log ‖z - w‖‖ ∂mb N) (volume.restrict (Set.Ioc 0 (2 * Real.pi))) -/ exact integrable_const _⟩)
  --> sw : ∫ (x : ℝ) in Set.Ioc 0 (2 * Real.pi), ∫ (y : ℂ), Real.log ‖z - Complex.exp (↑x * Complex.I) * y‖ ∂mb N = ∫ (y : ℂ), ∫ (x : ℝ) in Set.Ioc 0 (2 * Real.pi), Real.log ‖z - Complex.exp (↑x * Complex.I) * y‖ ∂mb N
  have e : ∀ᵐ w ∂mb N, ∫ θ in Set.Ioc 0 (2 * Real.pi), Real.log ‖z - Complex.exp (θ * Complex.I) * w‖ =
      Real.pi * Real.log (max (‖w‖ ^ 2) (‖z‖ ^ 2)) := by
    filter_upwards [(mb N).ae_ne 0] with w hw
    --> w : ℂ;  hw : w ≠ 0
    have w0 : 0 < ‖w‖ := by positivity
    have w1 : (‖w‖ : ℂ) ≠ 0 := by simpa
    have h := circleAverage_log_norm_sub_const_eq_log_radius_add_posLog (a := z * ‖w‖ / w) (c := 0) w0.ne'
    --> h : Real.circleAverage (fun x => Real.log ‖x - z * ↑‖w‖ / w‖) 0 ‖w‖ = Real.log ‖w‖ + (‖w‖⁻¹ * ‖0 - z * ↑‖w‖ / w‖).posLog
    have e (θ : ℝ) : ‖circleMap 0 ‖w‖ θ - z * ‖w‖ / w‖ = ‖z - Complex.exp (θ * Complex.I) * w‖ := by
      rw [show circleMap 0 ‖w‖ θ - z * ‖w‖ / w = -(‖w‖ / w) * (z - Complex.exp (θ * Complex.I) * w) by
        simp [circleMap]; field_simp; /-> ⊢ Complex.exp (↑θ * Complex.I) * w - z = -(z - Complex.exp (↑θ * Complex.I) * w) -/ ring]
      --> ⊢ ‖-(↑‖w‖ / w) * (z - Complex.exp (↑θ * Complex.I) * w)‖ = ‖z - Complex.exp (↑θ * Complex.I) * w‖
      simp [hw]
    simp only [Real.circleAverage_def, e, intervalIntegral.integral_of_le Real.two_pi_pos.le] at h
    --> h : (2 * Real.pi)⁻¹ • ∫ (θ : ℝ) in Set.Ioc 0 (2 * Real.pi), Real.log ‖z - Complex.exp (↑θ * Complex.I) * w‖ ∂volume = …
    rw [inv_smul_eq_iff₀ Real.two_pi_pos.ne', Real.posLog_eq_log_max_one (by positivity), ← Real.log_mul w0.ne' (by positivity),
      mul_max_of_nonneg _ _ w0.le] at h
    --> h : … = (2 * Real.pi) • Real.log (max (‖w‖ * 1) (‖w‖ * (‖w‖⁻¹ * ‖0 - z * ↑‖w‖ / w‖)))
    rw [h]
    --> ⊢ (2 * Real.pi) • Real.log (max (‖w‖ * 1) (‖w‖ * (‖w‖⁻¹ * ‖0 - z * ↑‖w‖ / w‖))) = …
    rcases le_total ‖w‖ ‖z‖ with k | k <;> simp [hw, k, pow_le_pow_left₀ (norm_nonneg _) k 2] <;> ring
  rw [integral_congr_ae e, integral_const_mul, mb_integral (fun u => Real.log (max u (‖z‖ ^ 2))) (by fun_prop)] at sw
  --> sw : … = Real.pi * ∫ (y : ℝ) in 0..↑N, Real.log (max y (‖z‖ ^ 2))
  simp only [rot _ fun w => Real.log ‖z - w‖, setIntegral_const, Real.volume_real_Ioc_of_le Real.two_pi_pos.le, smul_eq_mul] at sw
  --> sw : (2 * Real.pi - 0) * ∫ (w : ℂ), Real.log ‖z - w‖ ∂mb N = …
  have y0 := sq_nonneg ‖z‖
  --> y0 : 0 ≤ ‖z‖ ^ 2
  generalize ‖z‖ ^ 2 = y at *
  --> y : ℝ;  e : ∀ᵐ (w : ℂ) ∂mb N, … = Real.pi * Real.log (max (‖w‖ ^ 2) y)
  --> sw : (2 * Real.pi - 0) * ∫ (w : ℂ), Real.log ‖z - w‖ ∂mb N = Real.pi * ∫ (y_1 : ℝ) in 0..↑N, Real.log (max y_1 y)
  --> y0 : 0 ≤ y  ⊢ 2 * ∫ (w : ℂ), Real.log ‖z - w‖ ∂mb N = y + ↑N * Real.log ↑N - ↑N - zeta (↑N) y
  refine mul_left_cancel₀ Real.pi_ne_zero (Eq.trans (by ring) (sw.trans (congrArg _ ?_)))
  --> ⊢ ∫ (y_1 : ℝ) in 0..↑N, Real.log (max y_1 y) = y + ↑N * Real.log ↑N - ↑N - zeta (↑N) y
  have c {t} (t0 : 0 ≤ t) (ht : t ≤ y) : Set.EqOn (fun u => Real.log (max u y)) (fun _ => Real.log y) (Set.uIcc 0 t) :=
    fun u hu => by rw [Set.uIcc_of_le t0] at hu; /-> t : ℝ;  t0 : 0 ≤ t;  ht : t ≤ y;  u : ℝ;  hu : u ∈ Set.Icc 0 t  ⊢ (fun u => Real.log (max u y)) u = (fun x => Real.log y) u -/ simp [hu.2.trans ht]
  --> c : ∀ {t : ℝ}, 0 ≤ t → t ≤ y → Set.EqOn (fun u => Real.log (max u y)) (fun x => Real.log y) (Set.uIcc 0 t)
  unfold zeta; split_ifs with h
  --> h : y ≤ ↑N  ⊢ ∫ (y_1 : ℝ) in 0..↑N, Real.log (max y_1 y) = y + ↑N * Real.log ↑N - ↑N - 0
  · have d : Set.EqOn (fun u => Real.log (max u y)) Real.log (Set.uIcc y N) :=
      fun u hu => by rw [Set.uIcc_of_le h] at hu; /-> u : ℝ;  hu : u ∈ Set.Icc y ↑N  ⊢ (fun u => Real.log (max u y)) u = Real.log u -/ simp [hu.1]
    rw [← intervalIntegral.integral_add_adjacent_intervals (b := y)
      (intervalIntegrable_const.congr ((c y0 le_rfl).symm.mono Set.uIoc_subset_uIcc))
      (intervalIntegral.intervalIntegrable_log'.congr (d.symm.mono Set.uIoc_subset_uIcc)),
      intervalIntegral.integral_congr (c y0 le_rfl), intervalIntegral.integral_congr d]
    --> ⊢ (∫ (x : ℝ) in 0..y, Real.log y) + ∫ (x : ℝ) in y..↑N, Real.log x = y + ↑N * Real.log ↑N - ↑N - 0
    simp; /-> ⊢ y * Real.log y + (↑N * Real.log ↑N - y * Real.log y - ↑N + y) = y + ↑N * Real.log ↑N - ↑N -/ ring
  --> h : ¬y ≤ ↑N  ⊢ … = y + ↑N * Real.log ↑N - ↑N - (y - ↑N - ↑N * (Real.log y - Real.log ↑N))
  · rw [intervalIntegral.integral_congr (c N.cast_nonneg (by linarith))]; simp; /-> ⊢ ↑N * Real.log y = y + ↑N * Real.log ↑N - ↑N - (y - ↑N - ↑N * (Real.log y - Real.log ↑N)) -/ ring

lemma mb_Ein (z : ℂ) : ∫ w, Ein (‖z - w‖ ^ 2) ∂mb N =
    ‖z‖ ^ 2 + N * (Real.log N - 1 + cE) - zeta N (‖z‖ ^ 2) + ∫ w, E1 (‖z - w‖ ^ 2) ∂mb N := by
  have i1 : Integrable (fun w => Ein (‖z - w‖ ^ 2)) (mb N) := cp_mb.int (by fun_prop)
  have i2 : Integrable _ (mb N) := (am_int E1_int.1 z).1.restrict
  --> i2 : Integrable (fun w => E1 (‖z - w‖ ^ 2)) (mb N)
  have e : (fun w => Real.log ‖z - w‖) = fun w => (Ein (‖z - w‖ ^ 2) - E1 (‖z - w‖ ^ 2) - cE) / 2 := by
    ext; simp [E1]; /-> ⊢ Real.log ‖z - x✝‖ = (Ein (‖z - x✝‖ ^ 2) - (Ein (‖z - x✝‖ ^ 2) - 2 * Real.log ‖z - x✝‖ - cE) - cE) / 2 -/ ring
  have := newton (N := N) z (e ▸ ((i1.sub i2).sub (integrable_const _)).div_const 2)
  --> this : 2 * ∫ (w : ℂ), Real.log ‖z - w‖ ∂mb N = ‖z‖ ^ 2 + ↑N * Real.log ↑N - ↑N - zeta (↑N) (‖z‖ ^ 2)
  rw [e, integral_div, integral_sub (i1.sub' i2) (integrable_const _), integral_sub i1 i2] at this
  --> this : 2 * ((∫ (a : ℂ), Ein (‖z - a‖ ^ 2) ∂mb N - ∫ (a : ℂ), E1 (‖z - a‖ ^ 2) ∂mb N - ∫ (a : ℂ), cE ∂mb N) / 2) = …
  simp at this; /-> this : 2 * ((… - ↑N * cE) / 2) = … -/ linarith

/-- The self energy of the background. -/
def bb (φ : ℝ → ℝ) (N : ℕ) : ℝ := ∫ z, ∫ w, φ (‖z - w‖ ^ 2) ∂mb N ∂mb N

lemma bb_lim {φ : ℝ → ℝ} (m : Measurable φ) (h : IntegrableOn φ (Set.Ioi 0)) :
    (∀ N, Integrable (fun z => ∫ w, φ (‖z - w‖ ^ 2) ∂mb N) (mb N)) ∧
    Tendsto (fun N => bb φ N / N) atTop (𝓝 (∫ y in Set.Ioi 0, φ y)) := by
  obtain ⟨i0, e0⟩ := am_int h 0
  --> i0 : Integrable (fun w => φ (‖0 - w‖ ^ 2)) am
  --> e0 : ∫ (w : ℂ), φ (‖0 - w‖ ^ 2) ∂am = ∫ (y : ℝ) in Set.Ioi 0, φ y
  simp only [zero_sub, norm_neg] at i0 e0
  --> i0 : Integrable (fun w => φ (‖w‖ ^ 2)) am
  --> e0 : ∫ (w : ℂ), φ (‖w‖ ^ 2) ∂am = ∫ (y : ℝ) in Set.Ioi 0, φ y
  let c (N : ℕ) (z w : ℂ) : ℝ := if ‖z - w‖ ^ 2 ≤ N then 1 else 0
  have mc (N) : Measurable fun p : ℂ × ℂ => c N p.1 p.2 :=
    .ite (measurableSet_le (by fun_prop) (by fun_prop)) (by fun_prop) (by fun_prop)
  have bc (N z w) : ‖c N z w‖ ≤ 1 := by simp only [c]; /-> ⊢ ‖if ‖z - w‖ ^ 2 ≤ ↑N then 1 else 0‖ ≤ 1 -/ split_ifs <;> simp
  have e1 (N z) : ∫ w, φ (‖z - w‖ ^ 2) ∂mb N = ∫ w, c N z w * φ (‖w‖ ^ 2) ∂am := by
    rw [mb, ← integral_indicator (meas_disc _), ← integral_sub_left_eq_self _ am z]; /-> ⊢ ∫ (x : ℂ), {z | ‖z‖ ^ 2 ≤ ↑N}.indicator (fun w => φ (‖z - w‖ ^ 2)) (z - x) ∂am = … -/ simp [c, Set.indicator]
  have i1 (N) : Integrable (uncurry fun z w => c N z w * φ (‖w‖ ^ 2)) ((mb N).prod am) :=
    (i0.comp_snd (mb N)).bdd_mul (mc N).aestronglyMeasurable (ae_of_all _ fun _ => bc ..)
  simp only [bb, e1]
  --> ⊢ (∀ (N : ℕ), Integrable (fun z => ∫ (w : ℂ), c N z w * φ (‖w‖ ^ 2) ∂am) (mb N)) ∧ Tendsto (fun N => (∫ (z : ℂ), ∫ (w : ℂ), c N z w * φ (‖w‖ ^ 2) ∂am ∂mb N) / ↑N) atTop (𝓝 (∫ (y : ℝ) in Set.Ioi 0, φ y))
  refine ⟨fun N => (i1 N).integral_prod_left, ?_⟩
  --> ⊢ Tendsto (fun N => (∫ (z : ℂ), ∫ (w : ℂ), c N z w * φ (‖w‖ ^ 2) ∂am ∂mb N) / ↑N) atTop (𝓝 (∫ (y : ℝ) in Set.Ioi 0, φ y))
  simp only [integral_integral_swap (i1 _), ← e0]
  --> ⊢ Tendsto (fun N => (∫ (y : ℂ), ∫ (x : ℂ), c N x y * φ (‖y‖ ^ 2) ∂mb N ∂am) / ↑N) atTop (𝓝 (∫ (w : ℂ), φ (‖w‖ ^ 2) ∂am))
  conv => enter [1, N]; rw [← integral_div]
  --> ⊢ Tendsto (fun N => ∫ (a : ℂ), (∫ (x : ℂ), c N x a * φ (‖a‖ ^ 2) ∂mb N) / ↑N ∂am) atTop (𝓝 (∫ (w : ℂ), φ (‖w‖ ^ 2) ∂am))
  have up (N w) : ‖(∫ z, c N z w ∂mb N) / N‖ ≤ 1 := by
    rw [norm_div]
    --> ⊢ ‖∫ (z : ℂ), c N z w ∂mb N‖ / ‖↑N‖ ≤ 1
    exact div_le_one_of_le₀ (by simpa using norm_integral_le_of_norm_le_const (ae_of_all (mb N) fun z => bc N z w)) (by positivity)
  refine tendsto_integral_of_dominated_convergence _ (fun N => ((i1 N).integral_prod_right.div_const _).1) i0.norm
    (fun N => ae_of_all _ fun w => ?_) (ae_of_all _ fun w => ?_)
  --> N : ℕ;  w : ℂ  ⊢ ‖(∫ (x : ℂ), c N x w * φ (‖w‖ ^ 2) ∂mb N) / ↑N‖ ≤ ‖φ (‖w‖ ^ 2)‖
  · rw [integral_mul_const, mul_div_right_comm, norm_mul]; grw [up]; /-> ⊢ 1 * ‖φ (‖w‖ ^ 2)‖ ≤ ‖φ (‖w‖ ^ 2)‖ -/ simp
  --> w : ℂ  ⊢ Tendsto (fun n => (∫ (x : ℂ), c n x w * φ (‖w‖ ^ 2) ∂mb n) / ↑n) atTop (𝓝 (φ (‖w‖ ^ 2)))
  simp only [integral_mul_const, mul_div_right_comm]
  --> ⊢ Tendsto (fun n => (∫ (a : ℂ), c n a w ∂mb n) / ↑n * φ (‖w‖ ^ 2)) atTop (𝓝 (φ (‖w‖ ^ 2)))
  conv => enter [3]; rw [← one_mul (φ _)]
  --> ⊢ Tendsto (fun n => (∫ (a : ℂ), c n a w ∂mb n) / ↑n * φ (‖w‖ ^ 2)) atTop (𝓝 (1 * φ (‖w‖ ^ 2)))
  have sq := Real.tendsto_sqrt_atTop.comp tendsto_natCast_atTop_atTop
  --> sq : Tendsto ((fun x => √x) ∘ Nat.cast) atTop atTop
  refine .mul_const _ (tendsto_of_tendsto_of_tendsto_of_le_of_le' (g := fun N : ℕ => (1 - ‖w‖ / √N) ^ 2)
    (by simpa using (((tendsto_const_nhds (x := ‖w‖)).div_atTop sq).const_sub 1).pow 2) tendsto_const_nhds ?_
    (.of_forall fun N => (le_abs_self _).trans (up N w)))
  --> ⊢ ∀ᶠ (b : ℕ) in atTop, (1 - ‖w‖ / √↑b) ^ 2 ≤ (∫ (a : ℂ), c b a w ∂mb b) / ↑b
  filter_upwards [sq.eventually_gt_atTop ‖w‖] with N (hN : ‖w‖ < √N)
  --> N : ℕ;  hN : ‖w‖ < √↑N  ⊢ (1 - ‖w‖ / √↑N) ^ 2 ≤ (∫ (a : ℂ), c N a w ∂mb N) / ↑N
  have s0 := (norm_nonneg w).trans_lt hN
  --> s0 : 0 < √↑N
  have s2 := Real.sq_sqrt N.cast_nonneg
  --> s2 : √↑N ^ 2 = ↑N
  have : (mb N).real {z | ‖z‖ ^ 2 ≤ (√N - ‖w‖) ^ 2} = (√N - ‖w‖) ^ 2 := by
    refine (mb_radial.measureReal_preimage (s := Set.Iic _) nullMeasurableSet_Iic).trans ?_
    --> ⊢ (volume.restrict (Set.Ioc 0 ↑N)).real (Set.Iic ((√↑N - ‖w‖) ^ 2)) = (√↑N - ‖w‖) ^ 2
    rw [measureReal_restrict_apply measurableSet_Iic, Set.Iic_inter_Ioc_of_le (by nlinarith [norm_nonneg w])]
    --> ⊢ volume.real (Set.Ioc 0 ((√↑N - ‖w‖) ^ 2)) = (√↑N - ‖w‖) ^ 2
    simp [sq_nonneg]
  rw [le_div_iff₀ (Real.sqrt_pos.1 s0), show (1 - ‖w‖ / √N) ^ 2 * N = (√N - ‖w‖) ^ 2 by field_simp; rw [s2]; /-> ⊢ (√↑N - ‖w‖) ^ 2 * ↑N = ↑N * (√↑N - ‖w‖) ^ 2 -/ ring,
    ← this, ← integral_indicator_one (meas_disc _)]
  --> ⊢ ∫ (x : ℂ), {z | ‖z‖ ^ 2 ≤ (√↑N - ‖w‖) ^ 2}.indicator 1 x ∂mb N ≤ ∫ (a : ℂ), c N a w ∂mb N
  refine integral_mono ((integrable_const _).indicator (meas_disc _))
    (.of_bound ((mc N).comp measurable_prodMk_right).aestronglyMeasurable 1 (ae_of_all _ fun _ => bc ..)) fun z => ?_
  --> z : ℂ  ⊢ {z | ‖z‖ ^ 2 ≤ (√↑N - ‖w‖) ^ 2}.indicator 1 z ≤ c N z w
  simp only [Set.indicator, c, Set.mem_setOf]
  --> ⊢ (if ‖z‖ ^ 2 ≤ (√↑N - ‖w‖) ^ 2 then 1 z else 0) ≤ if ‖z - w‖ ^ 2 ≤ ↑N then 1 else 0
  split_ifs with h1 h2 <;> simp
  --> h1 : ‖z‖ ^ 2 ≤ (√↑N - ‖w‖) ^ 2;  h2 : ¬‖z - w‖ ^ 2 ≤ ↑N  ⊢ 1 ≤ 0
  refine absurd ((Real.le_sqrt (norm_nonneg _) N.cast_nonneg).1 ?_) h2
  --> ⊢ ‖z - w‖ ≤ √↑N
  linarith [le_of_sq_le_sq h1 (by linarith), norm_sub_le z w]

def ft (μ : Measure ℂ) (k : ℂ) : ℂ := ∫ z, ee k z ∂μ

section Two
variable {μ ν : Measure ℂ} [IsFiniteMeasure μ] [IsFiniteMeasure ν] (a : Cp μ) (b : Cp ν)
include a b
lemma Cp.prod : Cp (μ.prod ν) := by
  obtain ⟨K, k, a⟩ := a
  --> K : Set ℂ;  k : IsCompact K;  a : ∀ᵐ (z : ℂ) ∂μ, z ∈ K
  obtain ⟨L, l, b⟩ := b
  --> L : Set ℂ;  l : IsCompact L;  b : ∀ᵐ (z : ℂ) ∂ν, z ∈ L
  exact ⟨_, k.prod l, (Measure.quasiMeasurePreserving_fst.ae a).and (Measure.quasiMeasurePreserving_snd.ae b)⟩

lemma kernel {h : ℂ → ℝ} {φ g : ℂ → ℝ} (c : ℝ) (n : ℕ) (m : Measurable h) (cg : Continuous g)
    (bd : ∀ k z, ‖h k * ((ee k z).re - c)‖ ≤ ‖k‖ ^ n * g z) (e : ∀ z, ∫ k, h k * ((ee k z).re - c) ∂gm = φ z) :
    Integrable (fun k => h k * ((ft μ k * conj (ft ν k)).re - μ.real .univ * ν.real .univ * c)) gm ∧
    ∫ k, h k * ((ft μ k * conj (ft ν k)).re - μ.real .univ * ν.real .univ * c) ∂gm = ∫ z, ∫ w, φ (z - w) ∂ν ∂μ := by
  have i : Integrable (uncurry fun k (p : ℂ × ℂ) => h k * ((ee k (p.1 - p.2)).re - c)) (gm.prod (μ.prod ν)) :=
    ((gm_pow n).mul_prod ((a.prod b).int (f := fun p => g (p.1 - p.2)) (by fun_prop))).mono'
      (Measurable.aestronglyMeasurable (by fun_prop)) (ae_of_all _ fun _ => bd ..)
  have e1 (k) : h k * ((ft μ k * conj (ft ν k)).re - μ.real .univ * ν.real .univ * c) =
      ∫ p, h k * ((ee k (p.1 - p.2)).re - c) ∂μ.prod ν := by
    rw [integral_const_mul, integral_sub ((a.prod b).int (by fun_prop)) (integrable_const _), ft, ft,
      ← integral_conj, ← integral_prod_mul]
    --> ⊢ h k * ((∫ (z : ℂ × ℂ), ee k z.1 * (starRingEnd ℂ) (ee k z.2) ∂μ.prod ν).re - …) = h k * (∫ (a : ℂ × ℂ), (ee k (a.1 - a.2)).re ∂μ.prod ν - ∫ (a : ℂ × ℂ), c ∂μ.prod ν)
    simp only [conj_ee, ee_mul]; congr 2
    --> ⊢ (∫ (z : ℂ × ℂ), ee k (z.1 - z.2) ∂μ.prod ν).re = ∫ (a : ℂ × ℂ), (ee k (a.1 - a.2)).re ∂μ.prod ν
    · exact (integral_re ((a.prod b).int (f := fun p => ee k (p.1 - p.2)) (by fun_prop))).symm
    --> ⊢ μ.real Set.univ * ν.real Set.univ * c = ∫ (a : ℂ × ℂ), c ∂μ.prod ν
    · simp [← Set.univ_prod_univ, measureReal_prod_prod]
  simp only [e1, ← e]
  --> ⊢ Integrable (fun k => ∫ (p : ℂ × ℂ), h k * ((ee k (p.1 - p.2)).re - c) ∂μ.prod ν) gm ∧ ∫ (k : ℂ), ∫ (p : ℂ × ℂ), h k * ((ee k (p.1 - p.2)).re - c) ∂μ.prod ν ∂gm = ∫ (z : ℂ), ∫ (w : ℂ), ∫ (k : ℂ), h k * ((ee k (z - w)).re - c) ∂gm ∂ν ∂μ
  exact ⟨i.integral_prod_left, (integral_integral_swap i).trans (integral_prod _ i.integral_prod_right)⟩

lemma kernel_Ein : Integrable (fun k => (‖k‖ ^ 2)⁻¹ * ((ft μ k * conj (ft ν k)).re - μ.real .univ * ν.real .univ * 1)) gm ∧
    ∫ k, (‖k‖ ^ 2)⁻¹ * ((ft μ k * conj (ft ν k)).re - μ.real .univ * ν.real .univ * 1) ∂gm =
      ∫ z, ∫ w, -Ein (‖z - w‖ ^ 2) ∂ν ∂μ :=
  kernel a b (φ := fun z => -Ein (‖z‖ ^ 2)) (g := fun z => 2 * ‖z‖ ^ 2) 1 0 (by fun_prop) (by fun_prop)
    (fun k z => by rw [← neg_sub, mul_neg, norm_neg, pow_zero, one_mul]; /-> ⊢ ‖(‖k‖ ^ 2)⁻¹ * (1 - (ee k z).re)‖ ≤ 2 * ‖z‖ ^ 2 -/ exact ee_quad k z)
    (fun z => by simp only [← gm_Ein, ← integral_neg, ← mul_neg, neg_sub])

omit b in
lemma kernel_pow (j : ℕ) : Integrable (fun k => (‖k‖ ^ 2) ^ j * ‖ft μ k‖ ^ 2) gm ∧
    ∫ k, (‖k‖ ^ 2) ^ j * ‖ft μ k‖ ^ 2 ∂gm = ∫ z, ∫ w, pe (Lg j 0) (‖z - w‖ ^ 2) ∂μ ∂μ := by
  simpa only [mul_zero, sub_zero, Complex.mul_conj', ← Complex.ofReal_pow, Complex.ofReal_re] using
    kernel a a (h := fun k => (‖k‖ ^ 2) ^ j) (φ := fun z => pe (Lg j 0) (‖z‖ ^ 2)) (g := fun z => 1) 0 (2 * j) (by fun_prop) (by fun_prop)
    (fun k z => by simp [pow_mul]; grw [Complex.abs_re_le_norm]; simp) (fun z => by simp [hankel0, pe])
end Two

def mp (X : Cfg N) : Measure ℂ := ∑ i, .dirac (X i)
instance (X : Cfg N) : IsFiniteMeasure (mp X) := by unfold mp; /-> ⊢ IsFiniteMeasure (∑ i, Measure.dirac (X i)) -/ infer_instance
lemma mp_integral {E} [NormedAddCommGroup E] [NormedSpace ℝ E] [CompleteSpace E] (X : Cfg N) (f : ℂ → E) :
    ∫ z, f z ∂mp X = ∑ i, f (X i) := by
  rw [mp, integral_finsetSum_measure fun i _ => integrable_dirac (by simp)]; /-> ⊢ ∑ i, ∫ (a : ℂ), f a ∂Measure.dirac (X i) = ∑ i, f (X i) -/ simp
@[simp] lemma mp_mass (X : Cfg N) : (mp X).real .univ = N := by simpa using mp_integral X fun _ => (1 : ℝ)
lemma cp_mp (X : Cfg N) : Cp (mp X) := ⟨_, (Set.finite_range X).isCompact, by simp [ae_iff, mp]⟩

lemma bg_mb : BG N (ft (mb N)) := by
  refine ⟨(cont_ee.stronglyMeasurable.integral_prod_right' (ν := mb N)).measurable, ∫ z, 2 * ‖z‖ ∂mb N, fun k => ?_⟩
  --> k : ℂ  ⊢ ‖ft (mb N) k - ↑N‖ ≤ (∫ (z : ℂ), 2 * ‖z‖ ∂mb N) * ‖k‖
  have := norm_integral_le_of_norm_le (f := fun z => ee k z - 1) (cp_mb (N := N).int (f := fun z => 2 * ‖z‖ * ‖k‖) (by fun_prop))
    (ae_of_all _ fun z => by linarith [ee_lip k z])
  --> this : ‖∫ (x : ℂ), ee k x - 1 ∂mb N‖ ≤ ∫ (x : ℂ), 2 * ‖x‖ * ‖k‖ ∂mb N
  rw [integral_sub (cp_mb.int (by fun_prop)) (integrable_const _), integral_mul_const] at this
  --> this : ‖∫ (a : ℂ), ee k a ∂mb N - ∫ (a : ℂ), 1 ∂mb N‖ ≤ (∫ (a : ℂ), 2 * ‖a‖ ∂mb N) * ‖k‖
  simpa [ft] using this

def UU (X : Cfg N) : ℝ := -LL X / 2 + N ^ 2 * (Real.log N / 4 - 3 / 8)
/-- The long-range part of the energy. -/
def Lam (X : Cfg N) : ℝ := ∫ k, (‖k‖ ^ 2)⁻¹ * ‖ft (mp X) k - ft (mb N) k‖ ^ 2 ∂gm

lemma ewald {X : Cfg N} (hX : Injective X) : Integrable (fun k => (‖k‖ ^ 2)⁻¹ * ‖ft (mp X) k - ft (mb N) k‖ ^ 2) gm ∧
    Lam X + pr E1 X + 2 * ∑ i, zeta N (‖X i‖ ^ 2) - (cE + 2) * N + bb E1 N ≤ 4 * UU X := by
  obtain ⟨i1, e1⟩ := kernel_Ein (cp_mp X) (cp_mp X)
  --> i1 : Integrable (fun k => (‖k‖ ^ 2)⁻¹ * ((ft (mp X) k * (starRingEnd ℂ) (ft (mp X) k)).re - (mp X).real Set.univ * (mp X).real Set.univ * 1)) gm
  --> e1 : ∫ (k : ℂ), (‖k‖ ^ 2)⁻¹ * ((ft (mp X) k * (starRingEnd ℂ) (ft (mp X) k)).re - (mp X).real Set.univ * (mp X).real Set.univ * 1) ∂gm = ∫ (z : ℂ), ∫ (w : ℂ), -Ein (‖z - w‖ ^ 2) ∂mp X ∂mp X
  obtain ⟨i2, e2⟩ := kernel_Ein (cp_mp X) (cp_mb (N := N))
  --> i2 : Integrable (fun k => (‖k‖ ^ 2)⁻¹ * ((ft (mp X) k * (starRingEnd ℂ) (ft (mb N) k)).re - (mp X).real Set.univ * (mb N).real Set.univ * 1)) gm
  --> e2 : ∫ (k : ℂ), (‖k‖ ^ 2)⁻¹ * ((ft (mp X) k * (starRingEnd ℂ) (ft (mb N) k)).re - (mp X).real Set.univ * (mb N).real Set.univ * 1) ∂gm = ∫ (z : ℂ), ∫ (w : ℂ), -Ein (‖z - w‖ ^ 2) ∂mb N ∂mp X
  obtain ⟨i3, e3⟩ := kernel_Ein (cp_mb (N := N)) (cp_mb (N := N))
  --> i3 : Integrable (fun k => (‖k‖ ^ 2)⁻¹ * ((ft (mb N) k * (starRingEnd ℂ) (ft (mb N) k)).re - (mb N).real Set.univ * (mb N).real Set.univ * 1)) gm
  --> e3 : ∫ (k : ℂ), (‖k‖ ^ 2)⁻¹ * ((ft (mb N) k * (starRingEnd ℂ) (ft (mb N) k)).re - (mb N).real Set.univ * (mb N).real Set.univ * 1) ∂gm = ∫ (z : ℂ), ∫ (w : ℂ), -Ein (‖z - w‖ ^ 2) ∂mb N ∂mb N
  have e := integral_add (i1.sub' (i2.const_mul 2)) i3
  have i := (i1.sub' (i2.const_mul 2)).fun_add i3
  --> i : Integrable (fun i => (‖i‖ ^ 2)⁻¹ * ((ft (mp X) i * (starRingEnd ℂ) (ft (mp X) i)).re - (mp X).real Set.univ * (mp X).real Set.univ * 1) - 2 * ((‖i‖ ^ 2)⁻¹ * ((ft (mp X) i * (starRingEnd ℂ) (ft (mb N) i)).re - (mp X).real Set.univ * (mb N).real Set.univ * 1)) + (‖i‖ ^ 2)⁻¹ * ((ft (mb N) i * (starRingEnd ℂ) (ft (mb N) i)).re - (mb N).real Set.univ * (mb N).real Set.univ * 1)) gm
  rw [integral_sub i1 (i2.const_mul 2), integral_const_mul, e1, e2, e3] at e
  have sq (x c : ℝ) (a b : ℂ) : x * ((a * conj a).re - c) - 2 * (x * ((a * conj b).re - c)) + x * ((b * conj b).re - c)
      = x * ‖a - b‖ ^ 2 := by simp [Complex.sq_norm, Complex.normSq_apply]; /-> ⊢ x * (a.re * a.re + a.im * a.im - c) - 2 * (x * (a.re * b.re + a.im * b.im - c)) + x * (b.re * b.re + b.im * b.im - c) = x * ((a.re - b.re) * (a.re - b.re) + (a.im - b.im) * (a.im - b.im)) -/ ring
  simp only [mp_mass, mb_mass, sq, integral_neg, mp_integral] at e i
  --> e : ∫ (a : ℂ), (‖a‖ ^ 2)⁻¹ * ‖ft (mp X) a - ft (mb N) a‖ ^ 2 ∂gm = -∑ i, ∑ i_1, Ein (‖X i - X i_1‖ ^ 2) - 2 * -∑ i, ∫ (a : ℂ), Ein (‖X i - a‖ ^ 2) ∂mb N + -∫ (a : ℂ), ∫ (a_1 : ℂ), Ein (‖a - a_1‖ ^ 2) ∂mb N ∂mb N
  --> i : Integrable (fun i => (‖i‖ ^ 2)⁻¹ * ‖ft (mp X) i - ft (mb N) i‖ ^ 2) gm
  refine ⟨i, ?_⟩
  --> ⊢ Lam X + pr E1 X + 2 * ∑ i, zeta (↑N) (‖X i‖ ^ 2) - (cE + 2) * ↑N + bb E1 N ≤ 4 * UU X
  have pp : ∑ i, ∑ j, Ein (‖X i - X j‖ ^ 2) = pr E1 X + 2 * ∑ i, ∑ j, Real.log ‖X i - X j‖ + cE * (N ^ 2 - N) := by
    have : ∑ i, ∑ j, E1 (‖X i - X j‖ ^ 2) = ∑ i, E1 (‖X i - X i‖ ^ 2) + pr E1 X := by
      rw [← sum_product', ← diag_union_offDiag, sum_union (disjoint_diag_offDiag _), sum_diag]; /-> ⊢ ∑ i, E1 (‖X (i, i).1 - X (i, i).2‖ ^ 2) + ∑ x ∈ univ.offDiag, E1 (‖X x.1 - X x.2‖ ^ 2) = ∑ i, E1 (‖X i - X i‖ ^ 2) + pr E1 X -/ rfl
    generalize pr E1 X = t at *
    --> t : ℝ;  this : ∑ i, ∑ j, E1 (‖X i - X j‖ ^ 2) = ∑ i, E1 (‖X i - X i‖ ^ 2) + t
    --> ⊢ ∑ i, ∑ j, Ein (‖X i - X j‖ ^ 2) = t + 2 * ∑ i, ∑ j, Real.log ‖X i - X j‖ + cE * (↑N ^ 2 - ↑N)
    simp [E1, ← mul_sum] at this; /-> this : ∑ x, ∑ x_1, Ein (‖X x - X x_1‖ ^ 2) - 2 * ∑ i, ∑ i_1, Real.log ‖X i - X i_1‖ - ↑N * (↑N * cE) = -(↑N * cE) + t -/ linarith
  have pb (z) : ∫ w, E1 (‖z - w‖ ^ 2) ∂mb N ≤ 1 := by
    rw [← E1_int.2, ← (am_int E1_int.1 z).2]
    --> ⊢ ∫ (w : ℂ), E1 (‖z - w‖ ^ 2) ∂mb N ≤ ∫ (w : ℂ), E1 (‖z - w‖ ^ 2) ∂am
    refine setIntegral_le_integral (am_int E1_int.1 z).1 ?_
    --> ⊢ 0 ≤ᵐ[am] fun w => E1 (‖z - w‖ ^ 2)
    filter_upwards [am.ae_ne z] with w hw using E1_nonneg (by have := sub_ne_zero.2 hw.symm; /-> w : ℂ;  hw : w ≠ z;  this : z - w ≠ 0  ⊢ 0 < ‖z - w‖ ^ 2 -/ positivity)
  have pb := sum_le_sum fun i (_ : i ∈ univ) => pb (X i)
  --> pb : ∑ i, ∫ (w : ℂ), E1 (‖X i - w‖ ^ 2) ∂mb N ≤ ∑ i, 1
  have b2 : ∫ z, ∫ w, Ein (‖z - w‖ ^ 2) ∂mb N ∂mb N = (∫ y in 0..N, (y + N * (Real.log N - 1 + cE))) + bb E1 N := by
    rw [← mb_integral _ (by fun_prop), bb, ← integral_add (cp_mb.int (by fun_prop)) ((bb_lim meas_E1 E1_int.1).1 N)]
    --> ⊢ … = ∫ (a : ℂ), ‖a‖ ^ 2 + ↑N * (Real.log ↑N - 1 + cE) + ∫ (w : ℂ), E1 (‖a - w‖ ^ 2) ∂mb N ∂mb N
    apply integral_congr_ae
    --> ⊢ (fun a => ∫ (w : ℂ), Ein (‖a - w‖ ^ 2) ∂mb N) =ᵐ[mb N] fun a => …
    filter_upwards [ae_restrict_mem (μ := am) (meas_disc N)] with z hz
    --> z : ℂ;  hz : ‖z‖ ^ 2 ≤ ↑N
    --> ⊢ ∫ (w : ℂ), Ein (‖z - w‖ ^ 2) ∂mb N = ‖z‖ ^ 2 + ↑N * (Real.log ↑N - 1 + cE) + ∫ (w : ℂ), E1 (‖z - w‖ ^ 2) ∂mb N
    rw [mb_Ein, zeta, if_pos hz, sub_zero]
  rw [intervalIntegral.integral_add (by simp) (by simp), integral_id, intervalIntegral.integral_const] at b2
  --> b2 : … = (↑N ^ 2 - 0 ^ 2) / 2 + (↑N - 0) • (↑N * (Real.log ↑N - 1 + cE)) + bb E1 N
  rw [Lam, e, b2]
  --> ⊢ -∑ i, ∑ i_1, Ein (‖X i - X i_1‖ ^ 2) - 2 * -∑ i, ∫ (a : ℂ), Ein (‖X i - a‖ ^ 2) ∂mb N + -((↑N ^ 2 - 0 ^ 2) / 2 + (↑N - 0) • (↑N * (Real.log ↑N - 1 + cE)) + bb E1 N) + pr E1 X + 2 * ∑ i, zeta (↑N) (‖X i‖ ^ 2) - (cE + 2) * ↑N + bb E1 N ≤ 4 * UU X
  simp only [sum_neg_distrib, pp]
  --> ⊢ -(pr E1 X + 2 * ∑ i, ∑ j, Real.log ‖X i - X j‖ + cE * (↑N ^ 2 - ↑N)) - … + … + pr E1 X + 2 * ∑ i, zeta (↑N) (‖X i‖ ^ 2) - (cE + 2) * ↑N + bb E1 N ≤ 4 * UU X
  simp only [mb_Ein, sum_add_distrib, sum_sub_distrib, sum_const, card_univ, Fintype.card_fin, nsmul_eq_mul, UU, LL, smul_eq_mul] at pb ⊢
  --> pb : ∑ i, ∫ (w : ℂ), E1 (‖X i - w‖ ^ 2) ∂mb N ≤ ↑N * 1
  --> ⊢ … - 2 * -(∑ x, ‖X x‖ ^ 2 + ↑N * (↑N * (Real.log ↑N - 1 + cE)) - ∑ x, zeta (↑N) (‖X x‖ ^ 2) + ∑ x, ∫ (w : ℂ), E1 (‖X x - w‖ ^ 2) ∂mb N) + -((↑N ^ 2 - 0 ^ 2) / 2 + (↑N - 0) * (↑N * (Real.log ↑N - 1 + cE)) + bb E1 N) + pr E1 X + 2 * ∑ x, zeta (↑N) (‖X x‖ ^ 2) - (cE + 2) * ↑N + bb E1 N ≤ 4 * (-(∑ i, ∑ j, Real.log ‖X i - X j‖ - ∑ x, ‖X x‖ ^ 2) / 2 + ↑N ^ 2 * (Real.log ↑N / 4 - 3 / 8))
  linarith

end OCP
end

/-! # A sum of squares bounds the mean energy -/
noncomputable section
namespace OCP
open MeasureTheory Finset Filter Topology Function
open scoped ComplexConjugate Polynomial
variable {N : ℕ} {α α0 : ℝ}

lemma Lg_integral (j : ℕ) : IntegrableOn (pe (Lg j 0)) (Set.Ioi 0) ∧ ∫ y in Set.Ioi 0, pe (Lg j 0) y = 0 ^ j := by
  have e (m : ℕ) : ∫ y in Set.Ioi 0, Real.exp (-y) * y ^ m = m.factorial := by
    rw [← Real.Gamma_nat_eq_factorial, Real.Gamma_eq_integral (by positivity)]; /-> ⊢ ∫ (y : ℝ) in Set.Ioi 0, Real.exp (-y) * y ^ m = ∫ (x : ℝ) in Set.Ioi 0, Real.exp (-x) * x ^ (↑m + 1 - 1) -/ simp
  have i (m : ℕ) : Integrable (fun y => lc j 0 m * (Real.exp (-y) * y ^ m)) (volume.restrict (Set.Ioi 0)) :=
    (Integrable.of_integral_ne_zero (by rw [e]; positivity)).const_mul _
  rw [show pe (Lg j 0) = fun y => ∑ m ∈ range (j + 1), lc j 0 m * (Real.exp (-y) * y ^ m) by
    ext y; simp only [pe, Lg, Polynomial.eval_finsetSum, Polynomial.eval_monomial, sum_mul]; congr! 1; /-> y : ℝ;  a✝ : x✝ ∈ range (j + 1)  ⊢ lc j 0 x✝ * y ^ x✝ * Real.exp (-y) = lc j 0 x✝ * (Real.exp (-y) * y ^ x✝) -/ ring]
  --> ⊢ IntegrableOn (fun y => ∑ m ∈ range (j + 1), lc j 0 m * (Real.exp (-y) * y ^ m)) (Set.Ioi 0) volume ∧ ∫ (y : ℝ) in Set.Ioi 0, (fun y => ∑ m ∈ range (j + 1), lc j 0 m * (Real.exp (-y) * y ^ m)) y = 0 ^ j
  refine ⟨integrable_finsetSum _ fun m _ => i m, ?_⟩
  --> ⊢ ∫ (y : ℝ) in Set.Ioi 0, (fun y => ∑ m ∈ range (j + 1), lc j 0 m * (Real.exp (-y) * y ^ m)) y = 0 ^ j
  rw [integral_finsetSum _ fun m _ => i m, show (0 : ℝ) ^ j = (-1 + 1) ^ j * j.factorial by cases j <;> simp, add_pow, sum_mul]
  --> ⊢ ∑ i ∈ range (j + 1), ∫ (a : ℝ) in Set.Ioi 0, lc j 0 i * (Real.exp (-a) * a ^ i) = ∑ i ∈ range (j + 1), (-1) ^ i * 1 ^ (j - i) * ↑(j.choose i) * ↑j.factorial
  refine sum_congr rfl fun m _ => ?_
  --> m : ℕ;  x✝ : m ∈ range (j + 1)
  --> ⊢ ∫ (a : ℝ) in Set.Ioi 0, lc j 0 m * (Real.exp (-a) * a ^ m) = (-1) ^ m * 1 ^ (j - m) * ↑(j.choose m) * ↑j.factorial
  simp [integral_const_mul, e, lc, Nat.factorial_ne_zero]

lemma bg_lim (R : ℝ[X]) : (∀ N, Integrable (fun k => R.eval (‖k‖ ^ 2) * ‖ft (mb N) k‖ ^ 2) gm) ∧
    Tendsto (fun N : ℕ => (∫ k, R.eval (‖k‖ ^ 2) * ‖ft (mb N) k‖ ^ 2 ∂gm) / N) atTop (𝓝 (R.eval 0)) := by
  induction R using Polynomial.induction_on' with
  | add p q a b =>
    --> p q : ℝ[X]
    --> a : (∀ (N : ℕ), Integrable (fun k => Polynomial.eval (‖k‖ ^ 2) p * ‖ft (mb N) k‖ ^ 2) gm) ∧ Tendsto (fun N => (∫ (k : ℂ), Polynomial.eval (‖k‖ ^ 2) p * ‖ft (mb N) k‖ ^ 2 ∂gm) / ↑N) atTop (𝓝 (Polynomial.eval 0 p))
    --> b : (∀ (N : ℕ), Integrable (fun k => Polynomial.eval (‖k‖ ^ 2) q * ‖ft (mb N) k‖ ^ 2) gm) ∧ Tendsto (fun N => (∫ (k : ℂ), Polynomial.eval (‖k‖ ^ 2) q * ‖ft (mb N) k‖ ^ 2 ∂gm) / ↑N) atTop (𝓝 (Polynomial.eval 0 q))
    --> ⊢ (∀ (N : ℕ), Integrable (fun k => Polynomial.eval (‖k‖ ^ 2) (p + q) * ‖ft (mb N) k‖ ^ 2) gm) ∧ Tendsto (fun N => (∫ (k : ℂ), Polynomial.eval (‖k‖ ^ 2) (p + q) * ‖ft (mb N) k‖ ^ 2 ∂gm) / ↑N) atTop (𝓝 (Polynomial.eval 0 (p + q)))
    simp only [Polynomial.eval_add, add_mul, integral_add (a.1 _) (b.1 _), add_div]
    --> ⊢ (∀ (N : ℕ), Integrable (fun k => Polynomial.eval (‖k‖ ^ 2) p * ‖ft (mb N) k‖ ^ 2 + Polynomial.eval (‖k‖ ^ 2) q * ‖ft (mb N) k‖ ^ 2) gm) ∧ Tendsto (fun N => (∫ (a : ℂ), Polynomial.eval (‖a‖ ^ 2) p * ‖ft (mb N) a‖ ^ 2 ∂gm) / ↑N + (∫ (a : ℂ), Polynomial.eval (‖a‖ ^ 2) q * ‖ft (mb N) a‖ ^ 2 ∂gm) / ↑N) atTop (𝓝 (Polynomial.eval 0 p + Polynomial.eval 0 q))
    exact ⟨fun N => (a.1 N).add (b.1 N), a.2.add b.2⟩
  | monomial j c =>
    --> j : ℕ;  c : ℝ
    --> ⊢ (∀ (N : ℕ), Integrable (fun k => Polynomial.eval (‖k‖ ^ 2) ((Polynomial.monomial j) c) * ‖ft (mb N) k‖ ^ 2) gm) ∧ Tendsto (fun N => (∫ (k : ℂ), Polynomial.eval (‖k‖ ^ 2) ((Polynomial.monomial j) c) * ‖ft (mb N) k‖ ^ 2 ∂gm) / ↑N) atTop (𝓝 (Polynomial.eval 0 ((Polynomial.monomial j) c)))
    simp only [Polynomial.eval_monomial, mul_assoc, integral_const_mul, (kernel_pow cp_mb j).2, mul_div_assoc, ← (Lg_integral j).2]
    --> ⊢ (∀ (N : ℕ), Integrable (fun k => c * ((‖k‖ ^ 2) ^ j * ‖ft (mb N) k‖ ^ 2)) gm) ∧ Tendsto (fun N => c * ((∫ (z : ℂ), ∫ (w : ℂ), pe (Lg j 0) (‖z - w‖ ^ 2) ∂mb N ∂mb N) / ↑N)) atTop (𝓝 (c * ∫ (y : ℝ) in Set.Ioi 0, pe (Lg j 0) y))
    exact ⟨fun N => (kernel_pow cp_mb j).1.const_mul c, (bb_lim (dec_pe _).1.measurable (Lg_integral j).1).2.const_mul c⟩

lemma background (m : ℕ → ℝ) (D : ℕ) (h : m 0 < 1) : ∃ B : ℕ → ℝ, Tendsto (fun N => B N / N) atTop (𝓝 (-m 1)) ∧
    ∀ N (X : Cfg N), (∀ j, Integrable (fun k => (‖k‖ ^ 2) ^ j / ‖k‖ ^ 2 * ‖ft (mp X) k - ft (mb N) k‖ ^ 2) gm) →
    ∑ j ∈ range (D + 2), m j * ∫ k, (‖k‖ ^ 2) ^ j / ‖k‖ ^ 2 * ‖ft (mp X) k - ft (mb N) k‖ ^ 2 ∂gm ≤
      Lam X + ∑ j ∈ range (D + 1), m (j + 1) * (N * j.factorial + pr (pe (Lg j 0)) X) + B N := by
  let Q : ℝ[X] := ∑ j ∈ range (D + 1), .monomial j (m (j + 1))
  obtain ⟨i3, l⟩ := bg_lim ((1 - m 0)⁻¹ • (.X * Q ^ 2) - Q)
  --> i3 : ∀ (N : ℕ), Integrable (fun k => Polynomial.eval (‖k‖ ^ 2) ((1 - m 0)⁻¹ • (Polynomial.X * Q ^ 2) - Q) * ‖ft (mb N) k‖ ^ 2) gm
  --> l : Tendsto (fun N => (∫ (k : ℂ), Polynomial.eval (‖k‖ ^ 2) ((1 - m 0)⁻¹ • (Polynomial.X * Q ^ 2) - Q) * ‖ft (mb N) k‖ ^ 2 ∂gm) / ↑N) atTop (𝓝 (Polynomial.eval 0 ((1 - m 0)⁻¹ • (Polynomial.X * Q ^ 2) - Q)))
  rw [show Polynomial.eval 0 ((1 - m 0)⁻¹ • (.X * Q ^ 2) - Q) = -m 1 by simp [Q, Polynomial.eval_finsetSum, sum_range_succ']] at l
  --> l : Tendsto … atTop (𝓝 (-m 1))
  refine ⟨_, l, fun N X i0 => ?_⟩
  --> N : ℕ;  X : Cfg N
  --> i0 : ∀ (j : ℕ), Integrable (fun k => (‖k‖ ^ 2) ^ j / ‖k‖ ^ 2 * ‖ft (mp X) k - ft (mb N) k‖ ^ 2) gm
  --> ⊢ … ≤ … + ∫ (k : ℂ), Polynomial.eval (‖k‖ ^ 2) ((1 - m 0)⁻¹ • (Polynomial.X * Q ^ 2) - Q) * ‖ft (mb N) k‖ ^ 2 ∂gm
  have e (j : ℕ) : N * j.factorial + pr (pe (Lg j 0)) X = ∫ k, (‖k‖ ^ 2) ^ j * ‖ft (mp X) k‖ ^ 2 ∂gm := by
    simp only [(kernel_pow (cp_mp X) j).2, mp_integral]
    --> ⊢ ↑N * ↑j.factorial + pr (pe (Lg j 0)) X = ∑ i, ∑ i_1, pe (Lg j 0) (‖X i - X i_1‖ ^ 2)
    rw [← sum_product', ← diag_union_offDiag, sum_union (disjoint_diag_offDiag _), sum_diag]
    --> ⊢ … = ∑ i, pe (Lg j 0) (‖X (i, i).1 - X (i, i).2‖ ^ 2) + ∑ x ∈ univ.offDiag, pe (Lg j 0) (‖X x.1 - X x.2‖ ^ 2)
    simp [pr, pe, ← Polynomial.coeff_zero_eq_eval_zero, Lg_coeff, lc]
  have i1 := i0 0
  --> i1 : Integrable (fun k => (‖k‖ ^ 2) ^ 0 / ‖k‖ ^ 2 * ‖ft (mp X) k - ft (mb N) k‖ ^ 2) gm
  simp only [pow_zero, one_div] at i1
  --> i1 : Integrable (fun k => (‖k‖ ^ 2)⁻¹ * ‖ft (mp X) k - ft (mb N) k‖ ^ 2) gm
  have i2 (j) (_ : j ∈ range (D + 1)) := (kernel_pow (cp_mp X) j).1.const_mul (m (j + 1))
  --> i2 : ∀ j ∈ range (D + 1), Integrable (fun x => m (j + 1) * ((‖x‖ ^ 2) ^ j * ‖ft (mp X) x‖ ^ 2)) gm
  have i4 (j) (_ : j ∈ range (D + 2)) := (i0 j).const_mul (m j)
  --> i4 : ∀ j ∈ range (D + 2), Integrable (fun x => m j * ((‖x‖ ^ 2) ^ j / ‖x‖ ^ 2 * ‖ft (mp X) x - ft (mb N) x‖ ^ 2)) gm
  have i5 := integrable_finsetSum _ i2
  --> i5 : Integrable (fun a => ∑ i ∈ range (D + 1), m (i + 1) * ((‖a‖ ^ 2) ^ i * ‖ft (mp X) a‖ ^ 2)) gm
  simp only [e, ← integral_const_mul, Lam]
  --> ⊢ ∑ x ∈ range (D + 2), ∫ (a : ℂ), m x * ((‖a‖ ^ 2) ^ x / ‖a‖ ^ 2 * ‖ft (mp X) a - ft (mb N) a‖ ^ 2) ∂gm ≤ ∫ (k : ℂ), (‖k‖ ^ 2)⁻¹ * ‖ft (mp X) k - ft (mb N) k‖ ^ 2 ∂gm + ∑ x ∈ range (D + 1), ∫ (a : ℂ), m (x + 1) * ((‖a‖ ^ 2) ^ x * ‖ft (mp X) a‖ ^ 2) ∂gm + …
  rw [← integral_finsetSum _ i2, ← integral_finsetSum _ i4, ← integral_add i1 i5, ← integral_add (i1.fun_add i5) (i3 N)]
  --> ⊢ ∫ (a : ℂ), ∑ i ∈ range (D + 2), m i * ((‖a‖ ^ 2) ^ i / ‖a‖ ^ 2 * ‖ft (mp X) a - ft (mb N) a‖ ^ 2) ∂gm ≤ ∫ (a : ℂ), (‖a‖ ^ 2)⁻¹ * ‖ft (mp X) a - ft (mb N) a‖ ^ 2 + ∑ i ∈ range (D + 1), m (i + 1) * ((‖a‖ ^ 2) ^ i * ‖ft (mp X) a‖ ^ 2) + Polynomial.eval (‖a‖ ^ 2) … * ‖ft (mb N) a‖ ^ 2 ∂gm
  refine integral_mono_ae (integrable_finsetSum _ i4) ((i1.add i5).add (i3 N)) ?_
  --> ⊢ (fun a => …) ≤ᵐ[gm] fun a => …
  filter_upwards [gm.ae_ne 0] with k hk
  --> k : ℂ;  hk : k ≠ 0
  --> ⊢ ∑ i ∈ range (D + 2), m i * ((‖k‖ ^ 2) ^ i / ‖k‖ ^ 2 * ‖ft (mp X) k - ft (mb N) k‖ ^ 2) ≤ (‖k‖ ^ 2)⁻¹ * ‖ft (mp X) k - ft (mb N) k‖ ^ 2 + ∑ i ∈ range (D + 1), m (i + 1) * ((‖k‖ ^ 2) ^ i * ‖ft (mp X) k‖ ^ 2) + Polynomial.eval (‖k‖ ^ 2) … * ‖ft (mb N) k‖ ^ 2
  have x0 : 0 < ‖k‖ ^ 2 := by positivity
  generalize ‖k‖ ^ 2 = x at x0
  --> x : ℝ;  x0 : 0 < x
  --> ⊢ ∑ i ∈ range (D + 2), m i * (x ^ i / x * ‖ft (mp X) k - ft (mb N) k‖ ^ 2) ≤ x⁻¹ * ‖ft (mp X) k - ft (mb N) k‖ ^ 2 + ∑ i ∈ range (D + 1), m (i + 1) * (x ^ i * ‖ft (mp X) k‖ ^ 2) + Polynomial.eval x … * ‖ft (mb N) k‖ ^ 2
  generalize ft (mp X) k = a
  --> a : ℂ
  --> ⊢ ∑ i ∈ range (D + 2), m i * (x ^ i / x * ‖a - ft (mb N) k‖ ^ 2) ≤ x⁻¹ * ‖a - ft (mb N) k‖ ^ 2 + ∑ i ∈ range (D + 1), m (i + 1) * (x ^ i * ‖a‖ ^ 2) + …
  generalize ft (mb N) k = b
  --> b : ℂ  ⊢ ∑ i ∈ range (D + 2), m i * (x ^ i / x * ‖a - b‖ ^ 2) ≤ x⁻¹ * ‖a - b‖ ^ 2 + … + … * ‖b‖ ^ 2
  have q : ∑ j ∈ range (D + 1), m (j + 1) * x ^ j = Q.eval x := by simp [Q, Polynomial.eval_finsetSum]
  rw [sum_range_succ']
  --> ⊢ ∑ k ∈ range (D + 1), m (k + 1) * (x ^ (k + 1) / x * ‖a - b‖ ^ 2) + m 0 * (x ^ 0 / x * ‖a - b‖ ^ 2) ≤ …
  simp only [pow_succ x, mul_div_cancel_right₀ _ x0.ne', ← mul_assoc, ← sum_mul, q]
  --> ⊢ Polynomial.eval x Q * ‖a - b‖ ^ 2 + m 0 * (x ^ 0 / x) * ‖a - b‖ ^ 2 ≤ x⁻¹ * ‖a - b‖ ^ 2 + Polynomial.eval x Q * ‖a‖ ^ 2 + …
  have ε := sub_pos.2 h
  --> ε : 0 < 1 - m 0
  have : 0 ≤ ‖(1 - m 0 : ℝ) * (a - b) + (x * Q.eval x : ℝ) * b‖ ^ 2 / (x * (1 - m 0)) := by positivity
  rw [← sub_nonneg]; refine this.trans (le_of_eq ?_)
  --> ⊢ ‖↑(1 - m 0) * (a - b) + ↑(x * Polynomial.eval x Q) * b‖ ^ 2 / (x * (1 - m 0)) = … - (Polynomial.eval x Q * ‖a - b‖ ^ 2 + m 0 * (x ^ 0 / x) * ‖a - b‖ ^ 2)
  simp [Complex.sq_norm, Complex.normSq_apply]; field_simp; /-> ⊢ ((1 - m 0) * (a.re - b.re) + b.re * x * Polynomial.eval x Q) ^ 2 + ((1 - m 0) * (a.im - b.im) + x * Polynomial.eval x Q * b.im) ^ 2 = (1 - m 0) * ((a.re - b.re) ^ 2 + (a.im - b.im) ^ 2 + x * Polynomial.eval x Q * (a.re ^ 2 + a.im ^ 2)) + x * Polynomial.eval x Q * (x * Polynomial.eval x Q - (1 - m 0)) * (b.re ^ 2 + b.im ^ 2) - (1 - m 0) * ((a.re - b.re) ^ 2 + (a.im - b.im) ^ 2) * (x * Polynomial.eval x Q + m 0) -/ ring

def conv (d : ℕ) (a b : ℕ → ℝ) (j : ℕ) : ℝ := ∑ i ∈ range d, if i ≤ j ∧ j - i < d then a i * b (j - i) else 0
lemma conv_eq (d a b j) : conv d a b j = ∑ i ∈ range d, ∑ k ∈ range d, if i + k = j then a i * b k else 0 := by
  refine sum_congr rfl fun i _ => ?_
  --> i : ℕ;  x✝ : i ∈ range d
  --> ⊢ (if i ≤ j ∧ j - i < d then a i * b (j - i) else 0) = ∑ k ∈ range d, if i + k = j then a i * b k else 0
  split_ifs with h
  --> h : i ≤ j ∧ j - i < d  ⊢ a i * b (j - i) = ∑ k ∈ range d, if i + k = j then a i * b k else 0
  · rw [sum_eq_single (j - i)] <;> grind
  --> h : ¬(i ≤ j ∧ j - i < d)  ⊢ 0 = ∑ k ∈ range d, if i + k = j then a i * b k else 0
  · exact (sum_eq_zero (by grind)).symm
lemma conv_sum {d D} (h : 2 * d ≤ D + 1) (a b F : ℕ → ℝ) :
    ∑ j ∈ range D, conv d a b j * F j = ∑ i ∈ range d, ∑ k ∈ range d, a i * b k * F (i + k) := by
  simp only [conv_eq, sum_mul]
  --> ⊢ ∑ x ∈ range D, ∑ x_1 ∈ range d, ∑ i ∈ range d, (if x_1 + i = x then a x_1 * b i else 0) * F x = …
  rw [sum_comm]; refine sum_congr rfl fun i hi => ?_
  --> i : ℕ;  hi : i ∈ range d
  --> ⊢ ∑ x ∈ range D, ∑ i_1 ∈ range d, (if i + i_1 = x then a i * b i_1 else 0) * F x = …
  rw [sum_comm]; refine sum_congr rfl fun k hk => ?_
  --> k : ℕ;  hk : k ∈ range d
  --> ⊢ ∑ x ∈ range D, (if i + k = x then a i * b k else 0) * F x = a i * b k * F (i + k)
  simp [show i + k < D by grind]

def ta (n t : ℕ) : ℕ := if t ≤ n then t else t - n
def ts (n t : ℕ) : ℕ := if t ≤ n then 0 else 1
def KC (α : ℝ) (n s t j : ℕ) : ℝ :=
  if s + t = 0 then (if j = 0 then 0 else (j - 1).factorial) else kc α (ta n s) (ts n s) (ta n t) (ts n t) j
def KX (α : ℝ) (n s t : ℕ) : ℝ := if ts n s = ts n t then 0 else cross α (ta n s) (ta n t)
def KP (α : ℝ) (n s t j : ℕ) : ℝ[X] :=
  if s + t = 0 then (if j = 0 then 0 else Lg (j - 1) 0) else KX α n s t • Lg j (ta n s + ta n t)

variable (N) in
def JJ (α : ℝ) (n s t j : ℕ) : ℝ :=
  ∫ o, (amp (ft (mb N)) (ta n s) (ts n s) j α o * conj (amp (ft (mb N)) (ta n t) (ts n t) 0 α o)).re * W α o.1 ∂mu N

lemma JJ_psd [Fact (3 ≤ N)] {n d D} (M : Mode n α0) (h : α0 < α) (hd : 2 * d ≤ D + 1) (w : ℕ → ℕ → ℝ) :
    0 ≤ ∑ s ∈ range (2 * n + 1), ∑ t ∈ range (2 * n + 1), ∑ j ∈ range D, conv d (w s) (w t) j * JJ N α n s t j := by
  let f (p : ℕ × ℕ) := amp (N := N) (ft (mb N)) (ta n p.1) (ts n p.1) p.2 α
  let S := range (2 * n + 1) ×ˢ range d
  have : 0 ≤ ∫ o, ∑ q ∈ S ×ˢ S, w q.1.1 q.1.2 * w q.2.1 q.2.2 * ((f q.1 o * conj (f q.2 o)).re * W α o.1) ∂mu N := by
    refine integral_nonneg fun o => (mul_nonneg (Complex.normSq_nonneg (∑ p ∈ S, w p.1 p.2 * f p o)) (W_pos α o.1).le).trans (le_of_eq ?_)
    --> o : Om N  ⊢ Complex.normSq (∑ p ∈ S, ↑(w p.1 p.2) * f p o) * W α o.1 = …
    rw [← Complex.ofReal_re (Complex.normSq _), ← Complex.mul_conj, map_sum, sum_mul_sum, ← sum_product', Complex.re_sum, sum_mul]
    --> ⊢ ∑ i ∈ S ×ˢ S, (↑(w i.1.1 i.1.2) * f i.1 o * (starRingEnd ℂ) (↑(w i.2.1 i.2.2) * f i.2 o)).re * W α o.1 = …
    congr! 1; simp; /-> x✝ : (ℕ × ℕ) × ℕ × ℕ;  a✝ : x✝ ∈ S ×ˢ S  ⊢ (w x✝.1.1 x✝.1.2 * (f x✝.1 o).re * (w x✝.2.1 x✝.2.2 * (f x✝.2 o).re) + w x✝.1.1 x✝.1.2 * (f x✝.1 o).im * (w x✝.2.1 x✝.2.2 * (f x✝.2 o).im)) * W α o.1 = w x✝.1.1 x✝.1.2 * w x✝.2.1 x✝.2.2 * (((f x✝.1 o).re * (f x✝.2 o).re + (f x✝.1 o).im * (f x✝.2 o).im) * W α o.1) -/ ring
  rw [integral_finsetSum _ fun q hq => (((fam_amp bg_mb M (by simp [S] at hq; grind [ta]) _ _).mul
    (fam_amp bg_mb M (by simp [S] at hq; grind [ta]) _ _).star).int h).const_mul _] at this
  --> this : 0 ≤ ∑ i ∈ S ×ˢ S, ∫ (a : Om N), w i.1.1 i.1.2 * w i.2.1 i.2.2 * ((amp (ft (mb N)) (ta n i.1.1) (ts n i.1.1) i.1.2 α a * (starRingEnd ℂ) (amp (ft (mb N)) (ta n i.2.1) (ts n i.2.1) i.2.2 α a)).re * W α a.1) ∂mu N
  refine this.trans (le_of_eq ?_)
  --> ⊢ ∑ i ∈ S ×ˢ S, ∫ (a : Om N), w i.1.1 i.1.2 * w i.2.1 i.2.2 * ((amp (ft (mb N)) (ta n i.1.1) (ts n i.1.1) i.1.2 α a * (starRingEnd ℂ) (amp (ft (mb N)) (ta n i.2.1) (ts n i.2.1) i.2.2 α a)).re * W α a.1) ∂mu N = …
  simp only [S, sum_product, conv_sum hd, integral_const_mul]
  --> ⊢ ∑ x ∈ range (2 * n + 1), ∑ x_1 ∈ range d, ∑ x_2 ∈ range (2 * n + 1), ∑ x_3 ∈ range d, w x x_1 * w x_2 x_3 * ∫ (a : Om N), (amp (ft (mb N)) (ta n x) (ts n x) x_1 α a * (starRingEnd ℂ) (amp (ft (mb N)) (ta n x_2) (ts n x_2) x_3 α a)).re * W α a.1 ∂mu N = ∑ x ∈ range (2 * n + 1), ∑ x_1 ∈ range (2 * n + 1), ∑ i ∈ range d, ∑ k ∈ range d, w x i * w x_1 k * JJ N α n x x_1 (i + k)
  refine sum_congr rfl fun s _ => sum_comm.trans (sum_congr rfl fun t _ => sum_congr rfl fun i _ => sum_congr rfl fun k _ => ?_)
  --> s : ℕ;  x✝³ : s ∈ range (2 * n + 1);  t : ℕ;  x✝² : t ∈ range (2 * n + 1);  i : ℕ;  x✝¹ : i ∈ range d
  --> k : ℕ;  x✝ : k ∈ range d
  --> ⊢ w s i * w t k * ∫ (a : Om N), (amp (ft (mb N)) (ta n s) (ts n s) i α a * (starRingEnd ℂ) (amp (ft (mb N)) (ta n t) (ts n t) k α a)).re * W α a.1 ∂mu N = w s i * w t k * JJ N α n s t (i + k)
  unfold JJ; congr 2; ext o; congr 2
  --> o : Om N
  --> ⊢ amp (ft (mb N)) (ta n s) (ts n s) i α o * (starRingEnd ℂ) (amp (ft (mb N)) (ta n t) (ts n t) k α o) = amp (ft (mb N)) (ta n s) (ts n s) (i + k) α o * (starRingEnd ℂ) (amp (ft (mb N)) (ta n t) (ts n t) 0 α o)
  simp only [f, amp, map_mul, Complex.conj_ofReal]; push_cast; ring

/-- The mean energy per particle is asymptotically at least `u`. -/
def EB (α u : ℝ) : Prop := ∀ᶠ N : ℕ in atTop, N * u * (∫ X : Cfg N, W α X) ≤ ∫ X : Cfg N, UU X * W α X

lemma int_UU [Fact (3 ≤ N)] (h : 0 < α) : Integrable fun X : Cfg N => UU X * W α X := by
  have := ProbabilityTheory.integrable_pow_mul_exp_of_mem_interior_integrableExpSet (X := LL (N := N)) (μ := volume)
    (interior_maximal (fun β hβ => (EI_W hβ).int) isOpen_Ioi h) 1
  --> this : Integrable (fun ω => LL ω ^ 1 * Real.exp (α * LL ω)) volume
  refine ((this.const_mul (-1 / 2)).add ((EI_W h).int.const_mul (N ^ 2 * (Real.log N / 4 - 3 / 8)))).congr (ae_of_all _ fun X => ?_)
  --> X : Cfg N
  --> ⊢ ((fun x => -1 / 2 * (LL x ^ 1 * Real.exp (α * LL x))) + fun x => ↑N ^ 2 * (Real.log ↑N / 4 - 3 / 8) * W α x) X = (fun X => UU X * W α X) X
  simp [UU, W]; /-> ⊢ -1 / 2 * (LL X * Real.exp (α * LL X)) + ↑N ^ 2 * (Real.log ↑N / 4 - 3 / 8) * Real.exp (α * LL X) = (-LL X / 2 + ↑N ^ 2 * (Real.log ↑N / 4 - 3 / 8)) * Real.exp (α * LL X) -/ ring

theorem energy_bound {n d D R : ℕ} (md : Mode n α0) (h : α0 < α) (hα : 0 < α) (hd : 2 * d ≤ D + 3) (w M : ℕ → ℕ → ℕ → ℝ)
    (hM : ∀ s t j, M s t j = ∑ r ∈ range R, conv d (w r s) (w r t) j) (h0 : M 0 0 0 < 1)
    (G : ℝ[X]) (g : ℝ) (hG : ∀ N [Fact (3 ≤ N)], 0 ≤ PE N hα G + N * g * ∫ X : Cfg N, W α X)
    (hP : ∀ y > 0, pe (∑ s ∈ range (2 * n + 1), ∑ t ∈ range (2 * n + 1), ∑ j ∈ range (D + 2), M s t j • KP α n s t j + G) y ≤ E1 y)
    {u : ℝ} (hu : 4 * u < M 0 0 1 - 1 - cE - g - ∑ s ∈ range (2 * n + 1), ∑ t ∈ range (2 * n + 1), ∑ j ∈ range (D + 2), M s t j * KC α n s t j) :
    EB α u := by
  obtain ⟨B, lB, hB⟩ := background (M 0 0) D h0
  --> B : ℕ → ℝ;  lB : Tendsto (fun N => B N / ↑N) atTop (𝓝 (-M 0 0 1))
  --> hB : ∀ (N : ℕ) (X : Cfg N), (∀ (j : ℕ), Integrable (fun k => (‖k‖ ^ 2) ^ j / ‖k‖ ^ 2 * ‖ft (mp X) k - ft (mb N) k‖ ^ 2) gm) → ∑ j ∈ range (D + 2), M 0 0 j * ∫ (k : ℂ), (‖k‖ ^ 2) ^ j / ‖k‖ ^ 2 * ‖ft (mp X) k - ft (mb N) k‖ ^ 2 ∂gm ≤ Lam X + ∑ j ∈ range (D + 1), M 0 0 (j + 1) * (↑N * ↑j.factorial + pr (pe (Lg j 0)) X) + B N
  have lE := (bb_lim meas_E1 E1_int.1).2
  --> lE : Tendsto (fun N => bb E1 N / ↑N) atTop (𝓝 (∫ (y : ℝ) in Set.Ioi 0, E1 y))
  rw [E1_int.2] at lE
  --> lE : Tendsto (fun N => bb E1 N / ↑N) atTop (𝓝 1)
  let c (p : ℕ × ℕ) := ∑ j ∈ range (D + 2), M p.1 p.2 j * KC α n p.1 p.2 j
  let P (p : ℕ × ℕ) := ∑ j ∈ range (D + 2), M p.1 p.2 j • KP α n p.1 p.2 j
  let S := range (2 * n + 1) ×ˢ range (2 * n + 1)
  have S0 : (0, 0) ∈ S := by simp [S]
  rw [← sum_product'] at hu hP
  --> hP : ∀ y > 0, pe (∑ x ∈ range (2 * n + 1) ×ˢ range (2 * n + 1), ∑ j ∈ range (D + 2), M x.1 x.2 j • KP α n x.1 x.2 j + G) y ≤ E1 y
  --> hu : 4 * u < M 0 0 1 - 1 - cE - g - ∑ x ∈ range (2 * n + 1) ×ˢ range (2 * n + 1), ∑ j ∈ range (D + 2), M x.1 x.2 j * KC α n x.1 x.2 j
  change 4 * u < _ - ∑ p ∈ S, c p at hu
  --> hu : 4 * u < M 0 0 1 - 1 - cE - g - ∑ p ∈ S, c p
  change ∀ y > 0, pe (∑ p ∈ S, P p + G) y ≤ _ at hP
  --> hP : ∀ y > 0, pe (∑ p ∈ S, P p + G) y ≤ E1 y
  filter_upwards [eventually_ge_atTop 3, (lE.sub lB).eventually_const_lt (u := 4 * u + 2 + cE + g + ∑ p ∈ S, c p) (by linarith)] with N hN hl
  --> N : ℕ;  hN : 3 ≤ N;  hl : 4 * u + 2 + cE + g + ∑ p ∈ S, c p < bb E1 N / ↑N - B N / ↑N
  --> ⊢ ↑N * u * ∫ (X : Cfg N), W α X ≤ ∫ (X : Cfg N), UU X * W α X
  have : Fact (3 ≤ N) := ⟨hN⟩
  rw [← sub_div, lt_div_iff₀ (by positivity)] at hl
  --> hl : (4 * u + 2 + cE + g + ∑ p ∈ S, c p) * ↑N < bb E1 N - B N
  specialize hG N
  --> hG : 0 ≤ (PE N hα) G + ↑N * g * ∫ (X : Cfg N), W α X
  set Z := ∫ X : Cfg N, W α X
  --> ⊢ ↑N * u * Z ≤ ∫ (X : Cfg N), UU X * W α X
  have Z0 : 0 ≤ Z := integral_nonneg fun X => (W_pos α X).le
  let J (p : ℕ × ℕ) := ∑ j ∈ range (D + 2), M p.1 p.2 j * JJ N α n p.1 p.2 j
  have pos : 0 ≤ ∑ p ∈ S, J p := by
    simp only [J, hM, sum_mul, sum_comm (t := range R)]
    --> ⊢ 0 ≤ ∑ y ∈ range R, ∑ x ∈ S, ∑ x_1 ∈ range (D + 2), conv d (w y x.1) (w y x.2) x_1 * JJ N α n x.1 x.2 x_1
    exact sum_nonneg fun r _ => by rw [sum_product]; /-> r : ℕ;  x✝ : r ∈ range R  ⊢ 0 ≤ ∑ x ∈ range (2 * n + 1), ∑ y ∈ range (2 * n + 1), ∑ x_1 ∈ range (D + 2), conv d (w r (x, y).1) (w r (x, y).2) x_1 * JJ N α n (x, y).1 (x, y).2 x_1 -/ exact JJ_psd md h hd (w r)
  have rest (p) (hp : p ∈ S.erase (0, 0)) : J p = N * Z * c p + PE N hα (P p) := by
    obtain ⟨s, t⟩ := p
    --> s t : ℕ;  hp : (s, t) ∈ S.erase (0, 0)  ⊢ J (s, t) = ↑N * Z * c (s, t) + (PE N hα) (P (s, t))
    simp [S] at hp
    --> hp : (s = 0 → ¬t = 0) ∧ s ≤ 2 * n ∧ t ≤ 2 * n
    simp only [J, c, P, map_sum, mul_sum, ← sum_add_distrib]
    --> ⊢ ∑ x ∈ range (D + 2), M s t x * JJ N α n s t x = ∑ x ∈ range (D + 2), (↑N * Z * (M s t x * KC α n s t x) + (PE N hα) (M s t x • KP α n s t x))
    refine sum_congr rfl fun j _ => ?_
    --> j : ℕ;  x✝ : j ∈ range (D + 2)
    --> ⊢ M s t j * JJ N α n s t j = ↑N * Z * (M s t j * KC α n s t j) + (PE N hα) (M s t j • KP α n s t j)
    rw [JJ, gram md h bg_mb (by grind [ta]) (by grind [ta]) (by grind [ts]) (by grind [ts]) (by grind [ta])]
    --> ⊢ M s t j * ((↑N * ∫ (X : Cfg N), W α X) * kc α (ta n s) (ts n s) (ta n t) (ts n t) (j + 0) + (if ts n s = ts n t then 0 else cross α (ta n s) (ta n t)) * ∫ (X : Cfg N), pr (pe (Lg (j + 0) (ta n s + ta n t))) X * W α X) = …
    simp only [KC, KP, KX, if_neg (show ¬ s + t = 0 by omega), map_smul]
    --> ⊢ … = ↑N * Z * (M s t j * kc α (ta n s) (ts n s) (ta n t) (ts n t) j) + M s t j • (if ts n s = ts n t then 0 else cross α (ta n s) (ta n t)) • (PE N hα) (Lg j (ta n s + ta n t))
    simp only [PE, LinearMap.coe_mk, AddHom.coe_mk, smul_eq_mul, add_zero, Z]; /-> ⊢ M s t j * ((↑N * ∫ (X : Cfg N), W α X) * … + … * ∫ (X : Cfg N), pr (pe (Lg j (ta n s + ta n t))) X * W α X) = (↑N * ∫ (X : Cfg N), W α X) * (M s t j * kc α (ta n s) (ts n s) (ta n t) (ts n t) j) + M s t j * ((if ts n s = ts n t then 0 else cross α (ta n s) (ta n t)) * ∫ (X : Cfg N), pr (pe (Lg j (ta n s + ta n t))) X * W α X) -/ ring
  have first : J (0, 0) + PE N hα (∑ p ∈ S, P p + G - P (0, 0)) ≤
      4 * (∫ X : Cfg N, UU X * W α X) + (N * c (0, 0) + B N + (cE + 2) * N - bb E1 N) * Z := by
    have e (j) (o : Om N) : (amp (ft (mb N)) 0 0 j α o * conj (amp (ft (mb N)) 0 0 0 α o)).re =
        (‖o.2‖ ^ 2) ^ j / ‖o.2‖ ^ 2 * ‖ft (mp o.1) o.2 - ft (mb N) o.2‖ ^ 2 := by
      rw [amp, amp, map_mul, Complex.conj_ofReal, mul_mul_mul_comm, Complex.mul_conj', ft.eq_1 (mp _), mp_integral, Phi0_zero, if_pos rfl,
        ← Complex.ofReal_pow, ← Complex.ofReal_mul, ← Complex.ofReal_mul, Complex.ofReal_re]; /-> ⊢ (‖o.2‖ ^ 2) ^ (j + 0) / ‖o.2‖ * ((‖o.2‖ ^ 2) ^ (0 + 0) / ‖o.2‖) * ‖∑ i, ee o.2 (o.1 i) - ft (mb N) o.2‖ ^ 2 = (‖o.2‖ ^ 2) ^ j / ‖o.2‖ ^ 2 * ‖∑ i, ee o.2 (o.1 i) - ft (mb N) o.2‖ ^ 2 -/ ring
    have i (j) := ((fam_amp (N := N) bg_mb md n.zero_le 0 j).mul (fam_amp bg_mb md n.zero_le 0 0).star).int h
    --> i : ∀ (j : ℕ), Integrable (fun o => (amp (ft (mb N)) 0 0 j α o * (starRingEnd ℂ) (amp (ft (mb N)) 0 0 0 α o)).re * W α o.1) (mu N)
    simp only [J, JJ, ta, ts, n.zero_le, if_true, e] at i ⊢
    --> i : ∀ (j : ℕ), Integrable (fun o => (‖o.2‖ ^ 2) ^ j / ‖o.2‖ ^ 2 * ‖ft (mp o.1) o.2 - ft (mb N) o.2‖ ^ 2 * W α o.1) (mu N)
    --> ⊢ ∑ x ∈ range (D + 2), M 0 0 x * ∫ (o : Om N), (‖o.2‖ ^ 2) ^ x / ‖o.2‖ ^ 2 * ‖ft (mp o.1) o.2 - ft (mb N) o.2‖ ^ 2 * W α o.1 ∂mu N + … ≤ …
    have i1 (j) (_ : j ∈ range (D + 2)) := (i j).integral_prod_left.const_mul (M 0 0 j)
    --> i1 : ∀ j ∈ range (D + 2), Integrable (fun x => M 0 0 j * ∫ (y : ℂ), (‖(x, y).2‖ ^ 2) ^ j / ‖(x, y).2‖ ^ 2 * ‖ft (mp (x, y).1) (x, y).2 - ft (mb N) (x, y).2‖ ^ 2 * W α (x, y).1 ∂gm) volume
    have i2 := integrable_finsetSum _ i1
    --> i2 : Integrable (fun a => ∑ i ∈ range (D + 2), M 0 0 i * ∫ (y : ℂ), (‖(a, y).2‖ ^ 2) ^ i / ‖(a, y).2‖ ^ 2 * ‖ft (mp (a, y).1) (a, y).2 - ft (mb N) (a, y).2‖ ^ 2 * W α (a, y).1 ∂gm) volume
    simp only [integral_prod _ (i _), PE, LinearMap.coe_mk, AddHom.coe_mk, Z, ← integral_const_mul (μ := volume)]
    --> ⊢ (∑ x ∈ range (D + 2), ∫ (a : Cfg N), M 0 0 x * ∫ (y : ℂ), (‖y‖ ^ 2) ^ x / ‖y‖ ^ 2 * ‖ft (mp a) y - ft (mb N) y‖ ^ 2 * W α a ∂gm) + ∫ (X : Cfg N), pr (pe (∑ p ∈ S, P p + G - P (0, 0))) X * W α X ≤ (∫ (a : Cfg N), 4 * (UU a * W α a)) + ∫ (a : Cfg N), … * W α a
    rw [← integral_finsetSum _ i1, ← integral_add i2 (int_pr hα _), ← integral_add ((int_UU hα).const_mul _) ((EI_W hα).int.const_mul _)]
    --> ⊢ ∫ (a : Cfg N), ∑ i ∈ range (D + 2), M 0 0 i * ∫ (y : ℂ), (‖(a, y).2‖ ^ 2) ^ i / ‖(a, y).2‖ ^ 2 * ‖ft (mp (a, y).1) (a, y).2 - ft (mb N) (a, y).2‖ ^ 2 * W α (a, y).1 ∂gm + pr (pe (∑ p ∈ S, P p + G - P (0, 0))) a * W α a ≤ ∫ (a : Cfg N), 4 * (UU a * W α a) + …
    refine integral_mono_ae (i2.add (int_pr hα _)) (((int_UU hα).const_mul _).add ((EI_W hα).int.const_mul _)) ?_
    --> ⊢ (fun a => …) ≤ᵐ[volume] fun a => …
    filter_upwards [ae_inj, ae_all_iff.2 fun j => (i j).prod_right_ae] with X hX hi
    --> X : Cfg N;  hX : Injective X
    --> hi : ∀ (i : ℕ), Integrable (fun y => (‖y‖ ^ 2) ^ i / ‖y‖ ^ 2 * ‖ft (mp X) y - ft (mb N) y‖ ^ 2 * W α X) gm
    --> ⊢ ∑ i ∈ range (D + 2), M 0 0 i * ∫ (y : ℂ), (‖y‖ ^ 2) ^ i / ‖y‖ ^ 2 * ‖ft (mp X) y - ft (mb N) y‖ ^ 2 * W α X ∂gm + pr (pe (∑ p ∈ S, P p + G - P (0, 0))) X * W α X ≤ 4 * (UU X * W α X) + … * W α X
    have b1 := hB N X fun j => by simpa [(W_pos α X).ne'] using (hi j).div_const (W α X)
    --> b1 : ∑ j ∈ range (D + 2), M 0 0 j * ∫ (k : ℂ), (‖k‖ ^ 2) ^ j / ‖k‖ ^ 2 * ‖ft (mp X) k - ft (mb N) k‖ ^ 2 ∂gm ≤ Lam X + ∑ j ∈ range (D + 1), M 0 0 (j + 1) * (↑N * ↑j.factorial + pr (pe (Lg j 0)) X) + B N
    have b2 := (ewald hX).2
    --> b2 : Lam X + pr E1 X + 2 * ∑ i, zeta (↑N) (‖X i‖ ^ 2) - (cE + 2) * ↑N + bb E1 N ≤ 4 * UU X
    have b3 : 0 ≤ ∑ i, zeta N (‖X i‖ ^ 2) := sum_nonneg fun i _ => zeta_nonneg (by positivity) _
    have b4 : pr (pe (∑ p ∈ S, P p + G)) X ≤ pr E1 X := sum_le_sum fun p hp => hP _ (by
      --> p : Fin N × Fin N;  hp : p ∈ univ.offDiag  ⊢ ‖X p.1 - X p.2‖ ^ 2 > 0
      have : X p.1 - X p.2 ≠ 0 := sub_ne_zero.2 (hX.ne (by simpa using hp))
      positivity)
    have b5 (A B : ℝ[X]) : pr (pe (A - B)) X = pr (pe A) X - pr (pe B) X := by simp [pr, pe, sub_mul]
    have b6 : N * c (0, 0) + pr (pe (P (0, 0))) X = ∑ j ∈ range (D + 1), M 0 0 (j + 1) * (N * j.factorial + pr (pe (Lg j 0)) X) := by
      simp only [c, P, sum_range_succ' _ (D + 1), mul_add, sum_add_distrib, KC, KP, pr, pe, mul_sum, sum_comm (t := univ.offDiag)]
      simp [Polynomial.eval_finsetSum, sum_mul, mul_assoc, mul_left_comm]
    simp only [integral_mul_const, ← mul_assoc, ← sum_mul, ← add_mul, b5]
    --> ⊢ (∑ i ∈ range (D + 2), M 0 0 i * ∫ (a : ℂ), (‖a‖ ^ 2) ^ i / ‖a‖ ^ 2 * ‖ft (mp X) a - ft (mb N) a‖ ^ 2 ∂gm + (pr (pe (∑ p ∈ S, P p + G)) X - pr (pe (P (0, 0))) X)) * W α X ≤ (4 * UU X + …) * W α X
    exact mul_le_mul_of_nonneg_right (by linarith) (W_pos α X).le
  have := mul_le_mul_of_nonneg_right hl.le Z0
  --> this : (4 * u + 2 + cE + g + ∑ p ∈ S, c p) * ↑N * Z ≤ (bb E1 N - B N) * Z
  rw [← add_sum_erase _ _ S0] at pos first this
  --> pos : 0 ≤ J (0, 0) + ∑ x ∈ S.erase (0, 0), J x
  --> first : J (0, 0) + (PE N hα) (P (0, 0) + ∑ x ∈ S.erase (0, 0), P x + G - P (0, 0)) ≤ …
  --> this : (4 * u + 2 + cE + g + (c (0, 0) + ∑ x ∈ S.erase (0, 0), c x)) * ↑N * Z ≤ (bb E1 N - B N) * Z
  rw [sum_congr rfl rest, sum_add_distrib, ← mul_sum, ← map_sum] at pos
  --> pos : 0 ≤ J (0, 0) + (↑N * Z * ∑ i ∈ S.erase (0, 0), c i + (PE N hα) (∑ x ∈ S.erase (0, 0), P x))
  simp only [map_add, map_sub] at first
  --> first : J (0, 0) + ((PE N hα) (P (0, 0)) + (PE N hα) (∑ x ∈ S.erase (0, 0), P x) + (PE N hα) G - (PE N hα) (P (0, 0))) ≤ …
  linarith

end OCP
end

/-! # From the mean energy to the free energy -/
noncomputable section
namespace OCP
open MeasureTheory Finset Filter Topology Function
open scoped ComplexConjugate Polynomial
variable {N : ℕ} {α β f g u : ℝ}

def ZZ (α : ℝ) (N : ℕ) : ℝ := (∫ X : Cfg N, Real.exp (-(2 * α) * UU X)) / (Real.pi * N) ^ N
/-- The free energy at the coupling `2 α` is at least `f`. -/
def FB (α f : ℝ) : Prop := ∀ᶠ N : ℕ in atTop, ZZ α N ≤ Real.exp (-(N * f))
lemma FB.mono (h : FB α f) (k : g ≤ f) : FB α g := Eventually.mono h fun N h => h.trans (by gcongr)

lemma exp_UU (α) (X : Cfg N) : Real.exp (-(2 * α) * UU X) = Real.exp (-(2 * α) * (N ^ 2 * (Real.log N / 4 - 3 / 8))) * W α X := by
  rw [W, UU, ← Real.exp_add]; /-> ⊢ Real.exp (-(2 * α) * (-LL X / 2 + ↑N ^ 2 * (Real.log ↑N / 4 - 3 / 8))) = Real.exp (-(2 * α) * … + α * LL X) -/ ring_nf
lemma int_exp [Fact (3 ≤ N)] (h : 0 < α) : Integrable fun X : Cfg N => Real.exp (-(2 * α) * UU X) := by
  simp only [exp_UU]; /-> ⊢ Integrable (fun X => Real.exp (-(2 * α) * (↑N ^ 2 * (Real.log ↑N / 4 - 3 / 8))) * W α X) volume -/ exact (EI_W h).int.const_mul _

lemma FB.step (h : FB α f) (e : EB β u) (hα : 0 < α) (hβ : α ≤ β) : FB β (f + 2 * (β - α) * u) := by
  filter_upwards [h, e, eventually_ge_atTop 3] with N h e hN
  --> N : ℕ;  h : ZZ α N ≤ Real.exp (-(↑N * f))
  --> e : ↑N * u * ∫ (X : Cfg N), W β X ≤ ∫ (X : Cfg N), UU X * W β X;  hN : 3 ≤ N
  --> ⊢ ZZ β N ≤ Real.exp (-(↑N * (f + 2 * (β - α) * u)))
  have : Fact (3 ≤ N) := ⟨hN⟩
  have β0 := hα.trans_le hβ
  --> β0 : 0 < β
  set d := 2 * (β - α)
  --> ⊢ ZZ β N ≤ Real.exp (-(↑N * (f + d * u)))
  have d0 : 0 ≤ d := by simp [d, hβ]
  rw [mul_add, neg_add, Real.exp_add]; grw [← h]
  --> ⊢ ZZ β N ≤ ZZ α N * Real.exp (-(↑N * (d * u)))
  rw [ZZ, ZZ, div_mul_eq_mul_div, ← integral_mul_const]
  --> ⊢ (∫ (X : Cfg N), Real.exp (-(2 * β) * UU X)) / (Real.pi * ↑N) ^ N ≤ (∫ (a : Cfg N), Real.exp (-(2 * α) * UU a) * Real.exp (-(↑N * (d * u)))) / (Real.pi * ↑N) ^ N
  refine div_le_div_of_nonneg_right ?_ (by positivity)
  --> ⊢ ∫ (X : Cfg N), Real.exp (-(2 * β) * UU X) ≤ ∫ (a : Cfg N), …
  have i1 := (EI_W (N := N) β0).int.const_mul (N * u)
  --> i1 : Integrable (fun x => ↑N * u * W β x) volume
  rw [← sub_nonneg, ← integral_const_mul, ← integral_sub (int_UU β0) i1] at e
  --> e : 0 ≤ ∫ (a : Cfg N), UU a * W β a - ↑N * u * W β a
  set K := Real.exp (-(2 * β) * (N ^ 2 * (Real.log N / 4 - 3 / 8)))
  have i2 := ((int_UU β0).sub' i1).const_mul (d * K)
  --> i2 : Integrable (fun x => d * K * (UU x * W β x - ↑N * u * W β x)) volume
  refine (le_add_of_nonneg_right (mul_nonneg (show 0 ≤ d * K by positivity) e)).trans ?_
  --> ⊢ (∫ (X : Cfg N), Real.exp (-(2 * β) * UU X)) + d * K * ∫ (a : Cfg N), UU a * W β a - ↑N * u * W β a ≤ …
  rw [← integral_const_mul, ← integral_add (int_exp β0) i2]
  --> ⊢ ∫ (a : Cfg N), Real.exp (-(2 * β) * UU a) + d * K * (UU a * W β a - ↑N * u * W β a) ≤ …
  refine integral_mono ((int_exp β0).add i2) ((int_exp hα).mul_const _) fun X => ?_
  --> X : Cfg N
  --> ⊢ Real.exp (-(2 * β) * UU X) + d * K * (UU X * W β X - ↑N * u * W β X) ≤ Real.exp (-(2 * α) * UU X) * Real.exp (-(↑N * (d * u)))
  calc _ = (d * (UU X - N * u) + 1) * Real.exp (-(2 * β) * UU X) := by simp only [exp_UU, K]; /-> ⊢ Real.exp (-(2 * β) * (↑N ^ 2 * (Real.log ↑N / 4 - 3 / 8))) * W β X + d * Real.exp (-(2 * β) * (↑N ^ 2 * (Real.log ↑N / 4 - 3 / 8))) * (UU X * W β X - ↑N * u * W β X) = (d * (UU X - ↑N * u) + 1) * (Real.exp (-(2 * β) * (↑N ^ 2 * (Real.log ↑N / 4 - 3 / 8))) * W β X) -/ ring
    _ ≤ Real.exp (d * (UU X - N * u)) * Real.exp (-(2 * β) * UU X) := by gcongr; /-> ⊢ d * (UU X - ↑N * u) + 1 ≤ Real.exp (d * (UU X - ↑N * u)) -/ exact Real.add_one_le_exp _
    _ = _ := by simp only [← Real.exp_add, d]; /-> ⊢ Real.exp (2 * (β - α) * (UU X - ↑N * u) + -(2 * β) * UU X) = Real.exp (-(2 * α) * UU X + -(↑N * (2 * (β - α) * u))) -/ ring_nf

lemma FB.chord (h : FB α f) (k : FB β g) (hα : 0 < α) (hβ : 0 < β) {t : ℝ} (t0 : 0 ≤ t) (t1 : t ≤ 1) :
    FB (t * α + (1 - t) * β) (t * f + (1 - t) * g) := by
  filter_upwards [h, k, eventually_ge_atTop 3] with N h k hN
  --> N : ℕ;  h : ZZ α N ≤ Real.exp (-(↑N * f));  k : ZZ β N ≤ Real.exp (-(↑N * g));  hN : 3 ≤ N
  --> ⊢ ZZ (t * α + (1 - t) * β) N ≤ Real.exp (-(↑N * (t * f + (1 - t) * g)))
  have : Fact (3 ≤ N) := ⟨hN⟩
  have t2 := sub_nonneg.2 t1
  --> t2 : 0 ≤ 1 - t
  set c := -(N * (t * f + (1 - t) * g))
  --> ⊢ ZZ (t * α + (1 - t) * β) N ≤ Real.exp c
  trans t * Real.exp (c + N * f) * ZZ α N + (1 - t) * Real.exp (c + N * g) * ZZ β N
  --> ⊢ ZZ (t * α + (1 - t) * β) N ≤ t * Real.exp (c + ↑N * f) * ZZ α N + (1 - t) * Real.exp (c + ↑N * g) * ZZ β N
  · simp only [ZZ, ← mul_div_assoc, ← add_div, ← integral_const_mul]
    --> ⊢ (∫ (X : Cfg N), Real.exp (-(2 * (t * α + (1 - t) * β)) * UU X)) / (Real.pi * ↑N) ^ N ≤ ((∫ (a : Cfg N), t * Real.exp (c + ↑N * f) * Real.exp (-(2 * α) * UU a)) + ∫ (a : Cfg N), (1 - t) * Real.exp (c + ↑N * g) * Real.exp (-(2 * β) * UU a)) / (Real.pi * ↑N) ^ N
    refine div_le_div_of_nonneg_right ?_ (by positivity)
    --> ⊢ ∫ (X : Cfg N), … ≤ … + …
    rw [← integral_add ((int_exp hα).const_mul _) ((int_exp hβ).const_mul _)]
    --> ⊢ … ≤ ∫ (a : Cfg N), … + …
    refine integral_mono_of_nonneg (ae_of_all _ fun _ => by positivity) (((int_exp hα).const_mul _).add ((int_exp hβ).const_mul _)) (ae_of_all _ fun X => ?_)
    --> X : Cfg N  ⊢ (fun X => …) X ≤ (fun a => …) X
    simp only [mul_assoc _ (Real.exp _), ← Real.exp_add]
    --> ⊢ … ≤ t * Real.exp (c + ↑N * f + -(2 * α) * UU X) + (1 - t) * Real.exp (c + ↑N * g + -(2 * β) * UU X)
    refine le_trans (le_of_eq ?_) (convexOn_exp.2 trivial trivial t0 t2 (by ring))
    --> ⊢ … = Real.exp (t • (c + ↑N * f + -(2 * α) * UU X) + (1 - t) • (c + ↑N * g + -(2 * β) * UU X))
    simp only [c, smul_eq_mul]; /-> ⊢ … = Real.exp (t * (-(↑N * (t * f + (1 - t) * g)) + ↑N * f + -(2 * α) * UU X) + (1 - t) * (-(↑N * (t * f + (1 - t) * g)) + ↑N * g + -(2 * β) * UU X)) -/ ring_nf
  --> ⊢ t * Real.exp (c + ↑N * f) * ZZ α N + (1 - t) * Real.exp (c + ↑N * g) * ZZ β N ≤ Real.exp c
  · grw [h, k]; simp only [mul_assoc _ (Real.exp _), ← Real.exp_add, add_neg_cancel_right]; /-> ⊢ t * Real.exp c + (1 - t) * Real.exp c ≤ Real.exp c -/ linarith

/-! ## Ginibre's solution at the coupling 2 -/

lemma mom_orth (a b : ℕ) : mom a b 0 = if a = b then (a.factorial : ℂ) else 0 := by
  induction b generalizing a with
  --> ⊢ mom a 0 0 = if a = 0 then ↑a.factorial else 0
  | zero => cases a <;> simp [mom_zero, (mom_rec _ _ _).2]
  --> ih : ∀ (a : ℕ), mom a b 0 = if a = b then ↑a.factorial else 0
  --> ⊢ mom a (b + 1) 0 = if a = b + 1 then ↑a.factorial else 0
  | succ b ih => rw [(mom_rec _ _ _).1, ih]; /-> ⊢ (↑a * if a - 1 = b then ↑(a - 1).factorial else 0) + (starRingEnd ℂ) 0 * mom a b 0 = … -/ cases a <;> simp [Nat.factorial_succ]

lemma ginibre (N : ℕ) : ∫ X : Cfg N, W 1 X = Real.pi ^ N * ∏ j ∈ range (N + 1), (j.factorial : ℝ) := by
  let m (a b : ℕ) (k : ℂ) : ℂ := Real.pi * (Real.exp (-‖k‖ ^ 2) / Real.pi) • (k ^ a * conj k ^ b * ee k 0)
  have mi (a b) : Integrable (m a b) := (gm_integrable.1 (mom_int a b 0)).const_mul _
  have me (a b) : ∫ k, m a b k = Real.pi * mom a b 0 := by rw [integral_const_mul, mom, gm_integral]
  have e : ∀ᵐ X : Cfg N, (W 1 X : ℂ) = ∑ p : Equiv.Perm (Fin N) × Equiv.Perm (Fin N),
      (p.1.sign * p.2.sign : ℂ) * ∏ i, m (p.1 i) (p.2 i) (X i) := by
    filter_upwards [ae_inj] with X hX
    --> X : Cfg N;  hX : Injective X
    have e1 : W 1 X = ‖(Matrix.vandermonde X).det‖ ^ 2 * ∏ i, Real.exp (-‖X i‖ ^ 2) := by
      have := sum_sum_Ioi_add_eq_sum_sum_off_diag fun i j : Fin N => Real.log ‖X i - X j‖
      --> this : ∑ i, ∑ j > i, (Real.log ‖X j - X i‖ + Real.log ‖X i - X j‖) = ∑ i, ∑ j ∈ {i}ᶜ, Real.log ‖X j - X i‖
      have e (i) : ∑ j ∈ {i}ᶜ, Real.log ‖X j - X i‖ = ∑ j, Real.log ‖X i - X j‖ := by
        rw [Fintype.sum_eq_add_sum_compl i]; /-> ⊢ ∑ j ∈ {i}ᶜ, Real.log ‖X j - X i‖ = Real.log ‖X i - X i‖ + ∑ i_1 ∈ {i}ᶜ, Real.log ‖X i - X i_1‖ -/ simp [norm_sub_rev (X i)]
      rw [W, one_mul, LL, sub_eq_add_neg, Real.exp_add, ← sum_neg_distrib, Real.exp_sum _ fun i => -_]
      --> ⊢ Real.exp (∑ i, ∑ j, Real.log ‖X i - X j‖) * ∏ x, Real.exp (-‖X x‖ ^ 2) = …
      simp only [e] at this
      --> this : ∑ i, ∑ j > i, (Real.log ‖X j - X i‖ + Real.log ‖X i - X j‖) = ∑ x, ∑ j, Real.log ‖X x - X j‖
      simp only [← this, Matrix.det_vandermonde, norm_prod, ← prod_pow, Real.exp_sum]
      --> ⊢ (∏ x, ∏ x_1 > x, Real.exp (Real.log ‖X x_1 - X x‖ + Real.log ‖X x - X x_1‖)) * ∏ x, Real.exp (-‖X x‖ ^ 2) = (∏ x, ∏ x_1 > x, ‖X x_1 - X x‖ ^ 2) * ∏ x, Real.exp (-‖X x‖ ^ 2)
      congr! 3 with i _ j hj
      --> i : Fin N;  a✝ : i ∈ univ;  j : Fin N;  hj : j ∈ Ioi i
      --> ⊢ Real.exp (Real.log ‖X j - X i‖ + Real.log ‖X i - X j‖) = ‖X j - X i‖ ^ 2
      rw [Real.exp_add, norm_sub_rev (X i), Real.exp_log (by simpa [sub_eq_zero] using hX.ne (mem_Ioi.1 hj).ne'), sq]
    rw [e1, Complex.ofReal_mul, Complex.ofReal_pow, ← Complex.mul_conj', ← Matrix.det_transpose, Matrix.det_apply',
      map_sum, sum_mul_sum, ← Fintype.sum_prod_type', sum_mul]
    --> ⊢ ∑ i, (↑↑(Equiv.Perm.sign i.1) * ∏ i_1, (Matrix.vandermonde X).transpose (i.1 i_1) i_1) * (starRingEnd ℂ) (↑↑(Equiv.Perm.sign i.2) * ∏ i_1, (Matrix.vandermonde X).transpose (i.2 i_1) i_1) * ↑(∏ i, Real.exp (-‖X i‖ ^ 2)) = …
    refine sum_congr rfl fun p _ => ?_
    --> p : Equiv.Perm (Fin N) × Equiv.Perm (Fin N);  x✝ : p ∈ univ
    --> ⊢ (↑↑(Equiv.Perm.sign p.1) * ∏ i, (Matrix.vandermonde X).transpose (p.1 i) i) * (starRingEnd ℂ) (↑↑(Equiv.Perm.sign p.2) * ∏ i, (Matrix.vandermonde X).transpose (p.2 i) i) * ↑(∏ i, Real.exp (-‖X i‖ ^ 2)) = …
    have this (a b : ℕ) (k : ℂ) : m a b k = k ^ a * conj k ^ b * Real.exp (-‖k‖ ^ 2) := by simp [m]; /-> ⊢ ↑Real.pi * (Complex.exp (-↑‖k‖ ^ 2) / ↑Real.pi * (k ^ a * (starRingEnd ℂ) k ^ b)) = k ^ a * (starRingEnd ℂ) k ^ b * Complex.exp (-↑‖k‖ ^ 2) -/ field_simp
    simp [this, prod_mul_distrib]; /-> ⊢ (↑↑(Equiv.Perm.sign p.1) * ∏ i, X i ^ ↑(p.1 i)) * (↑↑(Equiv.Perm.sign p.2) * ∏ x, (starRingEnd ℂ) (X x) ^ ↑(p.2 x)) * ∏ x, Complex.exp (-↑‖X x‖ ^ 2) = … * (((∏ x, X x ^ ↑(p.1 x)) * ∏ x, (starRingEnd ℂ) (X x) ^ ↑(p.2 x)) * ∏ x, Complex.exp (-↑‖X x‖ ^ 2)) -/ ring
  apply Complex.ofReal_injective
  --> ⊢ ↑(∫ (X : Cfg N), W 1 X) = ↑(Real.pi ^ N * ∏ j ∈ range (N + 1), ↑j.factorial)
  rw [← integral_complex_ofReal, integral_congr_ae e, integral_finsetSum _ fun p _ => by
    --> p : Equiv.Perm (Fin N) × Equiv.Perm (Fin N);  x✝ : p ∈ univ
    --> ⊢ Integrable (fun a => ↑↑(Equiv.Perm.sign p.1) * ↑↑(Equiv.Perm.sign p.2) * ∏ i, m (↑(p.1 i)) (↑(p.2 i)) (a i)) volume
    exact (Integrable.fintype_prod fun i => mi _ _).const_mul _]
  --> ⊢ ∑ i, ∫ (a : Cfg N), ↑↑(Equiv.Perm.sign i.1) * ↑↑(Equiv.Perm.sign i.2) * ∏ i_1, m (↑(i.1 i_1)) (↑(i.2 i_1)) (a i_1) = …
  simp only [integral_const_mul (μ := (volume : Measure (Cfg N))), integral_fintype_prod_volume_eq_prod, me, mom_orth, Fintype.sum_prod_type]
  --> ⊢ (∑ x, ∑ x_1, ↑↑(Equiv.Perm.sign x) * ↑↑(Equiv.Perm.sign x_1) * ∏ x_2, ↑Real.pi * if ↑(x x_2) = ↑(x_1 x_2) then ↑(↑(x x_2)).factorial else 0) = …
  trans ∑ _p : Equiv.Perm (Fin N), ∏ i : Fin N, (Real.pi * i.1.factorial : ℂ)
  --> ⊢ … = ∑ _p, ∏ i, ↑Real.pi * ↑(↑i).factorial
  · refine sum_congr rfl fun p _ => ?_
    --> p : Equiv.Perm (Fin N);  x✝ : p ∈ univ
    --> ⊢ (∑ x, ↑↑(Equiv.Perm.sign p) * ↑↑(Equiv.Perm.sign x) * ∏ x_1, ↑Real.pi * if ↑(p x_1) = ↑(x x_1) then ↑(↑(p x_1)).factorial else 0) = ∏ i, ↑Real.pi * ↑(↑i).factorial
    rw [Fintype.sum_eq_single p, ← Equiv.prod_comp p fun i => (Real.pi * i.1.factorial : ℂ)]
    --> ⊢ (↑↑(Equiv.Perm.sign p) * ↑↑(Equiv.Perm.sign p) * ∏ x, ↑Real.pi * if ↑(p x) = ↑(p x) then ↑(↑(p x)).factorial else 0) = ∏ i, ↑Real.pi * ↑(↑(p i)).factorial
    · rcases Int.units_eq_one_or p.sign with h | h <;> simp [h]
    --> ⊢ ∀ (x : Equiv.Perm (Fin N)), x ≠ p → (… * …) = 0
    intro q hq
    --> q : Equiv.Perm (Fin N);  hq : q ≠ p
    --> ⊢ (↑↑(Equiv.Perm.sign p) * ↑↑(Equiv.Perm.sign q) * ∏ x, ↑Real.pi * if ↑(p x) = ↑(q x) then ↑(↑(p x)).factorial else 0) = 0
    obtain ⟨i, hi⟩ := DFunLike.ne_iff.1 hq.symm
    --> i : Fin N;  hi : p i ≠ q i
    rw [prod_eq_zero (mem_univ i) (by simp [Fin.val_inj, hi]), mul_zero]
  --> ⊢ ∑ _p, ∏ i, ↑Real.pi * ↑(↑i).factorial = ↑(Real.pi ^ N * ∏ j ∈ range (N + 1), ↑j.factorial)
  · rw [prod_range_succ, prod_range]; simp [prod_mul_distrib, Fintype.card_perm]; /-> ⊢ ↑N.factorial * (↑Real.pi ^ N * ∏ x, ↑(↑x).factorial) = ↑Real.pi ^ N * ((∏ x, ↑(↑x).factorial) * ↑N.factorial) -/ ring

lemma FB_one (h : f < 1 - Real.log (2 * Real.pi) / 2) : FB 1 f := by
  let a (N : ℕ) := ∑ j ∈ range (N + 1), Real.log j.factorial - 2 * (N ^ 2 * (Real.log N / 4 - 3 / 8)) - N * Real.log N
  have inv := tendsto_inv_atTop_nhds_zero_nat (𝕜 := ℝ)
  --> inv : Tendsto (fun n => (↑n)⁻¹) atTop (𝓝 0)
  have l1 : Tendsto (fun n : ℕ => n ^ 2 * (Real.log (1 + (n : ℝ)⁻¹) - (n : ℝ)⁻¹ + (n : ℝ)⁻¹ ^ 2 / 2)) atTop (𝓝 0) := by
    refine squeeze_zero_norm' (a := fun n : ℕ => (n : ℝ)⁻¹ / (1 - (n : ℝ)⁻¹)) ?_ (by simpa [Pi.div_def] using inv.div (inv.const_sub 1) (by simp))
    --> ⊢ ∀ᶠ (n : ℕ) in atTop, ‖↑n ^ 2 * (Real.log (1 + (↑n)⁻¹) - (↑n)⁻¹ + (↑n)⁻¹ ^ 2 / 2)‖ ≤ (↑n)⁻¹ / (1 - (↑n)⁻¹)
    filter_upwards [eventually_gt_atTop 0, inv.eventually_lt_const one_pos] with n hn h1
    --> n : ℕ;  hn : 0 < n;  h1 : (↑n)⁻¹ < 1
    have := Real.abs_log_sub_add_sum_range_le (x := -(n : ℝ)⁻¹) (by simpa using h1) 2
    --> this : |∑ i ∈ range 2, (-(↑n)⁻¹) ^ (i + 1) / (↑i + 1) + Real.log (1 - -(↑n)⁻¹)| ≤ |(-(↑n)⁻¹)| ^ (2 + 1) / (1 - |(-(↑n)⁻¹)|)
    rw [norm_mul, Real.norm_of_nonneg (sq_nonneg _), Real.norm_eq_abs]
    --> ⊢ ↑n ^ 2 * |Real.log (1 + (↑n)⁻¹) - (↑n)⁻¹ + (↑n)⁻¹ ^ 2 / 2| ≤ (↑n)⁻¹ / (1 - (↑n)⁻¹)
    refine (mul_le_mul_of_nonneg_left (le_trans (le_of_eq ?_) this) (sq_nonneg _)).trans (le_of_eq ?_)
    --> ⊢ … = |∑ i ∈ range 2, (-(↑n)⁻¹) ^ (i + 1) / (↑i + 1) + Real.log (1 - -(↑n)⁻¹)|
    · congr 1; simp [sum_range_succ]; /-> ⊢ Real.log (1 + (↑n)⁻¹) - (↑n)⁻¹ + (↑n ^ 2)⁻¹ / 2 = -(↑n)⁻¹ + (↑n ^ 2)⁻¹ / (1 + 1) + Real.log (1 + (↑n)⁻¹) -/ ring
    --> ⊢ ↑n ^ 2 * (|(-(↑n)⁻¹)| ^ (2 + 1) / (1 - |(-(↑n)⁻¹)|)) = (↑n)⁻¹ / (1 - (↑n)⁻¹)
    · rw [← mul_div_assoc]; congr 1 <;> simp; /-> ⊢ ↑n ^ 2 * (↑n ^ 3)⁻¹ = (↑n)⁻¹ -/ field_simp
  have l2 := (Stirling.tendsto_stirlingSeq_sqrt_pi.log (by positivity)).add_const (Real.log 2 / 2)
  --> l2 : Tendsto (fun x => Real.log (Stirling.stirlingSeq x) + Real.log 2 / 2) atTop (𝓝 (Real.log √Real.pi + Real.log 2 / 2))
  have l3 := (l2.sub ((((inv.const_add 1).pow 2).div_const 2 |>.add inv).mul (l1.sub_const (1 / 2)))).sub ((inv.div_const 2).add_const (5 / 4))
  --> l3 : Tendsto (fun x => Real.log (Stirling.stirlingSeq x) + Real.log 2 / 2 - ((1 + (↑x)⁻¹) ^ 2 / 2 + (↑x)⁻¹) * (↑x ^ 2 * (Real.log (1 + (↑x)⁻¹) - (↑x)⁻¹ + (↑x)⁻¹ ^ 2 / 2) - 1 / 2) - ((↑x)⁻¹ / 2 + 5 / 4)) atTop (𝓝 (Real.log √Real.pi + Real.log 2 / 2 - ((1 + 0) ^ 2 / 2 + 0) * (0 - 1 / 2) - (0 / 2 + 5 / 4)))
  have l4 := (l3.congr' (f₂ := fun n => a (n + 1) - a n) (by
    --> ⊢ (fun x => Real.log (Stirling.stirlingSeq x) + Real.log 2 / 2 - ((1 + (↑x)⁻¹) ^ 2 / 2 + (↑x)⁻¹) * (↑x ^ 2 * (Real.log (1 + (↑x)⁻¹) - (↑x)⁻¹ + (↑x)⁻¹ ^ 2 / 2) - 1 / 2) - ((↑x)⁻¹ / 2 + 5 / 4)) =ᶠ[atTop] fun n => a (n + 1) - a n
    filter_upwards [eventually_gt_atTop 0] with n hn
    --> n : ℕ;  hn : 0 < n
    --> ⊢ Real.log (Stirling.stirlingSeq n) + Real.log 2 / 2 - ((1 + (↑n)⁻¹) ^ 2 / 2 + (↑n)⁻¹) * (↑n ^ 2 * (Real.log (1 + (↑n)⁻¹) - (↑n)⁻¹ + (↑n)⁻¹ ^ 2 / 2) - 1 / 2) - ((↑n)⁻¹ / 2 + 5 / 4) = a (n + 1) - a n
    have : Real.log (n + 1) = Real.log n + Real.log (1 + (n : ℝ)⁻¹) := by
      rw [← Real.log_mul (by positivity) (by positivity)]; congr 1; /-> ⊢ ↑n + 1 = ↑n * (1 + (↑n)⁻¹) -/ field_simp
    simp only [a]
    --> ⊢ … = ∑ j ∈ range (n + 1 + 1), Real.log ↑j.factorial - 2 * (↑(n + 1) ^ 2 * (Real.log ↑(n + 1) / 4 - 3 / 8)) - ↑(n + 1) * Real.log ↑(n + 1) - (∑ j ∈ range (n + 1), Real.log ↑j.factorial - 2 * (↑n ^ 2 * (Real.log ↑n / 4 - 3 / 8)) - ↑n * Real.log ↑n)
    rw [sum_range_succ _ (n + 1), Stirling.log_stirlingSeq_formula, Nat.factorial_succ]; push_cast
    --> ⊢ Real.log ↑n.factorial - 1 / 2 * Real.log (2 * ↑n) - ↑n * Real.log (↑n / Real.exp 1) + Real.log 2 / 2 - … - ((↑n)⁻¹ / 2 + 5 / 4) = ∑ x ∈ range (n + 1), Real.log ↑x.factorial + Real.log ((↑n + 1) * ↑n.factorial) - 2 * ((↑n + 1) ^ 2 * (Real.log (↑n + 1) / 4 - 3 / 8)) - (↑n + 1) * Real.log (↑n + 1) - (∑ x ∈ range (n + 1), Real.log ↑x.factorial - … - ↑n * Real.log ↑n)
    rw [Real.log_mul (by positivity) (by positivity), Real.log_mul (by positivity) (by positivity), Real.log_div (by positivity) (by positivity), this, Real.log_exp]
    --> ⊢ Real.log ↑n.factorial - 1 / 2 * (Real.log 2 + Real.log ↑n) - ↑n * (Real.log ↑n - 1) + Real.log 2 / 2 - … - ((↑n)⁻¹ / 2 + 5 / 4) = … + (Real.log ↑n + Real.log (1 + (↑n)⁻¹) + Real.log ↑n.factorial) - 2 * ((↑n + 1) ^ 2 * ((Real.log ↑n + Real.log (1 + (↑n)⁻¹)) / 4 - 3 / 8)) - (↑n + 1) * (Real.log ↑n + Real.log (1 + (↑n)⁻¹)) - …
    generalize Real.log (1 + (n : ℝ)⁻¹) = t
    --> t : ℝ
    --> ⊢ … - ((1 + (↑n)⁻¹) ^ 2 / 2 + (↑n)⁻¹) * (↑n ^ 2 * (t - (↑n)⁻¹ + (↑n)⁻¹ ^ 2 / 2) - 1 / 2) - ((↑n)⁻¹ / 2 + 5 / 4) = … + (Real.log ↑n + t + Real.log ↑n.factorial) - 2 * ((↑n + 1) ^ 2 * ((Real.log ↑n + t) / 4 - 3 / 8)) - (↑n + 1) * (Real.log ↑n + t) - …
    field_simp; ring)).cesaro
  --> l4 : Tendsto (fun n => (↑n)⁻¹ * ∑ i ∈ range n, (a (i + 1) - a i)) atTop (𝓝 (Real.log √Real.pi + Real.log 2 / 2 - ((1 + 0) ^ 2 / 2 + 0) * (0 - 1 / 2) - (0 / 2 + 5 / 4)))
  rw [Real.log_mul two_ne_zero Real.pi_ne_zero] at h
  --> h : f < 1 - (Real.log 2 + Real.log Real.pi) / 2
  filter_upwards [eventually_gt_atTop 0, l4.eventually_lt_const (u := -f) (by rw [Real.log_sqrt Real.pi_pos.le]; linarith)] with N hN h
  --> N : ℕ;  hN : 0 < N;  h : (↑N)⁻¹ * ∑ i ∈ range N, (a (i + 1) - a i) < -f
  --> ⊢ ZZ 1 N ≤ Real.exp (-(↑N * f))
  rw [sum_range_sub, inv_mul_lt_iff₀ (by positivity), show a 0 = 0 by simp [a]] at h
  --> h : a N - 0 < ↑N * -f
  refine le_trans (le_of_eq ?_) (Real.exp_le_exp.2 (show a N ≤ _ by linarith))
  --> ⊢ ZZ 1 N = Real.exp (a N)
  simp only [ZZ, exp_UU, integral_const_mul, ginibre, a, Real.exp_sub, Real.exp_sum, Real.exp_nat_mul,
    Real.exp_log (Nat.cast_pos.2 hN), Real.exp_log (Nat.cast_pos.2 (Nat.factorial_pos _))]
  --> ⊢ Real.exp (-(2 * 1) * (↑N ^ 2 * (Real.log ↑N / 4 - 3 / 8))) * (Real.pi ^ N * ∏ j ∈ range (N + 1), ↑j.factorial) / (Real.pi * ↑N) ^ N = (∏ x ∈ range (N + 1), ↑x.factorial) / Real.exp (2 * (↑N ^ 2 * (Real.log ↑N / 4 - 3 / 8))) / ↑N ^ N
  rw [mul_one, neg_mul, Real.exp_neg, mul_pow]; /-> ⊢ (Real.exp …)⁻¹ * (Real.pi ^ N * ∏ j ∈ range (N + 1), ↑j.factorial) / (Real.pi ^ N * ↑N ^ N) = (∏ x ∈ range (N + 1), ↑x.factorial) / Real.exp (2 * (↑N ^ 2 * (Real.log ↑N / 4 - 3 / 8))) / ↑N ^ N -/ field_simp

/-! ## Onsager's bound, for weak coupling -/

lemma FB_small (hα : 0 < α) (h : f < -(α * (cE + 2) / 2)) : FB α f := by
  let F (N : ℕ) (y : ℝ) := Real.exp (-(α * zeta N y))
  obtain ⟨t, t1, ht⟩ := exists_between (Real.one_lt_exp_iff.2 (sub_pos.2 h))
  --> t : ℝ;  t1 : 1 < t;  ht : t < Real.exp (-(α * (cE + 2) / 2) - f)
  have t0 : 0 < t := by linarith
  obtain ⟨c, hc⟩ : ∃ c, c = α * (1 - t⁻¹) := ⟨_, rfl⟩
  have c0 : 0 < c := hc ▸ mul_pos hα (sub_pos.2 (inv_lt_one_of_one_lt₀ t1))
  filter_upwards [eventually_gt_atTop 0, (tendsto_const_div_atTop_nhds_zero_nat (1 / c)).eventually_lt_const (sub_pos.2 ht),
    (bb_lim meas_E1 E1_int.1).2.eventually_const_lt (u := 0) (by simp [E1_int.2])] with N hN h1 h2
  --> N : ℕ;  hN : 0 < N;  h1 : 1 / c / ↑N < Real.exp (-(α * (cE + 2) / 2) - f) - t;  h2 : 0 < bb E1 N / ↑N
  --> ⊢ ZZ α N ≤ Real.exp (-(↑N * f))
  have N0 : (0 : ℝ) < N := by positivity
  have m : Measurable (F N) := by
    have : Measurable (zeta N) := .ite measurableSet_Iic (by fun_prop) (by fun_prop)
    fun_prop
  have b1 (y) : ‖F N y‖ ≤ 1 := by simpa [F] using mul_nonneg hα.le (zeta_nonneg N0 y)
  have b2 : ∀ᵐ y ∂volume.restrict (Set.Ioi (N * t)), ‖F N y‖ ≤ Real.exp (-c * y) / Real.exp (-c * (N * t)) := by
    filter_upwards [ae_restrict_mem measurableSet_Ioi] with y (hy : _ < y)
    --> y : ℝ;  hy : ↑N * t < y
    have y1 : N < y := by nlinarith
    have y0 := N0.trans y1
    --> y0 : 0 < y
    have e1 := Real.log_le_sub_one_of_pos (x := y / N / t) (by positivity)
    --> e1 : Real.log (y / ↑N / t) ≤ y / ↑N / t - 1
    rw [Real.log_div (by positivity) t0.ne', Real.log_div y0.ne' N0.ne'] at e1
    --> e1 : Real.log y - Real.log ↑N - Real.log t ≤ y / ↑N / t - 1
    have e2 : Real.log y - Real.log N ≤ y / N / t + t - 2 := by linarith [Real.log_le_sub_one_of_pos t0]
    simp only [F, ← Real.exp_sub, Real.norm_eq_abs, Real.abs_exp, Real.exp_le_exp, zeta, if_neg y1.not_ge]
    --> ⊢ -(α * (y - ↑N - ↑N * (Real.log y - Real.log ↑N))) ≤ -c * y - -c * (↑N * t)
    grw [e2]; apply le_of_eq; rw [hc]; field_simp; /-> ⊢ -((y - ↑N) * t - (y + ↑N * t ^ 2 - ↑N * t * 2)) = (t - 1) * (-y - -(↑N * t)) -/ ring
  have i0 := (exp_neg_integrableOn_Ioi (N * t) c0).div_const (Real.exp (-c * (N * t)))
  --> i0 : Integrable (fun x => Real.exp (-c * x) / Real.exp (-c * (↑N * t))) (volume.restrict (Set.Ioi (↑N * t)))
  have i1 : IntegrableOn (F N) (Set.Ioc 0 (N * t)) := Integrable.of_bound m.aestronglyMeasurable 1 (ae_of_all _ b1)
  have i2 : IntegrableOn (F N) (Set.Ioi (N * t)) := i0.mono' m.aestronglyMeasurable b2
  have i3 := i1.union i2
  --> i3 : IntegrableOn (F N) (Set.Ioc 0 (↑N * t) ∪ Set.Ioi (↑N * t)) volume
  rw [Set.Ioc_union_Ioi_eq_Ioi (by positivity)] at i3
  --> i3 : IntegrableOn (F N) (Set.Ioi 0) volume
  obtain ⟨i4, e⟩ := am_int i3 0
  --> i4 : Integrable (fun w => F N (‖0 - w‖ ^ 2)) am
  --> e : ∫ (w : ℂ), F N (‖0 - w‖ ^ 2) ∂am = ∫ (y : ℝ) in Set.Ioi 0, F N y
  simp only [zero_sub, norm_neg] at i4 e
  --> i4 : Integrable (fun w => F N (‖w‖ ^ 2)) am
  --> e : ∫ (w : ℂ), F N (‖w‖ ^ 2) ∂am = ∫ (y : ℝ) in Set.Ioi 0, F N y
  have i5 : Integrable fun z : ℂ => F N (‖z‖ ^ 2) := by
    simpa [am, NNReal.pi_ne_zero] using i4.smul_measure_nnreal (c := NNReal.pi)
  have b3 : (∫ z : ℂ, F N (‖z‖ ^ 2)) / (Real.pi * N) ≤ t + 1 / c / N := by
    have e1 := (le_abs_self _).trans (norm_integral_le_of_norm_le i0 b2)
    --> e1 : ∫ (x : ℝ) in Set.Ioi (↑N * t), F N x ≤ ∫ (x : ℝ) in Set.Ioi (↑N * t), Real.exp (-c * x) / Real.exp (-c * (↑N * t))
    have e2 := (le_abs_self _).trans (intervalIntegral.norm_integral_le_of_norm_le_const (a := 0) (b := N * t) fun y _ => b1 y)
    --> e2 : ∫ (x : ℝ) in 0..↑N * t, F N x ≤ 1 * |↑N * t - 0|
    rw [am, integral_smul_nnreal_measure, ← intervalIntegral.integral_interval_add_Ioi i3 i2, inv_smul_eq_iff₀ NNReal.pi_ne_zero] at e
    --> e : ∫ (x : ℂ), F N (‖x‖ ^ 2) ∂volume = NNReal.pi • ((∫ (x : ℝ) in 0..↑N * t, F N x) + ∫ (x : ℝ) in Set.Ioi (↑N * t), F N x ∂volume)
    rw [e, NNReal.smul_def, NNReal.coe_real_pi, smul_eq_mul]; grw [e1, e2]
    --> ⊢ Real.pi * (1 * |↑N * t - 0| + ∫ (x : ℝ) in Set.Ioi (↑N * t), Real.exp (-c * x) / Real.exp (-c * (↑N * t))) / (Real.pi * ↑N) ≤ t + 1 / c / ↑N
    rw [integral_div, integral_exp_mul_Ioi (by linarith), sub_zero, abs_of_pos (by positivity)]
    --> ⊢ Real.pi * (1 * (↑N * t) + -Real.exp (-c * (↑N * t)) / -c / Real.exp (-c * (↑N * t))) / (Real.pi * ↑N) ≤ t + 1 / c / ↑N
    apply le_of_eq; /-> ⊢ … = t + 1 / c / ↑N -/ field_simp
  have b4 : ∫ X : Cfg N, Real.exp (-(2 * α) * UU X) ≤ ∫ X : Cfg N, ∏ i, Real.exp (α * (cE + 2) / 2) * F N (‖X i‖ ^ 2) := by
    refine integral_mono_of_nonneg (ae_of_all _ fun _ => by positivity) (Integrable.fintype_prod fun _ => i5.const_mul _) ?_
    --> ⊢ (fun X => Real.exp (-(2 * α) * UU X)) ≤ᵐ[volume] fun X => ∏ i, Real.exp (α * (cE + 2) / 2) * F N (‖X i‖ ^ 2)
    filter_upwards [ae_inj] with X hX
    --> X : Cfg N;  hX : Injective X
    --> ⊢ Real.exp (-(2 * α) * UU X) ≤ ∏ i, Real.exp (α * (cE + 2) / 2) * F N (‖X i‖ ^ 2)
    have e1 : 0 ≤ Lam X := integral_nonneg fun _ => by positivity
    have e2 : 0 ≤ pr E1 X := sum_nonneg fun p hp => E1_nonneg (by
      --> p : Fin N × Fin N;  hp : p ∈ univ.offDiag  ⊢ 0 < ‖X p.1 - X p.2‖ ^ 2
      have : X p.1 - X p.2 ≠ 0 := sub_ne_zero.2 (hX.ne (by simpa using hp))
      positivity)
    have e3 : 2 * ∑ i, zeta N (‖X i‖ ^ 2) - (cE + 2) * N ≤ 4 * UU X := by linarith [(ewald hX).2, (div_pos_iff_of_pos_right N0).1 h2]
    simp [F, ← Real.exp_add, ← Real.exp_sum, sum_add_distrib, ← mul_sum]
    --> ⊢ α * ∑ i, zeta (↑N) (‖X i‖ ^ 2) ≤ 2 * α * UU X + ↑N * (α * (cE + 2) / 2)
    nlinarith
  rw [integral_fintype_prod_volume_eq_prod fun (_ : Fin N) (z : ℂ) => Real.exp (α * (cE + 2) / 2) * F N (‖z‖ ^ 2), Fin.prod_const] at b4
  --> b4 : ∫ (X : Cfg N), Real.exp (-(2 * α) * UU X) ≤ (∫ (x : ℂ), Real.exp (α * (cE + 2) / 2) * F N (‖x‖ ^ 2)) ^ N
  rw [ZZ]; grw [b4]
  --> ⊢ (∫ (x : ℂ), Real.exp (α * (cE + 2) / 2) * F N (‖x‖ ^ 2)) ^ N / (Real.pi * ↑N) ^ N ≤ Real.exp (-(↑N * f))
  rw [← div_pow, ← mul_neg, Real.exp_nat_mul]
  --> ⊢ ((∫ (x : ℂ), Real.exp (α * (cE + 2) / 2) * F N (‖x‖ ^ 2)) / (Real.pi * ↑N)) ^ N ≤ Real.exp (-f) ^ N
  refine pow_le_pow_left₀ (by positivity) ?_ _
  --> ⊢ (∫ (x : ℂ), Real.exp (α * (cE + 2) / 2) * F N (‖x‖ ^ 2)) / (Real.pi * ↑N) ≤ Real.exp (-f)
  rw [integral_const_mul, mul_div_assoc]
  --> ⊢ Real.exp (α * (cE + 2) / 2) * ((∫ (a : ℂ), F N (‖a‖ ^ 2)) / (Real.pi * ↑N)) ≤ Real.exp (-f)
  grw [b3, h1, add_sub_cancel, ← Real.exp_add]; apply le_of_eq; /-> ⊢ Real.exp (α * (cE + 2) / 2 + (-(α * (cE + 2) / 2) - f)) = Real.exp (-f) -/ ring_nf

lemma FB.claim (h : FB (coupling / 2) f) : Claim f := by
  filter_upwards [h] with N h
  --> N : ℕ;  h : ZZ (coupling / 2) N ≤ Real.exp (-(↑N * f))  ⊢ partitionFunction N ≤ Real.exp (-(↑N * f))
  refine le_trans (le_of_eq ?_) h
  --> ⊢ partitionFunction N = ZZ (coupling / 2) N
  let e : Space ≃ₗᵢ[ℝ] ℂ := Complex.orthonormalBasisOneI.repr.symm
  let T : (Fin N → Space) ≃ᵐ Cfg N := .piCongrRight fun _ => e.toMeasurableEquiv
  have hT : MeasurePreserving T := volume_preserving_pi fun _ => e.measurePreserving
  rw [ZZ, partitionFunction, ← hT.integral_comp']
  --> ⊢ (∫ (x : Fin N → Space), Real.exp (-coupling * energy x)) / (Real.pi * ↑N) ^ N = (∫ (x : Fin N → Space), Real.exp (-(2 * (coupling / 2)) * UU (T x)) ∂volume) / (Real.pi * ↑N) ^ N
  congr 2; ext X
  --> X : Fin N → Space  ⊢ Real.exp (-coupling * energy X) = Real.exp (-(2 * (coupling / 2)) * UU (T X))
  have e1 (i) : T X i = e (X i) := rfl
  have : ∑ i, ∑ j, Real.log ‖X i - X j‖ = 2 * ∑ i, ∑ j ∈ Iio i, Real.log ‖X i - X j‖ := by
    simp only [← filter_gt_eq_Iio, sum_filter, two_mul]
    --> ⊢ ∑ i, ∑ j, Real.log ‖X i - X j‖ = (∑ x, ∑ a, if a < x then Real.log ‖X x - X a‖ else 0) + ∑ x, ∑ a, if a < x then Real.log ‖X x - X a‖ else 0
    conv_rhs => enter [2]; rw [sum_comm]
    --> ⊢ ∑ i, ∑ j, Real.log ‖X i - X j‖ = … + ∑ y, ∑ x, if y < x then Real.log ‖X x - X y‖ else 0
    simp only [← sum_add_distrib]; congr! 2 with i _ j
    --> i : Fin N;  a✝¹ : i ∈ univ;  j : Fin N;  a✝ : j ∈ univ
    --> ⊢ Real.log ‖X i - X j‖ = (if j < i then Real.log ‖X i - X j‖ else 0) + if i < j then Real.log ‖X j - X i‖ else 0
    rcases lt_trichotomy i j with h | rfl | h
    --> h : i < j
    · simp [h, h.not_gt, norm_sub_rev]
    --> ⊢ Real.log ‖X i - X i‖ = (if i < i then Real.log ‖X i - X i‖ else 0) + if i < i then Real.log ‖X i - X i‖ else 0
    · simp
    --> h : j < i
    · simp [h, h.not_gt]
  simp only [UU, LL, energy, e1, ← map_sub, e.norm_map, this, ← sum_div]; /-> ⊢ Real.exp (-coupling * ((∑ i, ‖X i‖ ^ 2) / 2 - ∑ i, ∑ j < i, Real.log ‖X i - X j‖ + ↑N ^ 2 * (Real.log ↑N / 4 - 3 / 8))) = Real.exp (-(2 * (coupling / 2)) * (-(2 * ∑ i, ∑ j < i, Real.log ‖X i - X j‖ - ∑ x, ‖X x‖ ^ 2) / 2 + ↑N ^ 2 * (Real.log ↑N / 4 - 3 / 8))) -/ ring_nf

end OCP
end

/-! # The exchange gap: a pair has no weight between the angular momenta `α` and `α + 2` -/
noncomputable section
namespace OCP
open MeasureTheory Finset Filter Topology Function
open scoped ComplexConjugate Polynomial

lemma Dec.solve {r} (h : Dec r) (r0 : ∀ y ≥ 0, 0 ≤ r y) {β : ℝ} (hβ : 0 < β) :
    ∃ n, Dec n ∧ (∀ y ≥ 0, n y ≤ 0) ∧ ∀ y, HasDerivAt n (β * n y + r y) y := by
  obtain ⟨c, a, a0, A, h⟩ := h
  --> c : Continuous r;  a : ℝ;  a0 : a > 0;  A : ℝ;  h : ∀ y ≥ 0, |r y| ≤ A * Real.exp (-a * y)
  let f (u) := r u * Real.exp (-(β * u))
  have fc : Continuous f := by fun_prop
  have fb (y) (hy : 0 ≤ y) : ∀ᵐ u ∂volume.restrict (Set.Ioi y), ‖f u‖ ≤ A * Real.exp (-(a + β) * u) := by
    filter_upwards [ae_restrict_mem measurableSet_Ioi] with u hu
    --> u : ℝ;  hu : u ∈ Set.Ioi y
    simp only [f, norm_mul, Real.norm_eq_abs, Real.abs_exp]
    --> ⊢ |r u| * Real.exp (-(β * u)) ≤ A * Real.exp (-(a + β) * u)
    refine (mul_le_mul_of_nonneg_right (h u (hy.trans (le_of_lt hu))) (by positivity)).trans (le_of_eq ?_)
    --> ⊢ A * Real.exp (-a * u) * Real.exp (-(β * u)) = A * Real.exp (-(a + β) * u)
    rw [mul_assoc, ← Real.exp_add]; /-> ⊢ A * Real.exp (-a * u + -(β * u)) = A * Real.exp (-(a + β) * u) -/ ring_nf
  have gi (y) := (exp_neg_integrableOn_Ioi y (add_pos a0 hβ)).const_mul A
  --> gi : ∀ (y : ℝ), Integrable (fun x => A * Real.exp (-(a + β) * x)) (volume.restrict (Set.Ioi y))
  have fi (y) (hy : 0 ≤ y) : IntegrableOn f (Set.Ioi y) := (gi y).mono' fc.aestronglyMeasurable (fb y hy)
  let n (y) := Real.exp (β * y) * ((∫ u in 0..y, f u) - ∫ u in Set.Ioi 0, f u)
  have d (y) : HasDerivAt n (β * n y + r y) y :=
    (((hasDerivAt_id y).const_mul β).exp.mul ((fc.integral_hasStrictDerivAt 0 y).hasDerivAt.sub_const _)).congr_deriv
      (by simp only [n, f, Real.exp_neg (β * y), id]; /-> y : ℝ  ⊢ Real.exp (β * y) * (β * 1) * ((∫ (u : ℝ) in 0..y, r u * Real.exp (-(β * u))) - ∫ (u : ℝ) in Set.Ioi 0, r u * Real.exp (-(β * u))) + Real.exp (β * y) * (r y * (Real.exp (β * y))⁻¹) = β * (Real.exp (β * y) * ((∫ (u : ℝ) in 0..y, r u * Real.exp (-(β * u))) - ∫ (u : ℝ) in Set.Ioi 0, r u * Real.exp (-(β * u)))) + r y -/ field_simp)
  have e (y) (hy : 0 ≤ y) : n y = -(Real.exp (β * y) * ∫ u in Set.Ioi y, f u) := by
    simp only [n]; rw [← intervalIntegral.integral_interval_add_Ioi (fi 0 le_rfl) (fi y hy)]; /-> ⊢ Real.exp (β * y) * ((∫ (u : ℝ) in 0..y, f u) - ((∫ (x : ℝ) in 0..y, f x) + ∫ (x : ℝ) in Set.Ioi y, f x ∂volume)) = … -/ ring
  refine ⟨n, ⟨continuous_iff_continuousAt.2 fun y => (d y).continuousAt, a, a0, A / (a + β), fun y hy => ?_⟩,
    fun y hy => ?_, d⟩
  --> y : ℝ;  hy : y ≥ 0  ⊢ |n y| ≤ A / (a + β) * Real.exp (-a * y)
  · rw [e y hy, abs_neg, abs_mul, Real.abs_exp]
    --> ⊢ Real.exp (β * y) * |∫ (u : ℝ) in Set.Ioi y, f u| ≤ A / (a + β) * Real.exp (-a * y)
    refine (mul_le_mul_of_nonneg_left (norm_integral_le_of_norm_le (gi y) (fb y hy)) (by positivity)).trans (le_of_eq ?_)
    --> ⊢ Real.exp (β * y) * ∫ (x : ℝ) in Set.Ioi y, A * Real.exp (-(a + β) * x) = A / (a + β) * Real.exp (-a * y)
    rw [integral_const_mul, integral_exp_mul_Ioi (by linarith), neg_div_neg_eq,
      show -a * y = β * y + -(a + β) * y by ring, Real.exp_add]; /-> ⊢ Real.exp (β * y) * (A * (Real.exp (-(a + β) * y) / (a + β))) = A / (a + β) * (Real.exp (β * y) * Real.exp (-(a + β) * y)) -/ ring
  --> y : ℝ;  hy : y ≥ 0  ⊢ n y ≤ 0
  · rw [e y hy, neg_nonpos]
    --> ⊢ 0 ≤ Real.exp (β * y) * ∫ (u : ℝ) in Set.Ioi y, f u
    exact mul_nonneg (by positivity) (setIntegral_nonneg measurableSet_Ioi fun u hu =>
      mul_nonneg (r0 u (le_trans hy (le_of_lt hu))) (by positivity))

def Th (α q : ℝ) (P : ℝ[X]) : ℝ[X] := (α / 2 + 1) • (.X * P) - (q + 1) • P - .X * P.derivative

lemma radial {α : ℝ} (hα : 1 < α) (P : ℝ[X]) : ∃ m, Dec m ∧
    (∀ y, HasDerivAt (fun y => y ^ α * pe P y) (m y) y) ∧
    ∀ q, ∀ y > 0, y ^ α * pe (Th α q P) y = (α / 2 * y + α - q - 1) * (y ^ α * pe P y) - y * m y := by
  refine ⟨_, (((dec_pe P).rpow (sub_pos.2 hα)).cmul α).add
    ((dec_pe (P.derivative - P)).rpow (one_pos.trans hα)), fun y => ?_, fun q y hy => ?_⟩
  --> y : ℝ
  --> ⊢ HasDerivAt (fun y => y ^ α * pe P y) (α * (y ^ (α - 1) * pe P y) + y ^ α * pe (Polynomial.derivative P - P) y) y
  · exact ((Real.hasDerivAt_rpow_const (.inr hα.le)).mul ((P.hasDerivAt y).mul
      (hasDerivAt_neg y).exp)).congr_deriv (by simp [pe, -mul_eq_mul_left_iff]; /-> ⊢ α * y ^ (α - 1) * (Polynomial.eval y P * Real.exp (-y)) + y ^ α * (Polynomial.eval y (Polynomial.derivative P) * Real.exp (-y) + -(Polynomial.eval y P * Real.exp (-y))) = α * (y ^ (α - 1) * (Polynomial.eval y P * Real.exp (-y))) + y ^ α * ((Polynomial.eval y (Polynomial.derivative P) - Polynomial.eval y P) * Real.exp (-y)) -/ ring)
  --> q y : ℝ;  hy : y > 0
  --> ⊢ y ^ α * pe (Th α q P) y = … - y * (α * (y ^ (α - 1) * pe P y) + y ^ α * pe (Polynomial.derivative P - P) y)
  · simp [pe, Th, Real.rpow_sub_one hy.ne']; field_simp; /-> ⊢ Polynomial.eval y P * ((α + 2) * y - 2 * (q + 1)) - 2 * y * Polynomial.eval y (Polynomial.derivative P) = Polynomial.eval y P * (α * (y + 2) - 2 * q - 2) - 2 * (α * Polynomial.eval y P + y * (Polynomial.eval y (Polynomial.derivative P) - Polynomial.eval y P)) -/ ring

variable {N : ℕ} [Fact (3 ≤ N)] {α : ℝ}

lemma gap_dom (hα : 1 < α) {i j : Fin N} (hij : i ≠ j) : Dom (fun l X => uu (i, l) X * uu (j, l) X) 4
    fun X : Cfg N => Real.exp (α * LL X - 2 * α * Real.log ‖X i - X j‖) := by
  have α0 : 0 < α := by linarith
  refine ⟨by fun_prop, fun X => by positivity, ?_, fun l => ?_⟩
  --> ⊢ EI fun X => Real.exp (α * LL X - 2 * α * Real.log ‖X i - X j‖)
  · obtain ⟨l, h1, h2⟩ := third i j
    --> l : Fin N;  h1 : l ≠ i;  h2 : l ≠ j
    simpa using EI_three (a := 0) (b := 0) α0 h1.symm h2.symm hij (by positivity) (by positivity) le_rfl
  --> l : Fin N  ⊢ EI fun X => ‖… l X‖ ^ 4 * (fun X => …) X
  by_cases h1 : i = l
  --> h1 : i = l
  · simp [h1, EI]
  --> h1 : ¬i = l
  by_cases h2 : j = l
  --> h2 : j = l
  · simp [h2, EI]
  --> h2 : ¬j = l
  refine (EI_three (a := 4) (b := 4) α0 h1 h2 hij (by linarith) (by linarith) le_rfl).mono (by fun_prop) 0 fun X hX => ?_
  --> X : Fin N → ℂ;  hX : Injective X
  --> ⊢ |…| ≤ env 0 X * Real.exp (α * LL X - 4 * Real.log ‖X i - X l‖ - 4 * Real.log ‖X j - X l‖ - 2 * α * Real.log ‖X i - X j‖)
  simp only [norm_mul, mul_pow, uu, inv_pow_exp (sub_ne_zero.2 (hX.ne h1)),
    inv_pow_exp (sub_ne_zero.2 (hX.ne h2)), env, ← Real.exp_add, Real.abs_exp, Real.exp_le_exp]
  --> ⊢ -(↑4 * Real.log ‖X i - X l‖) + -(↑4 * Real.log ‖X j - X l‖) + … ≤ 0 * (1 + ‖X‖) + …
  push_cast; /-> ⊢ -(4 * Real.log ‖X i - X l‖) + -(4 * Real.log ‖X j - X l‖) + … ≤ … -/ linarith

/-- Moving a pair apart about its centre, with the pair's own factor removed from the weight. -/
lemma pair_setup (hα : 1 < α) {i j : Fin N} (hij : i ≠ j) :
    ∃ (q : Fin N → Cfg N → ℂ) (v : Fin N → ℝ) (Q1 Q2 Q3 : Cfg N → ℂ) (V : Cfg N → ℝ),
    v = (fun k => (dl i k - dl j k) / 2) ∧ V = (fun X => α * LL X - 2 * α * Real.log ‖X i - X j‖) ∧
    Dom q 4 (fun X => Real.exp (V X)) ∧ Sm q 0 (fun X => X i - X j) (fun _ => 1) (fun _ => 0) v ∧
    Sm q 1 Q1 (fun X => (X i - X j) / 2 * (Q2 X - Q1 X ^ 2)) (fun _ => 0) v ∧ Sm q 2 Q2 Q3 (fun _ => 0) v ∧
    HasD v (fun X => V X) (fun X => 1 / 2 * ((X i - X j) * Q1 X - α * conj (X i - X j)))
      (fun X => conj (1 / 2 * ((X i - X j) * Q1 X - α * conj (X i - X j)))) ∧
    ∀ {m m'}, Dec m → Dec m' → (∀ y, HasDerivAt m (m' y) y) →
      Sm q 0 (fun X => m (‖X i - X j‖ ^ 2)) (fun X => conj (X i - X j) * m' (‖X i - X j‖ ^ 2))
        (fun X => (X i - X j) * m' (‖X i - X j‖ ^ 2)) v := by
  have α0 : 0 < α := by linarith
  let q : Fin N → Cfg N → ℂ := fun l X => uu (i, l) X * uu (j, l) X
  let v (k) := (dl i k - dl j k) / 2
  have vi : (v i : ℂ) = 1 / 2 := by simp [v, dl, hij.symm]
  have vj : (v j : ℂ) = -1 / 2 := by simp [v, dl, hij]
  have key (l) (X : Cfg N) (hX : Injective X) (h1 : i ≠ l) (h2 : j ≠ l) :
      uu (i, l) X - uu (j, l) X = -(X i - X j) * q l X := by
    have := sub_ne_zero.2 (hX.ne h1)
    --> this : X i - X l ≠ 0
    have := sub_ne_zero.2 (hX.ne h2)
    --> this : X j - X l ≠ 0
    simp only [q, uu]; field_simp; /-> ⊢ X j - X l - (X i - X l) = -(X i - X j) -/ ring
  have sz : Sm q 0 (fun X => X i - X j) (fun _ => 1) (fun _ => 0) v :=
    ⟨(HasD.diff i j).congr (fun _ _ => by rw [vi, vj]; ring) fun _ _ => rfl,
      (Bd.coord i).sub (.coord j), .const _, .const _⟩
  --> sz : Sm q 0 (fun X => X i - X j) (fun x => 1) (fun x => 0) v
  have bq (l) : Bd q 1 (q l) := .gen l (by fun_prop)
  have sq (l) : Sm q 1 (q l) (fun X => 1 / 2 * ((X i - X j) * q l X ^ 2)) (fun _ => 0) v := by
    refine ⟨((hasD_uu v i l).mul (hasD_uu v j l)).congr (fun X hX => ?_) (by simp), bq l,
      (sz.2.mul0 ((bq l).pow 2)).cmul _, .const _⟩
    --> X : Fin N → ℂ;  hX : Injective X
    --> ⊢ (↑(v l) - ↑(v i)) * uu (i, l) X ^ 2 * uu (j, l) X + uu (i, l) X * ((↑(v l) - ↑(v j)) * uu (j, l) X ^ 2) = 1 / 2 * ((X i - X j) * q l X ^ 2)
    by_cases h1 : i = l
    --> h1 : i = l
    · simp [q, h1]
    --> h1 : ¬i = l
    by_cases h2 : j = l
    --> h2 : j = l
    · simp [q, h2]
    --> h2 : ¬j = l
    rw [vi, vj, show (v l : ℂ) = 0 by simp [v, dl, h1, h2]]
    --> ⊢ (0 - 1 / 2) * uu (i, l) X ^ 2 * uu (j, l) X + uu (i, l) X * ((0 - -1 / 2) * uu (j, l) X ^ 2) = 1 / 2 * ((X i - X j) * q l X ^ 2)
    have := key l X hX h1 h2
    --> this : uu (i, l) X - uu (j, l) X = -(X i - X j) * q l X
    simp only [q] at this ⊢
    --> this : uu (i, l) X - uu (j, l) X = -(X i - X j) * (uu (i, l) X * uu (j, l) X)
    --> ⊢ … = 1 / 2 * ((X i - X j) * (uu (i, l) X * uu (j, l) X) ^ 2)
    linear_combination (-uu (i, l) X * uu (j, l) X / 2) * this
  --> sq : ∀ (l : Fin N), Sm q 1 (q l) (fun X => 1 / 2 * ((X i - X j) * q l X ^ 2)) (fun x => 0) v
  let Q1 (X) : ℂ := -α * ∑ l, q l X
  let Q2 (X) : ℂ := Q1 X * Q1 X + -α * ∑ l, q l X * q l X
  have s1 : Sm q 1 Q1 (fun X => (X i - X j) / 2 * (Q2 X - Q1 X ^ 2)) (fun _ => 0) v :=
    ((Sm.const (-α)).mul (Sm.sum univ sq)).congr (fun _ => rfl)
      (fun X => by simp only [Q2, ← mul_sum, ← pow_two]; ring) (by simp)
  --> s1 : Sm q 1 Q1 (fun X => (X i - X j) / 2 * (Q2 X - Q1 X ^ 2)) (fun x => 0) v
  obtain ⟨Q3, s2⟩ : ∃ Q3, Sm q 2 Q2 Q3 (fun _ => 0) v :=
    ⟨_, ((s1.mul s1).add ((Sm.const (-α)).mul (Sm.sum univ fun l => (sq l).mul (sq l)))).congr
      (fun _ => rfl) (fun _ => rfl) (by simp)⟩
  --> Q3 : Cfg N → ℂ;  s2 : Sm q 2 Q2 Q3 (fun x => 0) v
  let V (X : Cfg N) := α * LL X - 2 * α * Real.log ‖X i - X j‖
  let Y (X : Cfg N) := 1 / 2 * ((X i - X j) * Q1 X - α * conj (X i - X j))
  have bY : Bd q 1 Y := ((sz.2.mul0 s1.2).sub ((sz.2.star.cmul _).mono zero_le_one)).cmul _
  have dV : HasD v (fun X => V X) Y fun X => conj (Y X) := by
    have e (X : Cfg N) (hX : Injective X) : Y X = α * (∑ k, v k * force k X) - α * uu (i, j) X := by
      have e1 (l) : uu (i, l) X - uu (j, l) X = -(X i - X j) * q l X +
          (if i = l then uu (i, j) X else 0) + if j = l then uu (i, j) X else 0 := by
        by_cases h1 : i = l
        --> h1 : i = l
        · subst h1; /-> ⊢ uu (i, i) X - uu (j, i) X = (-(X i - X j) * q i X + if i = i then uu (i, j) X else 0) + if j = i then uu (i, j) X else 0 -/ simp [q, hij.symm, uu_swap i j]
        --> h1 : ¬i = l
        by_cases h2 : j = l
        --> h2 : j = l
        · subst h2; /-> h1 : ¬i = j  ⊢ uu (i, j) X - uu (j, j) X = (-(X i - X j) * q j X + if i = j then uu (i, j) X else 0) + if j = j then uu (i, j) X else 0 -/ simp [q, hij]
        --> h2 : ¬j = l
        simp [key l X hX h1 h2, h1, h2]
      have e2 := Fintype.sum_congr _ _ e1
      --> e2 : ∑ a, (uu (i, a) X - uu (j, a) X) = ∑ a, ((-(X i - X j) * q a X + if i = a then uu (i, j) X else 0) + if j = a then uu (i, j) X else 0)
      simp only [sum_add_distrib, sum_sub_distrib, ← mul_sum, sum_ite_eq, mem_univ, if_true] at e2
      --> e2 : ∑ x, uu (i, x) X - ∑ x, uu (j, x) X = -(X i - X j) * ∑ i, q i X + uu (i, j) X + uu (i, j) X
      have e3 : ∑ k, v k * force k X = (force i X - force j X) / 2 := by
        simp [v, dl, div_mul_eq_mul_div, ← sum_div, sub_mul, apply_ite Complex.ofReal]
      rw [e3]; simp only [Y, Q1, force, map_sub]; /-> ⊢ 1 / 2 * ((X i - X j) * (-↑α * ∑ l, q l X) - ↑α * ((starRingEnd ℂ) (X i) - (starRingEnd ℂ) (X j))) = ↑α * ((∑ j, uu (i, j) X - (starRingEnd ℂ) (X i) - (∑ j_1, uu (j, j_1) X - (starRingEnd ℂ) (X j))) / 2) - ↑α * uu (i, j) X -/ linear_combination (-α / 2 : ℂ) * e2
    simp only [V, Complex.ofReal_sub, Complex.ofReal_mul]
    --> ⊢ HasD v (fun X => ↑α * ↑(LL X) - ↑2 * ↑α * ↑(Real.log ‖X i - X j‖)) Y fun X => (starRingEnd ℂ) (Y X)
    refine (((HasD.const _).mul (hasD_LL v)).sub ((HasD.const _).mul (hasD_log v i j))).congr ?_ ?_ <;>
      intro X hX <;> rw [e X hX, vi, vj] <;> simp [map_ofNat] <;> ring
  clear_value Q2 Q1
  have rad {m m'} (h : Dec m) (h' : Dec m') (d : ∀ y, HasDerivAt m (m' y) y) :
      Sm q 0 (fun X => m (‖X i - X j‖ ^ 2)) (fun X => conj (X i - X j) * m' (‖X i - X j‖ ^ 2))
        (fun X => (X i - X j) * m' (‖X i - X j‖ ^ 2)) v :=
    ⟨(sz.1.normSq.rcomp fun X _ => d _).congr (fun _ _ => by ring) (fun _ _ => by rw [map_one]; /-> m m' : ℝ → ℝ;  h : Dec m;  h' : Dec m';  d : ∀ (y : ℝ), HasDerivAt m (m' y) y;  x✝¹ : Fin N → ℂ;  x✝ : Injective x✝¹  ⊢ ↑(m' (‖x✝¹ i - x✝¹ j‖ ^ 2)) * ((x✝¹ i - x✝¹ j) * 1) = (x✝¹ i - x✝¹ j) * ↑(m' (‖x✝¹ i - x✝¹ j‖ ^ 2)) -/ ring),
      h.bd i j, sz.2.star.mul0 (h'.bd i j), sz.2.mul0 (h'.bd i j)⟩
  exact ⟨q, v, Q1, Q2, Q3, V, rfl, rfl, gap_dom hα hij, sz, s1, s2, dV, rad⟩

lemma gap_pair (hα : 1 < α) {i j : Fin N} (hij : i ≠ j) {P : ℝ[X]} (hP : ∀ y ≥ 0, 0 ≤ P.eval y) :
    0 ≤ ∫ X : Cfg N, pe (Th α α (Th α (α + 2) P)) (‖X i - X j‖ ^ 2) * W α X := by
  have α0 : 0 < α := by linarith
  obtain ⟨q, v, Q1, Q2, Q3, V, hv, hV, dom, sz, s1, s2, dV, rad⟩ := pair_setup hα hij
  --> q : Fin N → Cfg N → ℂ;  v : Fin N → ℝ;  Q1 Q2 Q3 : Cfg N → ℂ;  V : Cfg N → ℝ
  --> hv : v = fun k => (dl i k - dl j k) / 2;  hV : V = fun X => α * LL X - 2 * α * Real.log ‖X i - X j‖
  --> dom : Dom q 4 fun X => Real.exp (V X);  sz : Sm q 0 (fun X => X i - X j) (fun x => 1) (fun x => 0) v
  --> s1 : Sm q 1 Q1 (fun X => (X i - X j) / 2 * (Q2 X - Q1 X ^ 2)) (fun x => 0) v
  --> s2 : Sm q 2 Q2 Q3 (fun x => 0) v
  --> dV : HasD v (fun X => ↑(V X)) (fun X => 1 / 2 * ((X i - X j) * Q1 X - ↑α * (starRingEnd ℂ) (X i - X j))) fun X => (starRingEnd ℂ) (1 / 2 * ((X i - X j) * Q1 X - ↑α * (starRingEnd ℂ) (X i - X j)))
  --> rad : ∀ {m m' : ℝ → ℝ}, Dec m → Dec m' → (∀ (y : ℝ), HasDerivAt m (m' y) y) → Sm q 0 (fun X => ↑(m (‖X i - X j‖ ^ 2))) (fun X => (starRingEnd ℂ) (X i - X j) * ↑(m' (‖X i - X j‖ ^ 2))) (fun X => (X i - X j) * ↑(m' (‖X i - X j‖ ^ 2))) v
  have bY := ((sz.2.mul0 s1.2).sub ((sz.2.star.cmul α).mono zero_le_one)).cmul (1 / 2)
  --> bY : Bd q 1 fun X => 1 / 2 * ((X i - X j) * Q1 X - ↑α * (starRingEnd ℂ) (X i - X j))
  obtain ⟨b', db', hb, eb⟩ := radial hα P
  --> b' : ℝ → ℝ;  db' : Dec b';  hb : ∀ (y : ℝ), HasDerivAt (fun y => y ^ α * pe P y) (b' y) y
  --> eb : ∀ (q y : ℝ), y > 0 → y ^ α * pe (Th α q P) y = (α / 2 * y + α - q - 1) * (y ^ α * pe P y) - y * b' y
  obtain ⟨a', da', ha, ea⟩ := radial hα (Th α (α + 2) P)
  --> a' : ℝ → ℝ;  da' : Dec a'
  --> ha : ∀ (y : ℝ), HasDerivAt (fun y => y ^ α * pe (Th α (α + 2) P) y) (a' y) y
  --> ea : ∀ (q y : ℝ), y > 0 → y ^ α * pe (Th α q (Th α (α + 2) P)) y = (α / 2 * y + α - q - 1) * (y ^ α * pe (Th α (α + 2) P) y) - y * a' y
  have db := (dec_pe P).rpow α0
  --> db : Dec fun y => y ^ α * pe P y
  obtain ⟨n1, d1, p1, h1⟩ := db.solve (fun y hy => by have := hP y hy; unfold pe; positivity) (half_pos α0)
  --> n1 : ℝ → ℝ;  d1 : Dec n1;  p1 : ∀ y ≥ 0, n1 y ≤ 0
  --> h1 : ∀ (y : ℝ), HasDerivAt n1 (α / 2 * n1 y + y ^ α * pe P y) y
  obtain ⟨n0, d0, p0, h0⟩ := (d1.ymul.cmul (-1 / 2)).solve (fun y hy => by nlinarith [p1 y hy]) (half_pos α0)
  --> n0 : ℝ → ℝ;  d0 : Dec n0;  p0 : ∀ y ≥ 0, n0 y ≤ 0
  --> h0 : ∀ (y : ℝ), HasDerivAt n0 (α / 2 * n0 y + -1 / 2 * (y * n1 y)) y
  have F1 := (sz.mul (((rad ((dec_pe _).rpow α0) da' ha).mono zero_le_one).add
    (((((Sm.const (1 / 2)).mul (rad db db' hb)).mul sz).mul sz).mul s1))).mono (q := 3) (by simp)
  have F2 := (sz.mul s2).mul (((((rad d1 ((d1.cmul _).add db) h1).mul sz).mul sz).mono zero_le_one).add
    ((rad d0 ((d0.cmul _).add (d1.ymul.cmul _)) h0).mul s1.star))
  have e1 := (F1.ibp dV bY bY.star dom).1
  have e2 := (F2.ibp dV bY bY.star dom).2
  have i1 := (F1.3.add (F1.2.mul bY)).int (w := fun X => Real.exp (V X)) dom
  have i2 := ((F2.4.add (F2.2.mul bY.star)).int (w := fun X => Real.exp (V X)) dom).div_const 4
  have e := integral_re (i2.sub i1)
  rw [integral_sub' i2 i1, integral_div, e1, e2, zero_div, sub_zero, map_zero] at e
  refine e.ge.trans (integral_mono_ae (i2.sub i1).re (int_pair α0 _ i j) ?_)
  clear e e1 e2 i1 i2 F1 F2
  filter_upwards [ae_inj] with X hX
  --> X : Cfg N;  hX : Injective X  ⊢ (long)
  have z0 : X i - X j ≠ 0 := sub_ne_zero.2 (hX.ne hij)
  have hW : W α X = (‖X i - X j‖ ^ 2) ^ α * Real.exp (V X) := by
    rw [Real.rpow_def_of_pos (by positivity), ← Real.exp_add]; simp [W, hV]; /-> ⊢ α * LL X = 2 * Real.log ‖X i - X j‖ * α + (α * LL X - 2 * α * Real.log ‖X i - X j‖) -/ ring
  simp only [Pi.sub_apply, hW]
  generalize X i - X j = z at *
  --> z : ℂ;  z0 : z ≠ 0;  hW : W α X = (‖z‖ ^ 2) ^ α * Real.exp (V X)  ⊢ (long)
  have hy : ((‖z‖ ^ 2 : ℝ) : ℂ) = z * conj z := by simp [Complex.mul_conj']
  have y0 : 0 < ‖z‖ ^ 2 := by positivity
  generalize ‖z‖ ^ 2 = y at *
  --> y : ℝ;  hW : W α X = y ^ α * Real.exp (V X);  hy : ↑y = z * (starRingEnd ℂ) z;  y0 : 0 < y  ⊢ (long)
  have w0 := Real.exp_pos (V X)
  --> w0 : 0 < Real.exp (V X)  ⊢ (long)
  generalize Real.exp (V X) = w at *
  --> w : ℝ;  hW : W α X = y ^ α * w;  w0 : 0 < w  ⊢ (long)
  have hQ : ((‖Q2 X‖ ^ 2 : ℝ) : ℂ) = Q2 X * conj (Q2 X) := by simp [Complex.mul_conj']
  have fin {c : ℂ} {r : ℝ} (h : c = (r + n0 y * (y * ‖Q2 X‖ ^ 2 * w / 8) : ℝ)) : RCLike.re c ≤ r := by
    rw [h]; /-> ⊢ RCLike.re ↑(r + n0 y * (y * ‖Q2 X‖ ^ 2 * w / 8)) ≤ r -/ exact add_le_of_nonpos_right (mul_nonpos_of_nonpos_of_nonneg (p0 y y0.le) (by positivity))
  apply fin
  rw [← mul_assoc (pe _ y), mul_comm (pe _ y), ea α y y0, eb (α + 2) y y0]
  simp only [Complex.ofReal_add, Complex.ofReal_mul, Complex.ofReal_div, hQ]
  push_cast
  simp only [hy, map_mul, map_sub, map_div₀, map_pow, map_one, map_ofNat, Complex.conj_conj, Complex.conj_ofReal]
  ring

lemma gap (hα : 1 < α) {P : ℝ[X]} (hP : ∀ y ≥ 0, 0 ≤ P.eval y) :
    0 ≤ PE N (one_pos.trans hα) (Th α α (Th α (α + 2) P)) := by
  change 0 ≤ ∫ X : Cfg N, pr (pe _) X * W α X
  --> ⊢ 0 ≤ ∫ (X : Cfg N), pr (pe (Th α α (Th α (α + 2) P))) X * W α X
  simp only [pr, sum_mul]
  --> ⊢ 0 ≤ ∫ (X : Cfg N), ∑ i ∈ univ.offDiag, pe (Th α α (Th α (α + 2) P)) (‖X i.1 - X i.2‖ ^ 2) * W α X
  rw [integral_finsetSum _ fun _ _ => int_pair (one_pos.trans hα) _ _ _]
  --> ⊢ 0 ≤ ∑ i ∈ univ.offDiag, ∫ (a : Cfg N), pe (Th α α (Th α (α + 2) P)) (‖a i.1 - a i.2‖ ^ 2) * W α a
  exact sum_nonneg fun p hp => gap_pair hα (by simpa using hp) hP

/-- A function with a nonnegative expectation. -/
def Pos (α : ℝ) (F : Cfg N → ℝ) : Prop := (Integrable fun X => F X * W α X) ∧ 0 ≤ ∫ X, F X * W α X

lemma dec_mono {γ : ℝ} (h : 0 < γ) {s : ℝ} (hs : 0 < s) : Dec fun y => y ^ s * Real.exp (-γ * y) :=
  Dec.rpow ⟨by fun_prop, γ, h, 1, by simp⟩ hs

/-- Beside any third particle, the density of a pair vanishes at least like `r ^ (2 α)`. -/
lemma slope_pair (hα : 1 < α) {i j k : Fin N} (hij : i ≠ j) (hik : i ≠ k) (hjk : j ≠ k) {γ : ℝ} (hγ : 0 < γ)
    (n : ℕ) (I : ℕ → ℕ) (χ : ℕ → ℂ → ℝ) (cχ : ∀ a, ∀ q : Fin N → Cfg N → ℂ, Bd q 0 fun X => χ a (X i + X j - 2 * X k))
    (hP : ∀ y ≥ 0, ∀ R, 0 ≤ ∑ a ∈ range n, χ a R * y ^ I a) :
    0 ≤ ∫ X : Cfg N, (∑ a ∈ range n, χ a (X i + X j - 2 * X k) * (((α / 2 + γ) * ‖X i - X j‖ ^ 2 - (α + 1 + I a)) *
      (‖X i - X j‖ ^ 2) ^ I a * Real.exp (-γ * ‖X i - X j‖ ^ 2))) * W α X := by
  have α0 : 0 < α := by linarith
  obtain ⟨q, v, Q1, Q2, Q3, V, hv, hV, dom, sz, s1, s2, dV, rad⟩ := pair_setup hα hij
  --> q : Fin N → Cfg N → ℂ;  v : Fin N → ℝ;  Q1 Q2 Q3 : Cfg N → ℂ;  V : Cfg N → ℝ
  --> hv : v = fun k => (dl i k - dl j k) / 2;  hV : V = fun X => α * LL X - 2 * α * Real.log ‖X i - X j‖
  --> dom : Dom q 4 fun X => Real.exp (V X);  sz : Sm q 0 (fun X => X i - X j) (fun x => 1) (fun x => 0) v
  --> s1 : Sm q 1 Q1 (fun X => (X i - X j) / 2 * (Q2 X - Q1 X ^ 2)) (fun x => 0) v
  --> s2 : Sm q 2 Q2 Q3 (fun x => 0) v
  --> dV : HasD v (fun X => ↑(V X)) (fun X => 1 / 2 * ((X i - X j) * Q1 X - ↑α * (starRingEnd ℂ) (X i - X j))) fun X => (starRingEnd ℂ) (1 / 2 * ((X i - X j) * Q1 X - ↑α * (starRingEnd ℂ) (X i - X j)))
  --> rad : ∀ {m m' : ℝ → ℝ}, Dec m → Dec m' → (∀ (y : ℝ), HasDerivAt m (m' y) y) → Sm q 0 (fun X => ↑(m (‖X i - X j‖ ^ 2))) (fun X => (starRingEnd ℂ) (X i - X j) * ↑(m' (‖X i - X j‖ ^ 2))) (fun X => (X i - X j) * ↑(m' (‖X i - X j‖ ^ 2))) v
  have bY := ((sz.2.mul0 s1.2).sub ((sz.2.star.cmul α).mono zero_le_one)).cmul (1 / 2)
  --> bY : Bd q 1 fun X => 1 / 2 * ((X i - X j) * Q1 X - ↑α * (starRingEnd ℂ) (X i - X j))
  have I0 (a) : (0 : ℝ) ≤ I a := Nat.cast_nonneg _
  have db (a) := dec_mono hγ (s := α + I a) (by positivity)
  --> db : ∀ (a : ℕ), Dec fun y => y ^ (α + ↑(I a)) * Real.exp (-γ * y)
  have db' (a) := ((dec_mono hγ (s := α + I a - 1) (by linarith [I0 a])).cmul (α + I a)).add ((db a).cmul (-γ))
  --> db' : ∀ (a : ℕ), Dec fun y => (α + ↑(I a)) * (y ^ (α + ↑(I a) - 1) * Real.exp (-γ * y)) + -γ * (y ^ (α + ↑(I a)) * Real.exp (-γ * y))
  have sb (a) := rad (db a) (db' a) fun y => ((Real.hasDerivAt_rpow_const (.inr (by linarith [I0 a]))).mul
    ((hasDerivAt_id' y).const_mul (-γ)).exp).congr_deriv (by ring)
  have ex (a) := (db a).solve (fun y hy => by positivity) (half_pos α0)
  --> ex : ∀ (a : ℕ), ∃ n, Dec n ∧ (∀ y ≥ 0, n y ≤ 0) ∧ ∀ (y : ℝ), HasDerivAt n (α / 2 * n y + y ^ (α + ↑(I a)) * Real.exp (-γ * y)) y
  choose m dm _ hm using ex
  --> m : ℕ → ℝ → ℝ;  dm : ∀ (a : ℕ), Dec (m a);  h✝ : ∀ (a : ℕ), ∀ y ≥ 0, m a y ≤ 0
  --> hm : ∀ (a : ℕ) (y : ℝ), HasDerivAt (m a) (α / 2 * m a y + y ^ (α + ↑(I a)) * Real.exp (-γ * y)) y
  have neg (R) {y} (hy : 0 < y) : ∑ a ∈ range n, χ a R * m a y ≤ 0 := by
    have := nonneg_of_deriv (f := fun y => ∑ a ∈ range n, -(χ a R * m a y) * Real.exp (-(α / 2) * y))
      (f' := fun y => ∑ a ∈ range n, -(χ a R * y ^ I a) * (y ^ α * Real.exp (-γ * y) * Real.exp (-(α / 2) * y)))
      (fun y hy => .fun_sum fun a _ => (((hm a y).const_mul _).fun_neg.mul ((hasDerivAt_id' y).const_mul _).exp).congr_deriv
        (by rw [Real.rpow_add_natCast hy.ne']; /-> hy✝ : 0 < y✝;  hy : y > 0;  a : ℕ;  x✝ : a ∈ range n  ⊢ -(χ a R * (α / 2 * m a y + y ^ α * y ^ I a * Real.exp (-γ * y))) * Real.exp (-(α / 2) * y) + -(χ a R * m a y) * (Real.exp (-(α / 2) * y) * (-(α / 2) * 1)) = -(χ a R * y ^ I a) * (y ^ α * Real.exp (-γ * y) * Real.exp (-(α / 2) * y)) -/ ring))
      (fun y hy => by have := hP y hy.le R; rw [← sum_mul, sum_neg_distrib, neg_mul, neg_nonpos]; positivity) (by
        --> ⊢ Tendsto (fun y => ∑ a ∈ range n, -(χ a R * m a y) * Real.exp (-(α / 2) * y)) atTop (𝓝 0)
        have l {c : ℝ} (h : 0 < c) : Tendsto (fun y => Real.exp (-c * y)) atTop (𝓝 0) :=
          Real.tendsto_exp_atBot.comp (tendsto_id.const_mul_atTop_of_neg (by linarith))
        have l2 (a) : Tendsto (m a) atTop (𝓝 0) := by
          obtain ⟨-, e, e0, C, h⟩ := dm a
          --> e : ℝ;  e0 : e > 0;  C : ℝ;  h : ∀ y ≥ 0, |m a y| ≤ C * Real.exp (-e * y)
          exact squeeze_zero_norm' ((eventually_ge_atTop 0).mono h) (by simpa using (l e0).const_mul C)
        simpa using tendsto_finsetSum (range n) fun a _ => ((l2 a).const_mul (χ a R)).neg.mul (l (half_pos α0))) hy
    --> this : 0 ≤ ∑ a ∈ range n, -(χ a R * m a y) * Real.exp (-(α / 2) * y)
    rw [← sum_mul, sum_neg_distrib] at this
    --> this : 0 ≤ (-∑ x ∈ range n, χ x R * m x y) * Real.exp (-(α / 2) * y)
    exact neg_nonneg.1 (nonneg_of_mul_nonneg_left this (by positivity))
  have sχ (a) : Sm q 0 (fun X => χ a (X i + X j - 2 * X k)) (fun _ => 0) (fun _ => 0) v := by
    refine ⟨fun X _ c => ?_, cχ a q, .const _, .const _⟩
    --> X : Cfg N;  x✝ : Injective X;  c : ℂ
    --> ⊢ HasDerivAt (fun t => ↑(χ a ((X + t • fun k => ↑(v k) * c) i + (X + t • fun k => ↑(v k) * c) j - 2 * (X + t • fun k => ↑(v k) * c) k))) (c * 0 + (starRingEnd ℂ) c * 0) 0
    have this (t : ℝ) : (X + t • fun k => v k * c) i + (X + t • fun k => v k * c) j - 2 * (X + t • fun k => v k * c) k
        = X i + X j - 2 * X k := by simp [hv, dl, hij, hij.symm, hik, hjk]; /-> ⊢ X i + ↑t * (2⁻¹ * c) + (X j + ↑t * (-1 / 2 * c)) = X i + X j -/ ring
    simp only [this, mul_zero, add_zero]; /-> ⊢ HasDerivAt (fun t => ↑(χ a (X i + X j - 2 * X k))) 0 0 -/ exact hasDerivAt_const _ _
  --> sχ : ∀ (a : ℕ), Sm q 0 (fun X => ↑(χ a (X i + X j - 2 * X k))) (fun x => 0) (fun x => 0) v
  have F1 := (Sm.sum (range n) fun a => ((sχ a).mul (sb a)).mul sz).mono (q := 3) (by simp)
  have F2 := (Sm.sum (range n) fun a => (((sχ a).mul (rad (dm a) (((dm a).cmul _).add (db a)) (hm a))).mul sz).mul s1).mono (q := 3) (by simp)
  have e1 := (F1.ibp dV bY bY.star dom).1
  have e2 := (F2.ibp dV bY bY.star dom).2
  have i1 := (F1.3.add (F1.2.mul bY)).int dom
  have i2 := ((F2.4.add (F2.2.mul bY.star)).int dom).div_const 2
  have e := integral_re (i2.sub i1)
  rw [integral_sub' i2 i1, integral_div, e1, e2, zero_div, sub_zero, map_zero] at e
  by_contra hn
  --> hn : ¬0 ≤ ∫ (X : Cfg N), (∑ a ∈ range n, χ a (X i + X j - 2 * X k) * (((α / 2 + γ) * ‖X i - X j‖ ^ 2 - (α + 1 + ↑(I a))) * (‖X i - X j‖ ^ 2) ^ I a * Real.exp (-γ * ‖X i - X j‖ ^ 2))) * W α X
  --> ⊢ False
  refine hn (e.ge.trans (integral_mono_ae (i2.sub i1).re (.of_integral_ne_zero fun h => hn h.ge) ?_))
  clear e e1 e2 i1 i2 F1 F2 hn
  filter_upwards [ae_inj] with X hX
  --> X : Cfg N;  hX : Injective X  ⊢ (long)
  have z0 : X i - X j ≠ 0 := sub_ne_zero.2 (hX.ne hij)
  have hW : W α X = (‖X i - X j‖ ^ 2) ^ α * Real.exp (V X) := by
    rw [Real.rpow_def_of_pos (by positivity), ← Real.exp_add]; simp [W, hV]; ring
  simp only [Pi.sub_apply, hW]
  generalize X i - X j = z at *
  --> z : ℂ;  z0 : z ≠ 0;  hW : W α X = (‖z‖ ^ 2) ^ α * Real.exp (V X)  ⊢ (long)
  generalize X i + X j - 2 * X k = R
  --> R : ℂ  ⊢ (long)
  have hy : ((‖z‖ ^ 2 : ℝ) : ℂ) = z * conj z := by simp [Complex.mul_conj']
  have y0 : 0 < ‖z‖ ^ 2 := by positivity
  generalize ‖z‖ ^ 2 = y at *
  --> y : ℝ;  hW : W α X = y ^ α * Real.exp (V X);  hy : ↑y = z * (starRingEnd ℂ) z;  y0 : 0 < y  ⊢ (long)
  have w0 := Real.exp_pos (V X)
  --> w0 : 0 < Real.exp (V X)  ⊢ (long)
  generalize Real.exp (V X) = w at *
  --> w : ℝ;  hW : W α X = y ^ α * w;  w0 : 0 < w  ⊢ (long)
  generalize Real.exp (-γ * y) = g
  --> g : ℝ  ⊢ (long)
  have hQ : ((‖Q1 X‖ ^ 2 : ℝ) : ℂ) = Q1 X * conj (Q1 X) := by simp [Complex.mul_conj']
  have fin {c : ℂ} {r : ℝ} (h : c = (r + (∑ a ∈ range n, χ a R * m a y) * (y * ‖Q1 X‖ ^ 2 * w / 4) : ℝ)) : RCLike.re c ≤ r := by
    rw [h]; /-> ⊢ RCLike.re ↑(r + (∑ a ∈ range n, χ a R * m a y) * (y * ‖Q1 X‖ ^ 2 * w / 4)) ≤ r -/ exact add_le_of_nonpos_right (mul_nonpos_of_nonpos_of_nonneg (neg R y0) (by positivity))
  apply fin
  simp only [Complex.ofReal_add, Complex.ofReal_mul, Complex.ofReal_div, hQ, Complex.ofReal_sum, sum_mul, sum_div,
    ← sum_add_distrib, ← sum_sub_distrib, Real.rpow_sub_one y0.ne', Real.rpow_add_natCast y0.ne']
  refine sum_congr rfl fun a _ => ?_
  --> a : ℕ;  x✝ : a ∈ range n  ⊢ (long)
  push_cast
  simp only [hy, map_mul, map_sub, map_div₀, map_pow, map_one, map_ofNat, Complex.conj_conj, Complex.conj_ofReal]
  have : conj z ≠ 0 := by simpa
  field_simp; ring

end OCP
end

/-! # Wick's theorem for smooth amplitudes -/
noncomputable section
namespace OCP
open MeasureTheory Finset Filter Topology Function
open scoped ComplexConjugate
open MvPolynomial (C)
variable {N : ℕ} {α : ℝ} {p q : ℕ} {F G : RR N}

def cg : Gen N → Gen N
  | .z s i => .z (!s) i
  | .u s i j => .u (!s) i j
  | .e k i => .e (-k) i
  | .g c i j => .g c i j
def cj : RR N →+* RR N := MvPolynomial.eval₂Hom (C.comp (starRingEnd ℂ)) fun x => gen (cg x)
@[simp] lemma cj_C (c) : cj (C c : RR N) = C (conj c) := by simp [cj]
@[simp] lemma cj_X (x : Gen N) : cj (MvPolynomial.X x) = gen (cg x) := by simp [cj]
lemma ev_cj (X) (F : RR N) : ev X (cj F) = conj (ev X F) := by
  induction F using MvPolynomial.induction_on with
  --> a✝ : ℂ  ⊢ (ev X) (cj (C a✝)) = (starRingEnd ℂ) ((ev X) (C a✝))
  | C => simp
  --> p q : MvPolynomial (Gen N) ℂ;  a : (ev X) (cj p) = (starRingEnd ℂ) ((ev X) p)
  --> b : (ev X) (cj q) = (starRingEnd ℂ) ((ev X) q)
  --> ⊢ (ev X) (cj (p + q)) = (starRingEnd ℂ) ((ev X) (p + q))
  | add p q a b => simp [a, b]
  --> p : MvPolynomial (Gen N) ℂ;  x : Gen N;  a : (ev X) (cj p) = (starRingEnd ℂ) ((ev X) p)
  --> ⊢ (ev X) (cj (p * MvPolynomial.X x)) = (starRingEnd ℂ) ((ev X) (p * MvPolynomial.X x))
  | mul_X p x a => rcases x with ⟨_ | _⟩ | ⟨_ | _⟩ | _ | _ <;> simp [a, cg, evg, conj_ee, -Complex.ofReal_exp]
lemma cj_DD (s i) (F : RR N) : cj (DD s i F) = DD (!s) i (cj F) := by
  induction F using MvPolynomial.induction_on with
  --> a✝ : ℂ  ⊢ cj ((DD s i) (C a✝)) = (DD (!s) i) (cj (C a✝))
  | C => simp
  --> p q : MvPolynomial (Gen N) ℂ;  a : cj ((DD s i) p) = (DD (!s) i) (cj p)
  --> b : cj ((DD s i) q) = (DD (!s) i) (cj q)  ⊢ cj ((DD s i) (p + q)) = (DD (!s) i) (cj (p + q))
  | add p q a b => simp [a, b]
  --> p : MvPolynomial (Gen N) ℂ;  x : Gen N;  a : cj ((DD s i) p) = (DD (!s) i) (cj p)
  --> ⊢ cj ((DD s i) (p * MvPolynomial.X x)) = (DD (!s) i) (cj (p * MvPolynomial.X x))
  | mul_X p x a => rcases x with ⟨_ | _⟩ | ⟨_ | _⟩ | _ | _ <;> cases s <;> simp [a, cg, DD_z, DD_u, DD_e, DD_g, lam]
lemma Od.star (h : Od p F) : Od p (cj F) := by
  induction h with
  --> a✝¹ : Od p✝ F✝;  a✝ : Od p✝ G✝;  a : Od p✝ (cj F✝);  b : Od p✝ (cj G✝)  ⊢ Od p✝ (cj (F✝ + G✝))
  | add _ _ a b => simpa using a.add b
  --> a✝¹ : Od p✝ F✝;  a✝ : Od q✝ G✝;  a : Od p✝ (cj F✝);  b : Od q✝ (cj G✝)  ⊢ Od (p✝ + q✝) (cj (F✝ * G✝))
  | mul _ _ a b => simpa using a.mul b
  --> a✝ : Od p✝ F✝;  h : p✝ ≤ q✝;  a : Od p✝ (cj F✝)  ⊢ Od q✝ (cj F✝)
  | mono _ h a => exact a.mono h
  --> c✝ : ℂ  ⊢ Od 0 (cj (C c✝))
  | c => rw [cj_C]; /-> ⊢ Od 0 (C ((starRingEnd ℂ) c✝)) -/ exact .c _
  --> s✝ : Bool;  i✝ : Fin N  ⊢ Od 0 (cj (gen (Gen.z s✝ i✝)))
  | z => rw [cj_X]; /-> ⊢ Od 0 (gen (cg (Gen.z s✝ i✝))) -/ exact .z ..
  --> k✝ : ℂ;  i✝ : Fin N  ⊢ Od 0 (cj (gen (Gen.e k✝ i✝)))
  | e => rw [cj_X]; /-> ⊢ Od 0 (gen (cg (Gen.e k✝ i✝))) -/ exact .e ..
  --> c✝ : ℝ;  i✝ j✝ : Fin N  ⊢ Od 0 (cj (gen (Gen.g c✝ i✝ j✝)))
  | g => rw [cj_X]; /-> ⊢ Od 0 (gen (cg (Gen.g c✝ i✝ j✝))) -/ exact .g ..
  --> s✝ : Bool;  i✝ j✝ : Fin N  ⊢ Od 1 (cj (gen (Gen.u s✝ i✝ j✝)))
  | u => rw [cj_X]; /-> ⊢ Od 1 (gen (cg (Gen.u s✝ i✝ j✝))) -/ exact .u ..

/-- Of order `p`, with only holomorphic poles. -/
inductive Oh : ℕ → RR N → Prop
  | c (c) : Oh 0 (C c)
  | z (s i) : Oh 0 (gen (.z s i))
  | e (k i) : Oh 0 (gen (.e k i))
  | g (c i j) : Oh 0 (gen (.g c i j))
  | u (i j : Fin N) : Oh 1 (gen (.u true i j))
  | add {p : ℕ} {F G : RR N} : Oh p F → Oh p G → Oh p (F + G)
  | mul {p q : ℕ} {F G : RR N} : Oh p F → Oh q G → Oh (p + q) (F * G)
  | mono {p q : ℕ} {F : RR N} : Oh p F → p ≤ q → Oh q F
lemma Oh.od (h : Oh p F) : Od p F := by
  induction h with
  --> a✝¹ : Oh p✝ F✝;  a✝ : Oh p✝ G✝;  a : Od p✝ F✝;  b : Od p✝ G✝  ⊢ Od p✝ (F✝ + G✝)
  | add _ _ a b => exact a.add b
  --> a✝¹ : Oh p✝ F✝;  a✝ : Oh q✝ G✝;  a : Od p✝ F✝;  b : Od q✝ G✝  ⊢ Od (p✝ + q✝) (F✝ * G✝)
  | mul _ _ a b => exact a.mul b
  --> a✝ : Oh p✝ F✝;  h : p✝ ≤ q✝;  a : Od p✝ F✝  ⊢ Od q✝ F✝
  | mono _ h a => exact a.mono h
  --> c✝ : ℂ  ⊢ Od 0 (C c✝)
  | c => exact .c _
  --> s✝ : Bool;  i✝ : Fin N  ⊢ Od 0 (gen (Gen.z s✝ i✝))
  | z => exact .z ..
  --> k✝ : ℂ;  i✝ : Fin N  ⊢ Od 0 (gen (Gen.e k✝ i✝))
  | e => exact .e ..
  --> c✝ : ℝ;  i✝ j✝ : Fin N  ⊢ Od 0 (gen (Gen.g c✝ i✝ j✝))
  | g => exact .g ..
  --> i✝ j✝ : Fin N  ⊢ Od 1 (gen (Gen.u true i✝ j✝))
  | u => exact .u ..
lemma Oh.cmul (h : Oh p F) (c) : Oh p (C c * F) := ((Oh.c c).mul h).mono (by simp)
lemma Oh.neg (h : Oh p F) : Oh p (-F) := by simpa using h.cmul (-1)
lemma Oh.sub (h : Oh p F) (k : Oh p G) : Oh p (F - G) := sub_eq_add_neg F G ▸ h.add k.neg
lemma Oh.zero : Oh p (0 : RR N) := by simpa using (Oh.c (N := N) 0).mono p.zero_le
lemma rsmul (r : ℝ) (F : RR N) : r • F = C (r : ℂ) * F := by rw [MvPolynomial.C_mul']; /-> ⊢ r • F = ↑r • F -/ rfl
lemma Oh.smul (h : Oh p F) (r : ℝ) : Oh p (r • F) := rsmul r F ▸ h.cmul _
lemma Oh.sum {ι} (s : Finset ι) {F : ι → RR N} (h : ∀ i ∈ s, Oh p (F i)) : Oh p (∑ i ∈ s, F i) :=
  sum_induction _ (Oh p) (fun _ _ => .add) .zero h
lemma Oh.D (h : Oh p F) (s : Bool) (i) : Oh (p + s.toNat) (DD s i F) := by
  induction h with
  --> c : ℂ  ⊢ Oh (0 + s.toNat) ((DD s i) (C c))
  | c c => simpa using Oh.zero
  --> ⊢ Oh (0 + s.toNat) ((DD s i) (gen (Gen.z s✝ i✝)))
  | z => rw [DD_z]; /-> ⊢ Oh (0 + s.toNat) (C (if s = s✝ then ↑(dl i i✝) else 0)) -/ exact (Oh.c _).mono (by simp)
  --> k✝ : ℂ  ⊢ Oh (0 + s.toNat) ((DD s i) (gen (Gen.e k✝ i✝)))
  | e => rw [DD_e]; /-> ⊢ Oh (0 + s.toNat) (C (↑(dl i i✝) * lam s k✝) * gen (Gen.e k✝ i✝)) -/ exact ((Oh.e _ _).cmul _).mono (by simp)
  --> c✝ : ℝ  ⊢ Oh (0 + s.toNat) ((DD s i) (gen (Gen.g c✝ i✝ j✝)))
  | g => rw [DD_g]; /-> ⊢ Oh (0 + s.toNat) (C (-↑|c✝| * (↑(dl i i✝) - ↑(dl i j✝))) * (gen (Gen.z (!s) i✝) - gen (Gen.z (!s) j✝)) * gen (Gen.g c✝ i✝ j✝)) -/ exact ((((Oh.z _ _).sub (.z _ _)).cmul _).mul (.g _ _ _)).mono (by simp)
  --> ⊢ Oh (1 + s.toNat) ((DD s i) (gen (Gen.u true i✝ j✝)))
  | u => rw [DD_u, sq]; cases s; /-> ⊢ Oh (1 + false.toNat) (C (if false = true then ↑(dl i j✝) - ↑(dl i i✝) else 0) * (gen (Gen.u true i✝ j✝) * gen (Gen.u true i✝ j✝))) -/ exacts [by simpa using Oh.zero, ((Oh.u _ _).mul (.u _ _)).cmul _]
  --> a✝¹ : Oh p✝ F✝;  a✝ : Oh p✝ G✝;  a : Oh (p✝ + s.toNat) ((DD s i) F✝)
  --> b : Oh (p✝ + s.toNat) ((DD s i) G✝)  ⊢ Oh (p✝ + s.toNat) ((DD s i) (F✝ + G✝))
  | add _ _ a b => simpa using a.add b
  --> h : Oh p✝ F✝;  k : Oh q✝ G✝;  a : Oh (p✝ + s.toNat) ((DD s i) F✝)
  --> b : Oh (q✝ + s.toNat) ((DD s i) G✝)  ⊢ Oh (p✝ + q✝ + s.toNat) ((DD s i) (F✝ * G✝))
  | mul h k a b => rw [DD_mul]; /-> ⊢ Oh (p✝ + q✝ + s.toNat) ((DD s i) F✝ * G✝ + F✝ * (DD s i) G✝) -/ exact ((a.mul k).mono (by omega)).add ((h.mul b).mono (by omega))
  --> a✝ : Oh p✝ F✝;  h : p✝ ≤ q✝;  a : Oh (p✝ + s.toNat) ((DD s i) F✝)  ⊢ Oh (q✝ + s.toNat) ((DD s i) F✝)
  | mono _ h a => exact a.mono (by omega)

lemma Oh.D0 (h : Oh p F) (e : p = 0) (i) : Oh 0 (DD true i F) := by
  induction h with
  --> c : ℂ;  e : 0 = 0  ⊢ Oh 0 ((DD true i) (C c))
  | c c => simpa using Oh.zero
  --> s✝ : Bool;  e : 0 = 0  ⊢ Oh 0 ((DD true i) (gen (Gen.z s✝ i✝)))
  | z => rw [DD_z]; /-> ⊢ Oh 0 (C (if true = s✝ then ↑(dl i i✝) else 0)) -/ exact Oh.c _
  --> k✝ : ℂ;  e : 0 = 0  ⊢ Oh 0 ((DD true i) (gen (Gen.e k✝ i✝)))
  | e => rw [DD_e]; /-> ⊢ Oh 0 (C (↑(dl i i✝) * lam true k✝) * gen (Gen.e k✝ i✝)) -/ exact (Oh.e _ _).cmul _
  --> c✝ : ℝ;  e : 0 = 0  ⊢ Oh 0 ((DD true i) (gen (Gen.g c✝ i✝ j✝)))
  | g => rw [DD_g]; /-> ⊢ Oh 0 (C (-↑|c✝| * (↑(dl i i✝) - ↑(dl i j✝))) * (gen (Gen.z (!true) i✝) - gen (Gen.z (!true) j✝)) * gen (Gen.g c✝ i✝ j✝)) -/ exact (((Oh.z _ _).sub (.z _ _)).cmul _).mul (.g _ _ _)
  --> e : 1 = 0  ⊢ Oh 0 ((DD true i) (gen (Gen.u true i✝ j✝)))
  | u => omega
  --> a✝¹ : Oh p✝ F✝;  a✝ : Oh p✝ G✝;  a : p✝ = 0 → Oh 0 ((DD true i) F✝)
  --> b : p✝ = 0 → Oh 0 ((DD true i) G✝);  e : p✝ = 0  ⊢ Oh 0 ((DD true i) (F✝ + G✝))
  | add _ _ a b => simpa using (a e).add (b e)
  --> h : Oh p✝ F✝;  k : Oh q✝ G✝;  a : p✝ = 0 → Oh 0 ((DD true i) F✝);  b : q✝ = 0 → Oh 0 ((DD true i) G✝)
  --> e : p✝ + q✝ = 0  ⊢ Oh 0 ((DD true i) (F✝ * G✝))
  | mul h k a b => rw [DD_mul]; /-> ⊢ Oh 0 ((DD true i) F✝ * G✝ + F✝ * (DD true i) G✝) -/ exact (((a (by omega)).mul k).mono (by omega)).add ((h.mul (b (by omega))).mono (by omega))
  --> a✝ : Oh p✝ F✝;  h : p✝ ≤ q✝;  a : p✝ = 0 → Oh 0 ((DD true i) F✝);  e : q✝ = 0
  --> ⊢ Oh 0 ((DD true i) F✝)
  | mono _ h a => exact a (by omega)

/-- Creation and annihilation operators, with the length `r` as the unit. -/
def Cr (α r : ℝ) (i : Fin N) : Module.End ℝ (RR N) where
  toFun F := r • AA α true i F
  map_add' F G := by simp only [rsmul, AA, map_add]; /-> ⊢ C ↑r * -((DD true i) F + (DD true i) G + C ↑α * (F + G) * YY true i) = C ↑r * -((DD true i) F + C ↑α * F * YY true i) + C ↑r * -((DD true i) G + C ↑α * G * YY true i) -/ ring
  map_smul' c F := by simp only [rsmul, AA, DD_mul, DD_C, RingHom.id_apply]; /-> ⊢ C ↑r * -(0 * F + C ↑c * (DD true i) F + C ↑α * (C ↑c * F) * YY true i) = C ↑c * (C ↑r * -((DD true i) F + C ↑α * F * YY true i)) -/ ring
def An (r : ℝ) (i : Fin N) : Module.End ℝ (RR N) where
  toFun F := r • DD false i F
  map_add' F G := by simp
  map_smul' c F := by simp only [rsmul, DD_mul, DD_C, RingHom.id_apply]; /-> ⊢ C ↑r * (0 * F + C ↑c * (DD false i) F) = C ↑c * (C ↑r * (DD false i) F) -/ ring
lemma Cr_apply (α r i) (F : RR N) : Cr α r i F = C (r : ℂ) * AA α true i F := rsmul ..
lemma An_apply (r i) (F : RR N) : An r i F = C (r : ℂ) * DD false i F := rsmul ..
lemma Oh.an (h : Oh p F) (r i) : Oh p (An r i F) := (h.D false i).smul r
lemma Oh.cr (h : Oh p F) (α r i) : Oh (p + 1) (Cr α r i F) :=
  ((h.D true i).add ((h.cmul _).mul ((Oh.sum _ fun _ _ => .u _ _).sub ((Oh.z _ _).mono (by simp))))).neg.smul r
lemma pow_app (A : Module.End ℝ (RR N)) (n F) : (A ^ (n + 1)) F = A ((A ^ n) F) := by rw [pow_succ']; /-> ⊢ (A * A ^ n) F = A ((A ^ n) F) -/ rfl
lemma Oh.anp (h : Oh p F) (r i) : ∀ n, Oh p ((An r i ^ n) F)
  | 0 => h
  | n + 1 => by rw [pow_app]; /-> ⊢ Oh p ((An r i) ((An r i ^ n) F)) -/ exact (h.anp r i n).an r i
lemma Oh.crp (h : Oh p F) (α r i) : ∀ n, Oh (p + n) ((Cr α r i ^ n) F)
  | 0 => h
  | n + 1 => by rw [pow_app]; /-> ⊢ Oh (p + (n + 1)) ((Cr α r i) ((Cr α r i ^ n) F)) -/ exact (h.crp α r i n).cr α r i
lemma An_Cr (α r) (i j : Fin N) (F) : An r i (Cr α r j F) = Cr α r j (An r i F) + (α * r ^ 2 * dl i j) • F := by
  have hY : DD false i (YY true j) = -C (dl i j : ℂ) := by simp [YY, DD_u, DD_z]
  simp only [An_apply, Cr_apply, DD_mul, DD_C, D_A, hY, rsmul]; simp [AA]; /-> ⊢ C ↑r * (C ↑r * (-(C ↑α * (DD false i) F * YY true j) + -(DD true j) ((DD false i) F) + C ↑α * F * C ↑(dl i j))) = C ↑r * (-(C ↑α * (C ↑r * (DD false i) F) * YY true j) + -(C ↑r * (DD true j) ((DD false i) F))) + C ↑α * C ↑r ^ 2 * C ↑(dl i j) * F -/ ring
lemma An_Crp (α r) (i j : Fin N) (F) (n : ℕ) : An r i ((Cr α r j ^ n) F) =
    (Cr α r j ^ n) (An r i F) + (n * (α * r ^ 2 * dl i j)) • (Cr α r j ^ (n - 1)) F := by
  induction n with
  --> ⊢ (An r i) ((Cr α r j ^ 0) F) = (Cr α r j ^ 0) ((An r i) F) + (↑0 * (α * r ^ 2 * dl i j)) • (Cr α r j ^ (0 - 1)) F
  | zero => simp
  | succ n ih =>
    --> ih : (An r i) ((Cr α r j ^ n) F) = (Cr α r j ^ n) ((An r i) F) + (↑n * (α * r ^ 2 * dl i j)) • (Cr α r j ^ (n - 1)) F
    --> ⊢ (An r i) ((Cr α r j ^ (n + 1)) F) = (Cr α r j ^ (n + 1)) ((An r i) F) + (↑(n + 1) * (α * r ^ 2 * dl i j)) • (Cr α r j ^ (n + 1 - 1)) F
    rw [pow_app, An_Cr, ih, pow_app]
    --> ⊢ (Cr α r j) ((Cr α r j ^ n) ((An r i) F) + (↑n * (α * r ^ 2 * dl i j)) • (Cr α r j ^ (n - 1)) F) + (α * r ^ 2 * dl i j) • (Cr α r j ^ n) F = (Cr α r j) ((Cr α r j ^ n) ((An r i) F)) + …
    cases n <;> simp [pow_app]; module
lemma An_ne (α r) {i j : Fin N} (h : i ≠ j) (F) (n : ℕ) : An r i ((Cr α r j ^ n) F) = (Cr α r j ^ n) (An r i F) := by
  simp [An_Crp, dl, h]

def ip (α : ℝ) : RR N →ₗ[ℝ] RR N →ₗ[ℝ] ℝ := LinearMap.mk₂ ℝ (fun F G => (Ex α (F * cj G)).re)
  (by simp [add_mul]) (by simp [rsmul, mul_assoc, Ex_C]) (by simp [mul_add])
  (by simp [rsmul, mul_left_comm _ (C _), Ex_C])
lemma ip_apply (F G : RR N) : ip α F G = (Ex α (F * cj G)).re := rfl

variable [Fact (3 ≤ N)]

lemma ip_eq (h : Oh p F) (k : Oh q G) (o : Ok α (p + q)) :
    (Integrable fun X => (ev X F * conj (ev X G)).re * W α X) ∧ ip α F G = ∫ X, (ev X F * conj (ev X G)).re * W α X := by
  have := h.od.mul k.od.star
  --> this : Od (p + q) (F * cj G)
  have i := (this.int o).re
  --> i : Integrable (fun x => RCLike.re ((ev x) (F * cj G) * ↑(W α x))) volume
  rw [ip_apply, this.ex o, ← RCLike.re_to_complex, ← integral_re (this.int o)]
  --> ⊢ … ∧ ∫ (x : Cfg N), RCLike.re ((ev x) (F * cj G) * ↑(W α x)) = …
  simpa only [map_mul, ev_cj, RCLike.re_to_complex, Complex.re_mul_ofReal, and_true] using i
lemma ip_self (h : Oh p F) (o : Ok α (p + p)) : 0 ≤ ip α F F := by
  rw [(ip_eq h h o).2]
  --> ⊢ 0 ≤ ∫ (X : Cfg N), ((ev X) F * (starRingEnd ℂ) ((ev X) F)).re * W α X
  exact integral_nonneg fun X => mul_nonneg (by rw [Complex.mul_conj]; exact Complex.normSq_nonneg _) (W_pos α X).le
lemma ip_comm (h : Oh p F) (k : Oh q G) (o : Ok α (p + q)) : ip α F G = ip α G F := by
  rw [(ip_eq h k o).2, (ip_eq k h (o.mono (by omega))).2]; /-> ⊢ ∫ (X : Cfg N), ((ev X) F * (starRingEnd ℂ) ((ev X) G)).re * W α X = ∫ (X : Cfg N), ((ev X) G * (starRingEnd ℂ) ((ev X) F)).re * W α X -/ simp [mul_comm]
lemma ip_left (h : Oh p F) (k : Oh q G) (o : Ok α (p + q + 1)) (r i) : ip α (Cr α r i F) G = ip α F (An r i G) := by
  simp only [ip_apply, Cr_apply, An_apply, map_mul, cj_C, cj_DD, mul_assoc, mul_left_comm F, Ex_C, adj h.od k.od.star o,
    Complex.conj_ofReal, Bool.not_false]
lemma ip_right (h : Oh p F) (k : Oh q G) (o : Ok α (p + q + 1)) (r i) : ip α F (Cr α r i G) = ip α (An r i F) G := by
  rw [ip_comm h (k.cr α r i) o, ip_left k h (o.mono (by omega)), ip_comm k (h.an r i) (o.mono (by omega))]

lemma ip_wick (r) (i : Fin N) {f g : ℕ → RR N} (h : ∀ m, Oh p (f m)) (k : ∀ m, Oh q (g m))
    (df : ∀ m, An r i (f m) = f (m + 1)) (dg : ∀ m, An r i (g m) = g (m + 1)) {a b} (ha : a ≤ 3) (hb : b ≤ 3)
    (o : Ok α (p + q + (a + b))) : ip α ((Cr α r i ^ a) (f 0)) ((Cr α r i ^ b) (g 0)) =
      ∑ c ∈ range (min a b + 1), wick (α * r ^ 2) a b c * ip α (f (b - c)) (g (a - c)) := by
  let T (c d m n : ℕ) := ip α ((Cr α r i ^ c) (f m)) ((Cr α r i ^ d) (g n))
  have r1 {c d m n} (e : c + d + 1 ≤ a + b) : T (c + 1) d m n = T c d m (n + 1) + d * (α * r ^ 2) * T c (d - 1) m n := by
    simp only [T]
    --> ⊢ ((ip α) ((Cr α r i ^ (c + 1)) (f m))) ((Cr α r i ^ d) (g n)) = ((ip α) ((Cr α r i ^ c) (f m))) ((Cr α r i ^ d) (g (n + 1))) + ↑d * (α * r ^ 2) * ((ip α) ((Cr α r i ^ c) (f m))) ((Cr α r i ^ (d - 1)) (g n))
    rw [pow_app, ip_left ((h _).crp ..) ((k _).crp ..) (o.mono (by omega)), An_Crp]; /-> ⊢ ((ip α) ((Cr α r i ^ c) (f m))) ((Cr α r i ^ d) ((An r i) (g n)) + (↑d * (α * r ^ 2 * dl i i)) • (Cr α r i ^ (d - 1)) (g n)) = … -/ simp [dg, dl]
  have r2 {d m n} (e : d + 1 ≤ a + b) : T 0 (d + 1) m n = T 0 d (m + 1) n := by
    simp only [T, pow_zero, Module.End.one_apply]
    --> ⊢ ((ip α) (f m)) ((Cr α r i ^ (d + 1)) (g n)) = ((ip α) (f (m + 1))) ((Cr α r i ^ d) (g n))
    rw [pow_app, ip_right (h _) ((k _).crp ..) (o.mono (by omega)), df]
  change T a b 0 0 = ∑ c ∈ _, _ * T 0 0 (b - c) (a - c)
  --> ⊢ T a b 0 0 = ∑ c ∈ range (min a b + 1), wick (α * r ^ 2) a b c * T 0 0 (b - c) (a - c)
  clear_value T
  interval_cases a <;> interval_cases b <;> simp [r1, r2, sum_range_succ, wick, Nat.choose, Nat.factorial] <;> ring

lemma ip_sum (r) (S : Finset (Fin N)) {f g : Fin N → ℕ → ℕ → RR N} (h : ∀ j n m, Oh 0 (f j n m)) (k : ∀ j n m, Oh 0 (g j n m))
    (df : ∀ i ∈ S, ∀ j n m, An r i (f j n m) = dl i j • f j n (m + 1))
    (dg : ∀ i ∈ S, ∀ j n m, An r i (g j n m) = dl i j • g j n (m + 1)) {a b} (ha : a ≤ 3) (hb : b ≤ 3)
    (o : Ok α (a + b)) (x y : ℂ) (m m' : ℕ) :
    ip α (C x + ∑ j ∈ S, ∑ n ∈ range (a + 1), (Cr α r j ^ n) (f j n m)) (C y + ∑ j ∈ S, ∑ n ∈ range (b + 1), (Cr α r j ^ n) (g j n m')) =
    ip α (C x : RR N) (C y) + ∑ j ∈ S, (ip α (f j 0 m) (C y) + ip α (g j 0 m') (C x) +
      ∑ n ∈ range (a + 1), ∑ n' ∈ range (b + 1), ∑ e ∈ range (min n n' + 1),
        wick (α * r ^ 2) n n' e * ip α (f j n (m + (n' - e))) (g j n' (m' + (n - e))) +
      ∑ l ∈ S.erase j, ip α (f j 0 m) (g l 0 m')) := by
  have kill {a b} (o : Ok α (a + b)) {G} (hG : Oh b G) {j} (z : An r j G = 0) {u : ℕ → RR N} (hu : ∀ n, Oh 0 (u n)) :
      ip α (∑ n ∈ range (a + 1), (Cr α r j ^ n) (u n)) G = ip α (u 0) G := by
    rw [LinearMap.map_sum₂, sum_range_succ', sum_eq_zero fun n hn => ?_]
    --> ⊢ 0 + ((ip α) ((Cr α r j ^ 0) (u 0))) G = ((ip α) (u 0)) G
    · simp
    --> n : ℕ;  hn : n ∈ range a  ⊢ ((ip α) ((Cr α r j ^ (n + 1)) (u (n + 1)))) G = 0
    rw [pow_app, ip_left ((hu _).crp ..) hG (o.mono (by grind)), z, map_zero]
  have oF (j) : Oh a (∑ n ∈ range (a + 1), (Cr α r j ^ n) (f j n m)) := .sum _ fun n hn => ((h ..).crp ..).mono (by grind)
  have oG (j) : Oh b (∑ n ∈ range (b + 1), (Cr α r j ^ n) (g j n m')) := .sum _ fun n hn => ((k ..).crp ..).mono (by grind)
  have oa : Ok α (a + 0) := o.mono (by omega)
  have ob : Ok α (b + 0) := o.mono (by omega)
  have aC (j : Fin N) (x) : An r j (C x) = 0 := by simp [An_apply]
  rw [LinearMap.map_add₂, map_add, map_sum, LinearMap.map_sum₂, add_assoc, ← sum_add_distrib]
  --> ⊢ ((ip α) (C x)) (C y) + ∑ x_1 ∈ S, (((ip α) (C x)) (∑ n ∈ range (b + 1), (Cr α r x_1 ^ n) (g x_1 n m')) + ((ip α) (∑ n ∈ range (a + 1), (Cr α r x_1 ^ n) (f x_1 n m))) …) = …
  congr 1; refine sum_congr rfl fun j hj => ?_
  --> j : Fin N;  hj : j ∈ S
  --> ⊢ ((ip α) (C x)) (∑ n ∈ range (b + 1), (Cr α r j ^ n) (g j n m')) + ((ip α) (∑ n ∈ range (a + 1), (Cr α r j ^ n) (f j n m))) … = … + …
  rw [← add_sum_erase _ _ hj, map_add, map_add, ← ip_comm (oG j) (.c x) ob, kill ob (.c x) (aC ..) fun _ => k ..,
    kill oa (.c y) (aC ..) fun _ => h .., add_left_comm, ← add_assoc, ← add_assoc]
  --> ⊢ … + ((ip α) (∑ n ∈ range (a + 1), (Cr α r j ^ n) (f j n m))) (∑ n ∈ range (b + 1), (Cr α r j ^ n) (g j n m')) + ((ip α) (∑ n ∈ range (a + 1), (Cr α r j ^ n) (f j n m))) (∑ x ∈ S.erase j, ∑ n ∈ range (b + 1), (Cr α r x ^ n) (g x n m')) = ((ip α) (f j 0 m)) (C y) + ((ip α) (g j 0 m')) (C x) + … + …
  congr 1
  --> ⊢ ((ip α) (f j 0 m)) (C y) + ((ip α) (g j 0 m')) (C x) + ((ip α) (∑ n ∈ range (a + 1), (Cr α r j ^ n) (f j n m))) (∑ n ∈ range (b + 1), (Cr α r j ^ n) (g j n m')) = ((ip α) (f j 0 m)) (C y) + ((ip α) (g j 0 m')) (C x) + ∑ n ∈ range (a + 1), ∑ n' ∈ range (b + 1), ∑ e ∈ range (min n n' + 1), wick (α * r ^ 2) n n' e * ((ip α) (f j n (m + (n' - e)))) (g j n' (m' + (n - e)))
  · rw [LinearMap.map_sum₂]; congr 1; refine sum_congr rfl fun n hn => ?_
    --> n : ℕ;  hn : n ∈ range (a + 1)  ⊢ ((ip α) ((Cr α r j ^ n) (f j n m))) … = …
    rw [map_sum]; refine sum_congr rfl fun n' hn' => ?_
    --> n' : ℕ;  hn' : n' ∈ range (b + 1)
    --> ⊢ ((ip α) ((Cr α r j ^ n) (f j n m))) ((Cr α r j ^ n') (g j n' m')) = …
    exact ip_wick r j (f := fun d => f j n (m + d)) (g := fun d => g j n' (m' + d)) (fun _ => h ..) (fun _ => k ..)
      (by simp [df j hj, dl, add_assoc]) (by simp [dg j hj, dl, add_assoc]) (by grind) (by grind) (o.mono (by grind))
  --> ⊢ ((ip α) (∑ n ∈ range (a + 1), (Cr α r j ^ n) (f j n m))) (∑ x ∈ S.erase j, ∑ n ∈ range (b + 1), (Cr α r x ^ n) (g x n m')) = ∑ l ∈ S.erase j, ((ip α) (f j 0 m)) (g l 0 m')
  rw [map_sum]; refine sum_congr rfl fun l hl => ?_
  --> l : Fin N;  hl : l ∈ S.erase j
  --> ⊢ … (∑ n ∈ range (b + 1), (Cr α r l ^ n) (g l n m')) = ((ip α) (f j 0 m)) (g l 0 m')
  obtain ⟨e, hl⟩ := mem_erase.1 hl
  --> e : l ≠ j;  hl : l ∈ S
  rw [kill o (oG l) (by simp [An_ne _ _ e.symm, dg j hj, dl, e.symm]) fun _ => h .., ← ip_comm (oG l) (h ..) ob,
    kill ob (h ..) (by simp [df l hl, dl, e]) fun _ => k .., ip_comm (k ..) (h ..) (o.mono (by omega))]

/-! ## Amplitudes that are polynomials times Gaussians -/

abbrev P4 := MvPolynomial (Fin 4) ℝ
open MvPolynomial (aeval pderiv) in
def der (w : ℕ → ℝ) (P : P4) : P4 :=
  w 0 • (.X 0 * P) + w 1 • pderiv 1 P + w 2 • (.X 2 * P) + w 3 • pderiv 3 P
def e4 (z w : ℂ) : P4 →ₐ[ℝ] ℂ := MvPolynomial.aeval ![z, conj z, w, conj w]

lemma An_mul (r i) (F G : RR N) : An r i (F * G) = An r i F * G + F * An r i G := by
  simp only [An_apply, DD_mul]; /-> ⊢ C ↑r * ((DD false i) F * G + F * (DD false i) G) = C ↑r * (DD false i) F * G + F * (C ↑r * (DD false i) G) -/ ring

lemma der_aeval (D : Module.End ℝ (RR N)) (hD : ∀ F G, D (F * G) = D F * G + F * D G) (x : Fin 4 → RR N) (E) (w : ℕ → ℝ) (c : ℝ)
    (hx : ∀ v, D (x v) = C (c * ![0, w 1, 0, w 3] v : ℂ)) (hE : D E = c • (w 0 • x 0 + w 2 • x 2) * E) (P : P4) :
    D (P.aeval x * E) = c • ((der w P).aeval x * E) := by
  induction P using MvPolynomial.induction_on with
  | C a =>
    --> a : ℝ  ⊢ D ((MvPolynomial.aeval x) (C a) * E) = c • ((MvPolynomial.aeval x) (der w (C a)) * E)
    rw [MvPolynomial.aeval_C, ← Algebra.smul_def, map_smul, hE]; simp [der]; simp [rsmul]; /-> ⊢ C ↑a * ((C ↑c * (C ↑(w 0) * x 0) + C ↑c * (C ↑(w 2) * x 2)) * E) = C ↑c * ((C ↑(w 0) * (x 0 * C ↑a) + C ↑(w 2) * (x 2 * C ↑a)) * E) -/ ring
  --> p q : MvPolynomial (Fin 4) ℝ
  --> a : D ((MvPolynomial.aeval x) p * E) = c • ((MvPolynomial.aeval x) (der w p) * E)
  --> b : D ((MvPolynomial.aeval x) q * E) = c • ((MvPolynomial.aeval x) (der w q) * E)
  --> ⊢ D ((MvPolynomial.aeval x) (p + q) * E) = c • ((MvPolynomial.aeval x) (der w (p + q)) * E)
  | add p q a b => simp only [map_add, add_mul, a, b, der, mul_add, smul_add]; ring
  | mul_X p v a =>
    --> p : MvPolynomial (Fin 4) ℝ;  v : Fin 4
    --> a : D ((MvPolynomial.aeval x) p * E) = c • ((MvPolynomial.aeval x) (der w p) * E)
    --> ⊢ D ((MvPolynomial.aeval x) (p * MvPolynomial.X v) * E) = c • ((MvPolynomial.aeval x) (der w (p * MvPolynomial.X v)) * E)
    rw [map_mul (MvPolynomial.aeval x), mul_right_comm, hD, a, MvPolynomial.aeval_X, hx]
    --> ⊢ c • ((MvPolynomial.aeval x) (der w p) * E) * x v + (MvPolynomial.aeval x) p * E * C (↑c * ↑(![0, w 1, 0, w 3] v)) = …
    fin_cases v <;> simp [der] <;> simp [rsmul, -mul_eq_mul_left_iff] <;> ring

lemma oh_aeval {x : Fin 4 → RR N} (h : ∀ v, Oh 0 (x v)) (P : P4) : Oh 0 (P.aeval x) := by
  induction P using MvPolynomial.induction_on with
  --> a : ℝ  ⊢ Oh 0 ((MvPolynomial.aeval x) (C a))
  | C a => simpa using Oh.c _
  --> p q : MvPolynomial (Fin 4) ℝ;  a : Oh 0 ((MvPolynomial.aeval x) p)
  --> b : Oh 0 ((MvPolynomial.aeval x) q)  ⊢ Oh 0 ((MvPolynomial.aeval x) (p + q))
  | add p q a b => simpa using a.add b
  --> p : MvPolynomial (Fin 4) ℝ;  v : Fin 4;  a : Oh 0 ((MvPolynomial.aeval x) p)
  --> ⊢ Oh 0 ((MvPolynomial.aeval x) (p * MvPolynomial.X v))
  | mul_X p v a => simpa using a.mul (h v)
lemma ev_aeval {x : Fin 4 → RR N} {X z w} (h : ∀ v, ev X (x v) = ![z, conj z, w, conj w] v) (P : P4) :
    ev X (P.aeval x) = e4 z w P := by
  induction P using MvPolynomial.induction_on with
  --> a : ℝ  ⊢ (ev X) ((MvPolynomial.aeval x) (C a)) = (e4 z w) (C a)
  | C a => simp
  --> p q : MvPolynomial (Fin 4) ℝ;  a : (ev X) ((MvPolynomial.aeval x) p) = (e4 z w) p
  --> b : (ev X) ((MvPolynomial.aeval x) q) = (e4 z w) q
  --> ⊢ (ev X) ((MvPolynomial.aeval x) (p + q)) = (e4 z w) (p + q)
  | add p q a b => simp only [map_add, a, b]
  --> p : MvPolynomial (Fin 4) ℝ;  v : Fin 4;  a : (ev X) ((MvPolynomial.aeval x) p) = (e4 z w) p
  --> ⊢ (ev X) ((MvPolynomial.aeval x) (p * MvPolynomial.X v)) = (e4 z w) (p * MvPolynomial.X v)
  | mul_X p v a => simp only [map_mul, a, MvPolynomial.aeval_X, h, e4]

/-- The position of `j` relative to `i`, in units of `r`. -/
def rel (r : ℝ) (X : Cfg N) (i j : Fin N) : ℂ := (X j - X i) / r
def zr (r : ℝ) (s : Bool) (i j : Fin N) : RR N := C (r⁻¹ : ℂ) * (gen (.z s j) - gen (.z s i))
lemma oh_zr (r s) (i j : Fin N) : Oh 0 (zr r s i j) := ((Oh.z ..).sub (.z ..)).cmul _
lemma ev_zr (r X) (i j : Fin N) : ev X (zr r true i j) = rel r X i j ∧ ev X (zr r false i j) = conj (rel r X i j) := by
  simp [zr, rel, evg, inv_mul_eq_div]
lemma An_zr {r} (h : r ≠ 0) (l i j : Fin N) : An r l (zr r true i j) = 0 ∧ An r l (zr r false i j) = C (dl l j - dl l i : ℂ) := by
  simp only [An_apply, zr, DD_mul, DD_C, zero_mul, zero_add, ← mul_assoc, ← map_mul, mul_inv_cancel₀ (Complex.ofReal_ne_zero.2 h)]
  --> ⊢ C 1 * (DD false l) (gen (Gen.z true j) - gen (Gen.z true i)) = 0 ∧ C 1 * (DD false l) (gen (Gen.z false j) - gen (Gen.z false i)) = C (↑(dl l j) - ↑(dl l i))
  simp [DD_z]
def gs (r c : ℝ) (i j : Fin N) : RR N := gen (.g (c / r ^ 2) j i)
lemma An_gs {r c} (h : r ≠ 0) (hc : 0 ≤ c) (l i j : Fin N) :
    An r l (gs r c i j) = C (-c * (dl l j - dl l i) : ℂ) * zr r true i j * gs r c i j := by
  simp only [An_apply, gs, DD_g, zr, ← mul_assoc, ← map_mul, abs_of_nonneg (show 0 ≤ c / r ^ 2 by positivity)]
  --> ⊢ C (↑r * -↑(c / r ^ 2) * (↑(dl l j) - ↑(dl l i))) * (gen (Gen.z (!false) j) - gen (Gen.z (!false) i)) * gen (Gen.g (c / r ^ 2) j i) = C (-↑c * (↑(dl l j) - ↑(dl l i)) * (↑r)⁻¹) * (gen (Gen.z true j) - gen (Gen.z true i)) * gen (Gen.g (c / r ^ 2) j i)
  have := Complex.ofReal_ne_zero.2 h
  --> this : ↑r ≠ 0
  congr 3; push_cast; /-> ⊢ ↑r * -(↑c / ↑r ^ 2) * (↑(dl l j) - ↑(dl l i)) = -↑c * (↑(dl l j) - ↑(dl l i)) * (↑r)⁻¹ -/ field_simp
lemma ev_gs {r c} (hc : 0 ≤ c) (X) (i j : Fin N) : ev X (gs r c i j) = Real.exp (-c * ‖rel r X i j‖ ^ 2) := by
  simp only [gs, MvPolynomial.eval_X, evg, abs_of_nonneg (show 0 ≤ c / r ^ 2 by positivity)]
  --> ⊢ ↑(Real.exp (-(c / r ^ 2) * ‖X j - X i‖ ^ 2)) = ↑(Real.exp (-c * ‖rel r X i j‖ ^ 2))
  congr 2; simp [rel, div_pow]; /-> ⊢ c / r ^ 2 * ‖X j - X i‖ ^ 2 = c * (‖X j - X i‖ ^ 2 / r ^ 2) -/ ring

def pw (P : P4) (z k : ℂ) : ℂ := e4 z k P * (Real.exp (-(1 / 2) * ‖z‖ ^ 2) * ee k z)
def dE : ℕ → P4 → P4
  | 0, P => P
  | m + 1, P => der (fun v => if v = 0 then -(1 / 2) else if v = 3 then 0 else 1) (dE m P)
def dS (m : ℕ) (P : P4) : P4 := if m = 0 then P else 0

def wsum (B : ℝ) (a b : ℕ) (f : ℕ → ℕ → ℕ → ℝ) : ℝ :=
  ∑ x ∈ range (a + 1), ∑ y ∈ range (b + 1), ∑ c ∈ range (min x y + 1), wick B x y c * f x y c

/-- What remains of a square around the particle `i`, after integrating by parts. -/
def palm (I : ℂ → ℂ → P4 → P4 → ℝ) (B : ℝ) (o nb : ℕ) (P : ℕ → ℕ → P4) (S : ℕ → P4) (i : Fin N) (z : Fin N → ℂ) : ℝ :=
  wsum B nb nb fun b b' c => I 0 0 (dS (b' - c) (S b)) (dS (b - c) (S b')) + ∑ j ∈ univ.erase i,
    (I (z j) 0 (dE (b' - c) (P b 0)) (dS (b - c) (S b')) + I (z j) 0 (dE (b - c) (P b' 0)) (dS (b' - c) (S b)) +
    (wsum B (o - b) (o - b') fun n n' e => I (z j) (z j) (dE (b' - c + (n' - e)) (P b n)) (dE (b - c + (n - e)) (P b' n'))) +
    ∑ l ∈ (univ.erase i).erase j, I (z j) (z l) (dE (b' - c) (P b 0)) (dE (b - c) (P b' 0)))

/-- `f` is integrable, with the integral `v`. -/
def HI {T} [MeasurableSpace T] (μ : Measure T) (w f : T → ℝ) (v : ℝ) : Prop :=
  Integrable (fun x => f x * w x) μ ∧ v = ∫ x, f x * w x ∂μ
section HI
variable {T : Type} [MeasurableSpace T] {μ : Measure T} {w f g : T → ℝ} {a b : ℝ}
lemma HI.add (h : HI μ w f a) (k : HI μ w g b) : HI μ w (fun x => f x + g x) (a + b) := by
  simp only [HI, add_mul]; /-> ⊢ Integrable (fun x => f x * w x + g x * w x) μ ∧ a + b = ∫ (x : T), f x * w x + g x * w x ∂μ -/ exact ⟨h.1.add k.1, by rw [integral_add h.1 k.1, h.2, k.2]⟩
lemma HI.mul (h : HI μ w f a) (c) : HI μ w (fun x => c * f x) (c * a) := by
  simp only [HI, mul_assoc]; /-> ⊢ Integrable (fun x => c * (f x * w x)) μ ∧ c * a = ∫ (x : T), c * (f x * w x) ∂μ -/ exact ⟨h.1.const_mul c, by rw [integral_const_mul, h.2]⟩
lemma HI.sum {ι} {s : Finset ι} {f : ι → T → ℝ} {v : ι → ℝ} (h : ∀ i, HI μ w (f i) (v i)) :
    HI μ w (fun x => ∑ i ∈ s, f i x) (∑ i ∈ s, v i) := by
  simp only [HI, sum_mul]
  --> ⊢ Integrable (fun x => ∑ i ∈ s, f i x * w x) μ ∧ ∑ i ∈ s, v i = ∫ (x : T), ∑ i ∈ s, f i x * w x ∂μ
  exact ⟨integrable_finsetSum _ fun i _ => (h i).1, by rw [integral_finsetSum _ fun i _ => (h i).1]; /-> ⊢ ∑ i ∈ s, v i = ∑ i ∈ s, ∫ (a : T), f i a * w a ∂μ -/ exact sum_congr rfl fun i _ => (h i).2⟩
lemma HI.wsum {B a b} {f : ℕ → ℕ → ℕ → T → ℝ} {v : ℕ → ℕ → ℕ → ℝ} (h : ∀ i j k, HI μ w (f i j k) (v i j k)) :
    HI μ w (fun x => wsum B a b fun i j k => f i j k x) (wsum B a b v) :=
  .sum fun _ => .sum fun _ => .sum fun _ => (h ..).mul _
end HI

end OCP
end

/-! # The inequalities around a given particle -/
noncomputable section
namespace OCP
open MeasureTheory Finset Filter Topology Function
open scoped ComplexConjugate
open MvPolynomial (C)
variable {N : ℕ} {α : ℝ} {p q : ℕ} {F G : RR N} [Fact (3 ≤ N)]

/-! ## Three derivatives for `1 < α ≤ 2`, by analytic continuation -/

lemma l2_yy3 (α : ℝ) (i : Fin N) :
    L2 1 fun o : Om N => yy α i o.1 3 + α * (α - 1) * (α - 2) * ∑ j, uu (i, j) o.1 ^ 3 := by
  have b1 (i : Fin N) := Bd.sum univ fun j _ => bd_uu (i, j)
  --> b1 : ∀ (i : Fin N), Bd uu 1 fun X => ∑ i_1, uu (i, i_1) X
  have b2 (i : Fin N) := Bd.sum univ fun j _ => (bd_uu (i, j)).pow 2
  --> b2 : ∀ (i : Fin N), Bd uu (1 * 2) fun X => ∑ i_1, uu (i, i_1) X ^ 2
  have l1 (i) : L2 1 fun o : Om N => force i o.1 ^ 3 - ∑ j, uu (i, j) o.1 ^ 3 := by
    refine ((L2.sum univ fun j => .sum univ fun k => .sum univ (l2_111 i j k)).add
      (((Bd.coord i).star.neg.mul0 ((((b1 i).pow 2).add ((bd_force i).pow 2)).add ((b1 i).mul (bd_force i)))).l2 ok4)).congr fun o => ?_
    --> o : Om N
    --> ⊢ ∑ i_1, ∑ i_2, ∑ i_3, (uu (i, i_1) o.1 * (uu (i, i_2) o.1 * uu (i, i_3) o.1) - if i_1 = i_2 then if i_2 = i_3 then uu (i, i_1) o.1 ^ 3 else 0 else 0) + -(starRingEnd ℂ) (o.1 i) * ((∑ i_1, uu (i, i_1) o.1) ^ 2 + force i o.1 ^ 2 + (∑ i_1, uu (i, i_1) o.1) * force i o.1) = …
    simp [← mul_sum, ← sum_mul, force]; ring
  have l2 (i) : L2 1 fun o : Om N => force i o.1 * (∑ j, uu (i, j) o.1 ^ 2) - ∑ j, uu (i, j) o.1 ^ 3 := by
    refine ((L2.sum univ fun j => .sum univ fun k => l2_111 i j k k).add
      (((Bd.coord i).star.neg.mul0 (b2 i)).l2 ok4)).congr fun o => ?_
    --> o : Om N
    --> ⊢ ∑ i_1, ∑ i_2, (uu (i, i_1) o.1 * (uu (i, i_2) o.1 * uu (i, i_2) o.1) - if i_1 = i_2 then if i_2 = i_2 then uu (i, i_1) o.1 ^ 3 else 0 else 0) + -(starRingEnd ℂ) (o.1 i) * ∑ i_1, uu (i, i_1) o.1 ^ 2 = …
    simp [← mul_sum, ← sum_mul, force, sq]; ring
  have cm {g : Om N → ℂ} (h : L2 1 g) (c : ℂ) : L2 1 fun o => c * g o := h.mono (h.1.const_mul c) ‖c‖ 0 (by simp)
  exact ((cm (l1 i) (-α ^ 3)).add (cm (l2 i) (3 * α ^ 2))).congr fun o => by simp only [yy]; /-> o : Om N  ⊢ -↑α ^ 3 * (force i o.1 ^ 3 - ∑ j, uu (i, j) o.1 ^ 3) + 3 * ↑α ^ 2 * (force i o.1 * ∑ j, uu (i, j) o.1 ^ 2 - ∑ j, uu (i, j) o.1 ^ 3) = -↑α ^ 3 * force i o.1 ^ 3 + 3 * ↑α ^ 2 * (force i o.1 * ∑ j, uu (i, j) o.1 ^ 2) - 2 * ↑α * ∑ j, uu (i, j) o.1 ^ 3 + … -/ ring

lemma l2_apart {i j k : Fin N} (hij : i ≠ j) (hk : k ≠ j) {G} (h : Bd (fun l => uu (j, l)) 2 G) :
    L2 1 fun o : Om N => uu (i, k) o.1 * G o.1 := by
  by_cases hik : i = k
  --> hik : i = k
  · simpa [hik] using L2.zero
  --> hik : ¬i = k
  refine ⟨by have := h.1; fun_prop, fun α hα n => ?_⟩
  --> α : ℝ;  hα : α > 1;  n : ℕ
  --> ⊢ Integrable (fun o => ‖(fun o => uu (i, k) o.1 * G o.1) o‖ ^ 2 * W α o.1 * ‖o.2‖ ^ n) (mu N)
  have d : Dom (fun l => uu (j, l)) (2 * 2) fun X => ‖uu (i, k) X‖ ^ 2 * W α X := by
    refine ⟨by fun_prop, fun X => by have := W_pos α X; positivity, EI_u (by linarith) (by push_cast; linarith) _, fun l => ?_⟩
    --> l : Fin N
    --> ⊢ EI fun X => ‖(fun l => uu (j, l)) l X‖ ^ (2 * 2) * (fun X => ‖uu (i, k) X‖ ^ 2 * W α X) X
    by_cases hl : j = l
    --> hl : j = l
    · simp [hl, EI]
    --> hl : ¬j = l
    refine (EI_u (a := 2) (sub_pos.2 hα) (by push_cast; linarith) (j, l)).mono (by fun_prop) (2 * N ^ 2) fun X hX => ?_
    --> X : Fin N → ℂ;  hX : Injective X  ⊢ |…| ≤ env (2 * ↑N ^ 2) X * (‖uu (j, l) X‖ ^ 2 * W (α - 1) X)
    have e : ∑ p ∈ ({(i, k), (k, i), (j, l), (l, j)} : Finset _), (2 * ‖X‖ - Real.log ‖X p.1 - X p.2‖) ≤
        ∑ p : Fin N × Fin N, (2 * ‖X‖ - Real.log ‖X p.1 - X p.2‖) :=
      sum_le_sum_of_subset_of_nonneg (subset_univ _) fun p _ _ => by
        --> p : Fin N × Fin N;  x✝¹ : p ∈ univ;  x✝ : p ∉ {(i, k), (k, i), (j, l), (l, j)}
        --> ⊢ 0 ≤ 2 * ‖X‖ - Real.log ‖X p.1 - X p.2‖
        linarith [norm_le_pi_norm X p.1, norm_le_pi_norm X p.2, norm_sub_le (X p.1) (X p.2),
          Real.log_le_self (norm_nonneg (X p.1 - X p.2))]
    --> e : ∑ p ∈ {(i, k), (k, i), (j, l), (l, j)}, (2 * ‖X‖ - Real.log ‖X p.1 - X p.2‖) ≤ ∑ p, (2 * ‖X‖ - Real.log ‖X p.1 - X p.2‖)
    rw [sum_insert (by simp [*]), sum_insert (by simp [*]), sum_pair (by simp [*])] at e
    --> e : 2 * ‖X‖ - Real.log ‖X (i, k).1 - X (i, k).2‖ + (2 * ‖X‖ - Real.log ‖X (k, i).1 - X (k, i).2‖ + (2 * ‖X‖ - Real.log ‖X (j, l).1 - X (j, l).2‖ + (2 * ‖X‖ - Real.log ‖X (l, j).1 - X (l, j).2‖))) ≤ …
    simp [Fintype.sum_prod_type, norm_sub_rev (X k) (X i), norm_sub_rev (X l) (X j)] at e
    --> e : 2 * ‖X‖ - Real.log ‖X i - X k‖ + (2 * ‖X‖ - Real.log ‖X i - X k‖ + (2 * ‖X‖ - Real.log ‖X j - X l‖ + (2 * ‖X‖ - Real.log ‖X j - X l‖))) ≤ ↑N * ↑N * (2 * ‖X‖) - ∑ x, ∑ x_1, Real.log ‖X x - X x_1‖
    simp only [uu, inv_pow_exp (sub_ne_zero.2 (hX.ne hl)), inv_pow_exp (sub_ne_zero.2 (hX.ne hik)), W, env, LL,
      ← Real.exp_add, Real.abs_exp, Real.exp_le_exp]
    --> ⊢ -(↑(2 * 2) * Real.log ‖X j - X l‖) + (-(↑2 * Real.log ‖X i - X k‖) + α * (∑ i, ∑ j, Real.log ‖X i - X j‖ - ∑ i, ‖X i‖ ^ 2)) ≤ 2 * ↑N ^ 2 * (1 + ‖X‖) + (-(↑2 * Real.log ‖X j - X l‖) + (α - 1) * (∑ i, ∑ j, Real.log ‖X i - X j‖ - ∑ i, ‖X i‖ ^ 2))
    push_cast; /-> ⊢ -(4 * Real.log ‖X j - X l‖) + (-(2 * Real.log ‖X i - X k‖) + …) ≤ 2 * ↑N ^ 2 * (1 + ‖X‖) + (-(2 * Real.log ‖X j - X l‖) + …) -/ linarith [show 0 ≤ ∑ i, ‖X i‖ ^ 2 by positivity, sq_nonneg (N : ℝ), norm_nonneg X]
  refine (((h.pow 2).int d).norm.mul_prod (gm_pow n)).congr (ae_of_all _ fun o => ?_)
  --> o : Cfg N × ℂ  ⊢ (fun z => ‖G z.1 ^ 2 * ↑(‖uu (i, k) z.1‖ ^ 2 * W α z.1)‖ * ‖z.2‖ ^ n) o = … o
  simp [abs_of_pos (W_pos _ _), -mul_eq_mul_right_iff]; /-> ⊢ ‖G o.1‖ ^ 2 * (‖uu (i, k) o.1‖ ^ 2 * W α o.1) * ‖o.2‖ ^ n = (‖uu (i, k) o.1‖ * ‖G o.1‖) ^ 2 * W α o.1 * ‖o.2‖ ^ n -/ ring

lemma l2_mixed (α : ℝ) {i j : Fin N} (hij : i ≠ j) {f} (b : ∀ g : Fin N → Cfg N → ℂ, Bd g 0 f) (b0 : Bd uu 0 f)
    (z : Bd uu 0 fun X => f X * uu (i, j) X) : L2 1 fun o : Om N => f o.1 * force i o.1 * yy α j o.1 2 := by
  have u (l) : Bd (fun l => uu (j, l)) 1 (uu (j, l)) := .gen l (meas_uu _)
  have y : Bd (fun l => uu (j, l)) 2 fun X => yy α j X 2 :=
    ((((Bd.sum _ fun l _ => u l).sub (Bd.coord j).star).pow 2).cmul _).sub ((Bd.sum _ fun l _ => (u l).pow 2).cmul _)
  have this (k : Fin N) : L2 1 fun o : Om N => uu (i, k) o.1 * (f o.1 * yy α j o.1 2) := by
    by_cases h : k = j
    --> h : k = j
    · exact ((z.mul0 (bd_yy α j 2)).l2 ok4).congr fun o => by rw [h]; /-> o : Om N  ⊢ f o.1 * uu (i, j) o.1 * yy α j o.1 2 = uu (i, j) o.1 * (f o.1 * yy α j o.1 2) -/ ring
    --> h : ¬k = j
    · exact l2_apart hij h ((b _).mul0 y)
  exact ((L2.sum univ this).add (((Bd.coord i).star.neg.mul0 (b0.mul0 (bd_yy α j 2))).l2 ok4)).congr fun o => by
    --> o : Om N
    --> ⊢ ∑ i_1, uu (i, i_1) o.1 * (f o.1 * yy α j o.1 2) + -(starRingEnd ℂ) (o.1 i) * (f o.1 * yy α j o.1 2) = f o.1 * force i o.1 * yy α j o.1 2
    rw [force, ← sum_mul]; /-> ⊢ (∑ i_1, uu (i, i_1) o.1) * (f o.1 * yy α j o.1 2) + … = f o.1 * (∑ j, uu (i, j) o.1 - (starRingEnd ℂ) (o.1 i)) * yy α j o.1 2 -/ ring

lemma Oh.bd (h : Oh p F) : Bd uu p fun X => ev X F := (h.od.sm ⟨0, by have : 3 ≤ N := Fact.out; omega⟩).2

lemma top_term (α r s t : ℝ) (a b c : Fin N) (h : Oh 0 F) : ∃ R, Oh 2 R ∧ Cr α r a (Cr α s b (Cr α t c F)) = R + C (-(r * s * t * α) : ℂ) * F *
    (DD true b (DD true a (YY true c)) + C (α : ℂ) * (YY true a * DD true b (YY true c) + YY true b * DD true a (YY true c) +
      YY true c * DD true a (YY true b)) + C (α : ℂ) ^ 2 * YY true a * YY true b * YY true c) := by
  have m (r a G) : Cr α r a (F * G) = Cr 0 r a F * G + F * Cr α r a G := by simp [Cr_apply, AA]; /-> ⊢ C ↑r * (-(C ↑α * (F * G) * YY true a) + (-(G * (DD true a) F) + -(F * (DD true a) G))) = -(C ↑r * (DD true a) F * G) + F * (C ↑r * (-(C ↑α * G * YY true a) + -(DD true a) G)) -/ ring
  have d (r a) : Oh 0 (Cr 0 r a F) := by simpa [Cr_apply, AA] using (h.D0 rfl a).neg.cmul r
  have o : Oh 1 (Cr α t c (1 : RR N)) := Oh.cr (p := 0) (by simpa using Oh.c (N := N) 1) α t c
  refine ⟨_, ((((d t c).cr α s b).add ((d s b).mul o)).cr α r a).add ((d r a).mul (o.cr α s b)), ?_⟩
  --> ⊢ … = (Cr α r a) ((Cr α s b) ((Cr 0 t c) F) + (Cr 0 s b) F * (Cr α t c) 1) + (Cr 0 r a) F * (Cr α s b) ((Cr α t c) 1) + …
  conv_lhs => rw [← mul_one F, m, map_add, m, ← add_assoc, map_add, m, ← add_assoc, mul_one]
  --> ⊢ … + F * (Cr α r a) ((Cr α s b) ((Cr α t c) 1)) = (Cr α r a) ((Cr α s b) ((Cr 0 t c) F) + (Cr 0 s b) F * (Cr α t c) 1) + (Cr 0 r a) F * (Cr α s b) ((Cr α t c) 1) + …
  rw [add_right_inj]
  --> ⊢ F * (Cr α r a) ((Cr α s b) ((Cr α t c) 1)) = C (-(↑r * ↑s * ↑t * ↑α)) * F * ((DD true b) ((DD true a) (YY true c)) + C ↑α * (YY true a * (DD true b) (YY true c) + YY true b * (DD true a) (YY true c) + YY true c * (DD true a) (YY true b)) + C ↑α ^ 2 * YY true a * YY true b * YY true c)
  simp [Cr_apply, AA, DD_comm true true a b]; /-> ⊢ F * (C ↑r * (-(C ↑α * (C ↑s * (C ↑α * (C ↑t * (C ↑α * YY true c)) * YY true b + C ↑t * (C ↑α * (DD true b) (YY true c)))) * YY true a) + -(C ↑s * (C ↑α * (C ↑t * (C ↑α * YY true c)) * (DD true a) (YY true b) + YY true b * (C ↑α * (C ↑t * (C ↑α * (DD true a) (YY true c)))) + C ↑t * (C ↑α * …))))) = -(C ↑r * C ↑s * C ↑t * C ↑α * F * ((DD true b) ((DD true a) (YY true c)) + … + …)) -/ ring

lemma l2_top (α r : ℝ) (i : Fin N) {f : Fin N → RR N} (of : ∀ j, Oh 0 (f j)) {c} (bd : ∀ j X, ‖ev X (f j)‖ ≤ c)
    (lip : ∀ j l, Bd uu 0 fun X => (ev X (f j) - ev X (f l)) * uu (j, l) X) (z : ∀ X, ev X (f i) = 0) {b n} (hb : b ≤ 2) (h : b + n = 3) :
    L2 1 fun o : Om N => ∑ j ∈ univ.erase i, ev o.1 ((Cr α (-r) i ^ b) ((Cr α r j ^ n) (f j))) := by
  have cm {g : Om N → ℂ} (h : L2 1 g) (c : ℂ) : L2 1 fun o => c * g o := h.mono (h.1.const_mul c) ‖c‖ 0 (by simp)
  have sm {F : Fin N → Om N → ℂ} (h : ∀ j, i ≠ j → L2 1 (F j)) : L2 1 fun o => ∑ j ∈ univ.erase i, F j o :=
    (L2.sum (univ.erase i).attach fun j => h j (ne_of_mem_erase j.2).symm).congr fun o => sum_attach _ fun j => F j o
  have y0 (j : Fin N) (X) : ev X (YY true j) = force j X := by simp [YY, force, evg]
  have y1 (j : Fin N) (X) : ev X (DD true j (YY true j)) = -∑ l, uu (j, l) X ^ 2 := by
    simp only [YY, map_sub, map_sum, DD_z, Bool.eq_not_self, if_false, map_zero, sub_zero, ← sum_neg_distrib]
    --> ⊢ ∑ x, (ev X) ((DD true j) (gen (Gen.u true j x))) = ∑ x, -uu (j, x) X ^ 2
    exact sum_congr rfl fun l _ => by by_cases h : j = l <;> simp [DD_u, dl, h, evg]
  have y2 (j : Fin N) (X) : ev X (DD true j (DD true j (YY true j))) = 2 * ∑ l, uu (j, l) X ^ 3 := by
    simp only [YY, map_sub, map_sum, DD_z, Bool.eq_not_self, if_false, map_zero, sub_zero, mul_sum]
    --> ⊢ ∑ x, (ev X) ((DD true j) ((DD true j) (gen (Gen.u true j x)))) = ∑ i, 2 * uu (j, i) X ^ 3
    exact sum_congr rfl fun l _ => by by_cases h : j = l <;> simp [DD_u, dl, h, evg]; /-> l : Fin N;  x✝ : l ∈ univ;  h : ¬j = l  ⊢ uu (j, l) X * uu (j, l) X ^ 2 = uu (j, l) X ^ 3 -/ ring
  have y3 {j} (hij : i ≠ j) : DD true i (YY true j) = gen (.u true j i) ^ 2 := by
    simp only [YY, map_sub, map_sum, DD_u, DD_z]
    --> ⊢ ∑ x, C (if True then ↑(dl i x) - ↑(dl i j) else 0) * gen (Gen.u true j x) ^ 2 - C (if true = !true then ↑(dl i j) else 0) = gen (Gen.u true j i) ^ 2
    rw [Fintype.sum_eq_single i fun l hl => by simp [dl, hij, hl.symm]]; /-> ⊢ C (if True then ↑(dl i i) - ↑(dl i j) else 0) * gen (Gen.u true j i) ^ 2 - … = gen (Gen.u true j i) ^ 2 -/ simp [dl, hij]
  have fu (j) : Bd uu 0 fun X => ev X (f j) * uu (j, i) X := by simpa [z] using lip j i
  obtain rfl : n = 3 - b := by omega
  --> ⊢ L2 1 fun o => ∑ j ∈ univ.erase i, (ev o.1) ((Cr α (-r) i ^ b) ((Cr α r j ^ (3 - b)) (f j)))
  interval_cases b <;> simp only [Nat.sub_zero, Nat.reduceSub, pow_app, pow_zero, Module.End.one_apply]
  --> hb : 0 ≤ 2;  h : 0 + (3 - 0) = 3
  --> ⊢ L2 1 fun o => ∑ x ∈ univ.erase i, (ev o.1) ((Cr α r x) ((Cr α r x) ((Cr α r x) (f x))))
  · have cube := L2.sum univ fun j => .sum univ fun l => ((lip j l).mul0 ((bd_uu (j, l)).pow 2)).l2 ok4
    --> cube : L2 1 fun X => ∑ i, ∑ i_1, ((ev X.1) (f i) - (ev X.1) (f i_1)) * uu (i, i_1) X.1 * uu (i, i_1) X.1 ^ 2
    refine ((sm (F := fun j o => ev o.1 (Cr α r j (Cr α r j (Cr α r j (f j)))) +
      r ^ 3 * α * (α - 1) * (α - 2) * (ev o.1 (f j) * ∑ l, uu (j, l) o.1 ^ 3)) fun j _ => ?_).add
      (cm cube (-(r ^ 3 * α * (α - 1) * (α - 2)) / 2))).congr fun o => ?_
    --> j : Fin N;  x✝ : i ≠ j
    --> ⊢ L2 1 fun o => (ev o.1) ((Cr α r j) ((Cr α r j) ((Cr α r j) (f j)))) + ↑r ^ 3 * ↑α * (↑α - 1) * (↑α - 2) * ((ev o.1) (f j) * ∑ l, uu (j, l) o.1 ^ 3)
    · obtain ⟨R, oR, e⟩ := top_term α r r r j j j (of j)
      --> R : RR N;  oR : Oh 2 R
      --> e : (Cr α r j) ((Cr α r j) ((Cr α r j) (f j))) = R + C (-(↑r * ↑r * ↑r * ↑α)) * f j * ((DD true j) ((DD true j) (YY true j)) + C ↑α * (YY true j * (DD true j) (YY true j) + YY true j * (DD true j) (YY true j) + YY true j * (DD true j) (YY true j)) + C ↑α ^ 2 * YY true j * YY true j * YY true j)
      refine ((oR.bd.l2 ok4).add (cm ((l2_yy3 α j).mono (((of j).bd.1.comp measurable_fst).fun_mul (l2_yy3 α j).1) c 0
        fun o => by simp; grw [bd]) (r ^ 3))).congr fun o => ?_
      --> o : Om N
      --> ⊢ (ev o.1) R + ↑r ^ 3 * (((fun X => (ev X) (f j)) ∘ Prod.fst) o * (yy α j o.1 3 + ↑α * (↑α - 1) * (↑α - 2) * ∑ j_1, uu (j, j_1) o.1 ^ 3)) = …
      simp [e, y0, y1, y2, yy]; ring
    --> o : Om N
    --> ⊢ ∑ j ∈ univ.erase i, ((ev o.1) ((Cr α r j) ((Cr α r j) ((Cr α r j) (f j)))) + ↑r ^ 3 * ↑α * (↑α - 1) * (↑α - 2) * ((ev o.1) (f j) * ∑ l, uu (j, l) o.1 ^ 3)) + -(↑r ^ 3 * ↑α * (↑α - 1) * (↑α - 2)) / 2 * ∑ i, ∑ i_1, ((ev o.1) (f i) - (ev o.1) (f i_1)) * uu (i, i_1) o.1 * uu (i, i_1) o.1 ^ 2 = …
    have : ∑ j, ∑ l, ev o.1 (f l) * uu (j, l) o.1 ^ 3 = -∑ j, ev o.1 (f j) * ∑ l, uu (j, l) o.1 ^ 3 := by
      rw [sum_comm]; simp only [mul_sum, ← sum_neg_distrib]
      --> ⊢ ∑ y, ∑ x, (ev o.1) (f y) * uu (x, y) o.1 ^ 3 = ∑ x, ∑ x_1, -((ev o.1) (f x) * uu (x, x_1) o.1 ^ 3)
      exact sum_congr rfl fun j _ => sum_congr rfl fun l _ => by rw [uu_swap j l]; /-> j : Fin N;  x✝¹ : j ∈ univ;  l : Fin N;  x✝ : l ∈ univ  ⊢ (ev o.1) (f j) * (-uu (j, l) o.1) ^ 3 = -((ev o.1) (f j) * uu (j, l) o.1 ^ 3) -/ ring
    rw [sum_add_distrib, ← mul_sum, sum_erase (f := fun j => ev o.1 (f j) * _) _ (by simp [z])]
    --> ⊢ … + ↑r ^ 3 * ↑α * (↑α - 1) * (↑α - 2) * ∑ x, (ev o.1) (f x) * ∑ l, uu (x, l) o.1 ^ 3 + -(↑r ^ 3 * ↑α * (↑α - 1) * (↑α - 2)) / 2 * ∑ i, ∑ i_1, ((ev o.1) (f i) - (ev o.1) (f i_1)) * uu (i, i_1) o.1 * uu (i, i_1) o.1 ^ 2 = ∑ x ∈ univ.erase i, (ev o.1) ((Cr α r x) ((Cr α r x) ((Cr α r x) (f x))))
    have e (a b u : ℂ) : (a - b) * u * u ^ 2 = a * u ^ 3 - b * u ^ 3 := by ring
    simp only [e, sum_sub_distrib, this, ← mul_sum]; /-> ⊢ … + … * (∑ x, (ev o.1) (f x) * ∑ i, uu (x, i) o.1 ^ 3 - -∑ x, (ev o.1) (f x) * ∑ l, uu (x, l) o.1 ^ 3) = … -/ ring
  --> hb : 1 ≤ 2;  h : 1 + (3 - 1) = 3
  --> ⊢ L2 1 fun o => ∑ x ∈ univ.erase i, (ev o.1) ((Cr α (-r) i) ((Cr α r x) ((Cr α r x) (f x))))
  · refine sm fun j hij => ?_
    --> j : Fin N;  hij : i ≠ j  ⊢ L2 1 fun o => (ev o.1) ((Cr α (-r) i) ((Cr α r j) ((Cr α r j) (f j))))
    obtain ⟨R, oR, e⟩ := top_term α (-r) r r i j j (of j)
    --> R : RR N;  oR : Oh 2 R
    --> e : (Cr α (-r) i) ((Cr α r j) ((Cr α r j) (f j))) = R + C (-(↑(-r) * ↑r * ↑r * ↑α)) * f j * ((DD true j) ((DD true i) (YY true j)) + C ↑α * (YY true i * (DD true j) (YY true j) + YY true j * (DD true i) (YY true j) + YY true j * (DD true i) (YY true j)) + C ↑α ^ 2 * YY true i * YY true j * YY true j)
    refine (((oR.bd.add (((((fu j).mul0 (bd_uu (j, i))).mul (((bd_force j).cmul α).sub (bd_uu (j, i))))).cmul (2 * r ^ 3 * α))).l2 ok4).add
      (cm (l2_mixed α hij (fun _ => .of_le (of j).bd.1 c (bd j)) (of j).bd (by simpa [uu_swap j i] using (fu j).neg)) (r ^ 3 * α))).congr fun o => ?_
    --> o : Om N
    --> ⊢ (ev o.1) R + 2 * ↑r ^ 3 * ↑α * ((ev o.1) (f j) * uu (j, i) o.1 * uu (j, i) o.1 * (↑α * force j o.1 - uu (j, i) o.1)) + ↑r ^ 3 * ↑α * ((ev o.1) (f j) * force i o.1 * yy α j o.1 2) = …
    simp [e, y0, y1, y3 hij, yy, DD_u, dl, hij.symm, evg]; /-> ⊢ … + ↑r ^ 3 * ↑α * ((ev o.1) (f j) * force i o.1 * (↑α ^ 2 * force j o.1 ^ 2 - ↑α * ∑ j_1, uu (j, j_1) o.1 ^ 2)) = (ev o.1) R + ↑r * ↑r * ↑r * ↑α * (ev o.1) (f j) * (-(2 * (uu (j, i) o.1 * uu (j, i) o.1 ^ 2)) + ↑α * (-(force i o.1 * ∑ j_1, uu (j, j_1) o.1 ^ 2) + force j o.1 * uu (j, i) o.1 ^ 2 + force j o.1 * uu (j, i) o.1 ^ 2) + ↑α ^ 2 * force i o.1 * force j o.1 * force j o.1) -/ ring
  --> hb : 2 ≤ 2;  h : 2 + (3 - 2) = 3
  --> ⊢ L2 1 fun o => ∑ x ∈ univ.erase i, (ev o.1) ((Cr α (-r) i) ((Cr α (-r) i) ((Cr α r x) (f x))))
  · refine sm fun j hij => ?_
    --> j : Fin N;  hij : i ≠ j  ⊢ L2 1 fun o => (ev o.1) ((Cr α (-r) i) ((Cr α (-r) i) ((Cr α r j) (f j))))
    obtain ⟨R, oR, e⟩ := top_term α (-r) (-r) r i i j (of j)
    --> R : RR N;  oR : Oh 2 R
    --> e : (Cr α (-r) i) ((Cr α (-r) i) ((Cr α r j) (f j))) = R + C (-(↑(-r) * ↑(-r) * ↑r * ↑α)) * f j * ((DD true i) ((DD true i) (YY true j)) + C ↑α * (YY true i * (DD true i) (YY true j) + YY true i * (DD true i) (YY true j) + YY true j * (DD true i) (YY true i)) + C ↑α ^ 2 * YY true i * YY true i * YY true j)
    refine (((oR.bd.add (((((fu j).mul0 (bd_uu (j, i))).mul (((bd_force i).cmul α).add (bd_uu (j, i))))).cmul (-2 * r ^ 3 * α))).l2 ok4).add
      (cm (l2_mixed α hij.symm (fun _ => .of_le (of j).bd.1 c (bd j)) (of j).bd (fu j)) (-r ^ 3 * α))).congr fun o => ?_
    --> o : Om N
    --> ⊢ (ev o.1) R + -2 * ↑r ^ 3 * ↑α * ((ev o.1) (f j) * uu (j, i) o.1 * uu (j, i) o.1 * (↑α * force i o.1 + uu (j, i) o.1)) + -↑r ^ 3 * ↑α * ((ev o.1) (f j) * force j o.1 * yy α i o.1 2) = …
    simp [e, y0, y1, y3 hij, yy, DD_u, dl, hij, evg]; /-> ⊢ (ev o.1) R + -(2 * ↑r ^ 3 * ↑α * …) + -(↑r ^ 3 * ↑α * ((ev o.1) (f j) * force j o.1 * (↑α ^ 2 * force i o.1 ^ 2 - ↑α * ∑ j, uu (i, j) o.1 ^ 2))) = (ev o.1) R + -(↑r * ↑r * ↑r * ↑α * (ev o.1) (f j) * (2 * (uu (j, i) o.1 * uu (j, i) o.1 ^ 2) + ↑α * (force i o.1 * uu (j, i) o.1 ^ 2 + force i o.1 * uu (j, i) o.1 ^ 2 + -(force j o.1 * ∑ j, uu (i, j) o.1 ^ 2)) + ↑α ^ 2 * force i o.1 * force i o.1 * force j o.1)) -/ ring

lemma fam_poly (Q : Polynomial (RR N)) (h : ∀ α : ℝ, L2 1 fun o : Om N => ev o.1 (Q.eval (C (α : ℂ)))) :
    Fam (L2 1) fun α (o : Om N) => ev o.1 (Q.eval (C (α : ℂ))) := by
  have pm (P : Polynomial ℂ) {g : Om N → ℂ} (l : L2 1 g) : Fam (L2 1) fun α o => P.eval (α : ℂ) * g o := by
    induction P using Polynomial.induction_on' with
    --> p q : Polynomial ℂ;  a : Fam (L2 1) fun α o => Polynomial.eval (↑α) p * g o
    --> b : Fam (L2 1) fun α o => Polynomial.eval (↑α) q * g o
    --> ⊢ Fam (L2 1) fun α o => Polynomial.eval (↑α) (p + q) * g o
    | add p q a b => exact (a.add b).congr (by simp [add_mul])
    --> n : ℕ;  c : ℂ  ⊢ Fam (L2 1) fun α o => Polynomial.eval (↑α) ((Polynomial.monomial n) c) * g o
    | monomial n c => exact ((Fam.base n l).smul c).congr (by simp [mul_assoc])
  refine (Fam.sum (range (Q.natDegree + 1)) fun p _ =>
    pm (Lagrange.basis (range (Q.natDegree + 1)) (fun p : ℕ => (p : ℂ)) p) (h p)).congr fun α o => ?_
  --> α : ℝ;  o : Om N
  --> ⊢ ∑ i ∈ range (Q.natDegree + 1), Polynomial.eval (↑α) (Lagrange.basis (range (Q.natDegree + 1)) (fun p => ↑p) i) * (ev o.1) (Polynomial.eval (C ↑↑i) Q) = (ev o.1) (Polynomial.eval (C ↑α) Q)
  have e (x : ℂ) : ev o.1 (Q.eval (C x)) = (Q.map (ev o.1)).eval x := by rw [← Polynomial.eval_map_apply, MvPolynomial.eval_C]
  simp only [e]
  --> ⊢ ∑ x ∈ range (Q.natDegree + 1), Polynomial.eval (↑α) (Lagrange.basis (range (Q.natDegree + 1)) (fun p => ↑p) x) * Polynomial.eval (↑↑x) (Polynomial.map (ev o.1) Q) = Polynomial.eval (↑α) (Polynomial.map (ev o.1) Q)
  conv_rhs => rw [Lagrange.eq_interpolate (f := Q.map (ev o.1)) (s := range (Q.natDegree + 1)) Nat.cast_injective.injOn
    ((Polynomial.degree_map_le.trans Polynomial.degree_le_natDegree).trans_lt (by rw [card_range]; /-> ⊢ ↑Q.natDegree < ↑(Q.natDegree + 1) -/ exact_mod_cast Nat.lt_succ_self _))]
  --> ⊢ … = Polynomial.eval (↑α) ((Lagrange.interpolate (range (Q.natDegree + 1)) Nat.cast) fun i => Polynomial.eval (↑i) (Polynomial.map (ev o.1) Q))
  simp only [Lagrange.interpolate_apply, Polynomial.eval_finsetSum, Polynomial.eval_mul, Polynomial.eval_C, mul_comm, Complex.ofReal_natCast]

def Pol (F : ℝ → RR N) : Prop := ∃ Q : Polynomial (RR N), ∀ α, F α = Q.eval (C (α : ℂ))
lemma Pol.const (F : RR N) : Pol fun _ => F := ⟨.C F, by simp⟩
lemma Pol.add {F G : ℝ → RR N} : Pol F → Pol G → Pol fun α => F α + G α
  | ⟨P, p⟩, ⟨Q, q⟩ => ⟨P + Q, by simp [p, q]⟩
lemma Pol.sum {ι} {s : Finset ι} {F : ι → ℝ → RR N} (h : ∀ i, Pol (F i)) : Pol fun α => ∑ i ∈ s, F i α := by
  choose Q q using h; /-> Q : ι → Polynomial (RR N);  q : ∀ (i : ι) (α : ℝ), F i α = Polynomial.eval (C ↑α) (Q i) -/ exact ⟨∑ i ∈ s, Q i, by simp [q, Polynomial.eval_finsetSum]⟩
lemma Pol.crp {F : ℝ → RR N} (h : Pol F) (r i) (n : ℕ) : Pol fun α => (Cr α r i ^ n) (F α) := by
  induction n with
  --> ⊢ Pol fun α => (Cr α r i ^ 0) (F α)
  | zero => exact h
  | succ n ih =>
    --> ih : Pol fun α => (Cr α r i ^ n) (F α)  ⊢ Pol fun α => (Cr α r i ^ (n + 1)) (F α)
    obtain ⟨Q, q⟩ := ih
    --> Q : Polynomial (RR N);  q : ∀ (α : ℝ), (fun α => (Cr α r i ^ n) (F α)) α = Polynomial.eval (C ↑α) Q
    simp only [pow_app, q]; clear q
    --> ⊢ Pol fun α => (Cr α r i) (Polynomial.eval (C ↑α) Q)
    induction Q using Polynomial.induction_on' with
    --> p q : Polynomial (RR N);  a : Pol fun α => (Cr α r i) (Polynomial.eval (C ↑α) p)
    --> b : Pol fun α => (Cr α r i) (Polynomial.eval (C ↑α) q)
    --> ⊢ Pol fun α => (Cr α r i) (Polynomial.eval (C ↑α) (p + q))
    | add p q a b => simpa using a.add b
    | monomial n c =>
      --> c : RR N  ⊢ Pol fun α => (Cr α r i) (Polynomial.eval (C ↑α) ((Polynomial.monomial n) c))
      exact ⟨-.monomial n (C (r : ℂ) * DD true i c) - .monomial (n + 1) (C (r : ℂ) * c * YY true i), fun α => by simp [Cr_apply, AA]; /-> α : ℝ  ⊢ C ↑r * (-(C ↑α * (c * C ↑α ^ n) * YY true i) + -(C ↑α ^ n * (DD true i) c)) = -(C ↑r * (DD true i) c * C ↑α ^ n) - C ↑r * c * YY true i * C ↑α ^ (n + 1) -/ ring⟩

def AN (F : ℝ → Cfg N → ℝ) : Prop := ∃ v, AnalyticOnNhd ℝ v (Set.Ioi 1) ∧ ∀ α > 1, HI volume (W α) (F α) (v α)
lemma AN.add {F G : ℝ → Cfg N → ℝ} : AN F → AN G → AN fun α X => F α X + G α X
  | ⟨_, a, h⟩, ⟨_, b, k⟩ => ⟨_, a.add b, fun α p => (h α p).add (k α p)⟩
lemma AN.sum {ι} {s : Finset ι} {F : ι → ℝ → Cfg N → ℝ} (h : ∀ i, AN (F i)) : AN fun α X => ∑ i ∈ s, F i α X := by
  choose v a h using h
  --> v : ι → ℝ → ℝ;  a : ∀ (i : ι), AnalyticOnNhd ℝ (v i) (Set.Ioi 1)
  --> h : ∀ (i : ι), ∀ α > 1, HI volume (W α) (F i α) (v i α)
  exact ⟨fun α => ∑ i ∈ s, v i α, s.analyticOnNhd_fun_sum fun i _ => a i, fun α p => .sum fun i => h i α p⟩
lemma AN.wsum {r a b} {F : ℕ → ℕ → ℕ → ℝ → Cfg N → ℝ} (h : ∀ i j k, AN (F i j k)) :
    AN fun α X => wsum (α * r) a b fun i j k => F i j k α X := .sum fun i => .sum fun j => .sum fun k => by
  --> ⊢ AN fun α X => wick (α * r) i j k * (fun i j k => F i j k α X) i j k
  obtain ⟨v, a, h⟩ := h i j k
  --> v : ℝ → ℝ;  a : AnalyticOnNhd ℝ v (Set.Ioi 1);  h : ∀ α > 1, HI volume (W α) (F i j k α) (v α)
  exact ⟨fun α => wick (α * r) i j k * v α, .mul (fun _ _ => by unfold wick; fun_prop) a, fun α p => (h α p).mul _⟩
lemma AN.base {F G : ℝ → Cfg N → ℂ} (h : Fam (L2 1) fun α (o : Om N) => F α o.1) (k : Fam (L2 1) fun α (o : Om N) => G α o.1) :
    AN fun α X => (F α X * conj (G α X)).re := by
  have one : gm.real .univ = 1 := by simpa using gm_fact 0
  refine ⟨_, (h.mul k.star).an, fun α p => ?_⟩
  --> α : ℝ;  p : α > 1
  --> ⊢ HI volume (W α) ((fun α X => …) α) (∫ (o : Om N), (F α o.1 * (starRingEnd ℂ) (G α o.1)).re * W α o.1 ∂mu N)
  have i := (h.mul k.star).int p
  --> i : Integrable (fun o => (F α o.1 * (starRingEnd ℂ) (G α o.1)).re * W α o.1) (mu N)
  simpa only [HI, integral_const, one, one_smul] using And.intro i.integral_prod_left (integral_prod _ i)

lemma pw_bd (P : P4) (k) : ∃ c, ∀ z, ‖pw P z k‖ ≤ c := by
  induction P using MvPolynomial.induction_on' with
  | add p q a b =>
    --> p q : MvPolynomial (Fin 4) ℝ;  a : ∃ c, ∀ (z : ℂ), ‖pw p z k‖ ≤ c;  b : ∃ c, ∀ (z : ℂ), ‖pw q z k‖ ≤ c
    --> ⊢ ∃ c, ∀ (z : ℂ), ‖pw (p + q) z k‖ ≤ c
    obtain ⟨c, a⟩ := a; obtain ⟨d, b⟩ := b
    --> c : ℝ;  a : ∀ (z : ℂ), ‖pw p z k‖ ≤ c;  d : ℝ;  b : ∀ (z : ℂ), ‖pw q z k‖ ≤ d
    exact ⟨c + d, fun z => by simpa only [pw, map_add, add_mul] using norm_add_le_of_le (a z) (b z)⟩
  | monomial e c =>
    --> e : Fin 4 →₀ ℕ;  c : ℝ  ⊢ ∃ c_1, ∀ (z : ℂ), ‖pw ((MvPolynomial.monomial e) c) z k‖ ≤ c_1
    refine ⟨|c| * ‖k‖ ^ (e 2 + e 3) * Real.exp ((e 0 + e 1 : ℕ) ^ 2 / 2), fun z => ?_⟩
    --> z : ℂ
    --> ⊢ ‖pw ((MvPolynomial.monomial e) c) z k‖ ≤ |c| * ‖k‖ ^ (e 2 + e 3) * Real.exp (↑(e 0 + e 1) ^ 2 / 2)
    have : ‖z‖ ^ (e 0 + e 1) * Real.exp (-(1 / 2) * ‖z‖ ^ 2) ≤ Real.exp ((e 0 + e 1 : ℕ) ^ 2 / 2) := by
      grw [pow_le_pow_left₀ (norm_nonneg z) (show _ ≤ Real.exp ‖z‖ by linarith [Real.add_one_le_exp ‖z‖]) (e 0 + e 1)]
      --> ⊢ Real.exp ‖z‖ ^ (e 0 + e 1) * Real.exp (-(1 / 2) * ‖z‖ ^ 2) ≤ Real.exp (↑(e 0 + e 1) ^ 2 / 2)
      rw [← Real.exp_nat_mul, ← Real.exp_add, Real.exp_le_exp]; /-> ⊢ ↑(e 0 + e 1) * ‖z‖ + -(1 / 2) * ‖z‖ ^ 2 ≤ ↑(e 0 + e 1) ^ 2 / 2 -/ linarith [sq_nonneg (‖z‖ - (e 0 + e 1 : ℕ))]
    grw [← this]; apply le_of_eq
    --> ⊢ … = |c| * ‖k‖ ^ (e 2 + e 3) * (‖z‖ ^ (e 0 + e 1) * Real.exp (-(1 / 2) * ‖z‖ ^ 2))
    simp only [pw, e4, MvPolynomial.aeval_monomial, Finsupp.prod_pow, Fin.prod_univ_four, Matrix.cons_val]
    --> ⊢ ‖(algebraMap ℝ ℂ) c * (z ^ e 0 * (starRingEnd ℂ) z ^ e 1 * k ^ e 2 * (starRingEnd ℂ) k ^ e 3) * (↑(Real.exp (-(1 / 2) * ‖z‖ ^ 2)) * ee k z)‖ = …
    simp [-Complex.ofReal_exp]; /-> ⊢ |c| * (‖z‖ ^ e 0 * ‖z‖ ^ e 1 * ‖k‖ ^ e 2 * ‖k‖ ^ e 3) * Real.exp (-(2⁻¹ * ‖z‖ ^ 2)) = |c| * ‖k‖ ^ (e 2 + e 3) * (‖z‖ ^ (e 0 + e 1) * Real.exp (-(2⁻¹ * ‖z‖ ^ 2))) -/ ring

/-- The difference quotient of `g` between two neighbours has no pole. -/
structure Lip (r : ℝ) (i j l : Fin N) (g : ℂ → ℂ) : Prop where
  b : ∀ j, Bd uu 0 fun X => g (rel r X i j)
  q : Bd uu 0 fun X => (g (rel r X i j) - g (rel r X i l)) * uu (j, l) X

section Lip
variable {r : ℝ} {i j l : Fin N} {f g : ℂ → ℂ}
lemma Bd.congr {F G : Cfg N → ℂ} (h : Bd uu 0 F) (e : ∀ X, F X = G X) : Bd uu 0 G := funext e ▸ h
lemma Lip.const (c) : Lip r i j l fun _ => c := ⟨fun _ => .const c, by simpa using Bd.const 0⟩
lemma Lip.mul (a : Lip r i j l f) (b : Lip r i j l g) : Lip r i j l fun z => f z * g z :=
  ⟨fun j => (a.1 j).mul0 (b.1 j), (((a.1 j).mul0 b.2).add ((b.1 l).mul0 a.2)).congr fun X => by ring⟩
lemma Lip.add (a : Lip r i j l f) (b : Lip r i j l g) : Lip r i j l fun z => f z + g z :=
  ⟨fun j => (a.1 j).add (b.1 j), (a.2.add b.2).congr fun X => by ring⟩
lemma Lip.self : Lip r i j l fun z => z := by
  refine ⟨fun j => ((Bd.coord j).sub (.coord i)).mul0 (.const _), .of_le (by unfold rel; fun_prop) (‖(r : ℂ)⁻¹‖ * 1) fun X => ?_⟩
  --> X : Cfg N  ⊢ ‖(rel r X i j - rel r X i l) * uu (j, l) X‖ ≤ ‖(↑r)⁻¹‖ * 1
  rw [show (rel r X i j - rel r X i l) * uu (j, l) X = (r : ℂ)⁻¹ * ((X j - X l) / (X j - X l)) by simp only [rel, uu]; ring, norm_mul, norm_div]
  --> ⊢ ‖(↑r)⁻¹‖ * (‖X j - X l‖ / ‖X j - X l‖) ≤ ‖(↑r)⁻¹‖ * 1
  exact mul_le_mul_of_nonneg_left (div_self_le_one _) (norm_nonneg _)
lemma Lip.dom (a : Lip r i j l f) (b : ∀ j, Bd uu 0 fun X => g (rel r X i j)) (c : ℂ)
    (h : ∀ z w, ‖g z - g w‖ ≤ ‖c‖ * ‖f z - f w‖) : Lip r i j l g := by
  obtain ⟨-, K, k⟩ := a.2.cmul c
  --> K : ℝ
  --> k : ∀ (X : Cfg N), ‖(fun X => c * ((f (rel r X i j) - f (rel r X i l)) * uu (j, l) X)) X‖ ≤ env K X * sz uu X ^ 0
  refine ⟨b, ((b j).1.fun_sub (b l).1).fun_mul (meas_uu (j, l)), K, fun X => le_trans ?_ (k X)⟩
  --> X : Cfg N
  --> ⊢ ‖(fun X => (g (rel r X i j) - g (rel r X i l)) * uu (j, l) X) X‖ ≤ ‖(fun X => c * ((f (rel r X i j) - f (rel r X i l)) * uu (j, l) X)) X‖
  simp only [norm_mul]; /-> ⊢ ‖g (rel r X i j) - g (rel r X i l)‖ * ‖uu (j, l) X‖ ≤ ‖c‖ * (‖f (rel r X i j) - f (rel r X i l)‖ * ‖uu (j, l) X‖) -/ grw [h, mul_assoc]
lemma Lip.star : Lip r i j l fun z => conj z :=
  Lip.self.dom (fun k => ((Lip.self (j := j) (l := l)).1 k).star) 1 fun z w => by rw [← map_sub, Complex.norm_conj]; /-> ⊢ ‖z - w‖ ≤ ‖1‖ * ‖z - w‖ -/ simp
lemma Lip.gauss : Lip r i j l fun z => Real.exp (-(1 / 2) * ‖z‖ ^ 2) := by
  refine (Lip.self.mul .star).dom (fun j => .of_le (by unfold rel; fun_prop) 1 fun X => by rw [Complex.norm_real]; simp) 1 fun z w => ?_
  --> z w : ℂ
  --> ⊢ ‖↑(Real.exp (-(1 / 2) * ‖z‖ ^ 2)) - ↑(Real.exp (-(1 / 2) * ‖w‖ ^ 2))‖ ≤ ‖1‖ * ‖z * (starRingEnd ℂ) z - w * (starRingEnd ℂ) w‖
  simp only [Complex.mul_conj', ← Complex.ofReal_pow, ← Complex.ofReal_sub, Complex.norm_real, norm_one]
  --> ⊢ ‖Real.exp (-(1 / 2) * ‖z‖ ^ 2) - Real.exp (-(1 / 2) * ‖w‖ ^ 2)‖ ≤ 1 * ‖‖z‖ ^ 2 - ‖w‖ ^ 2‖
  exact (convex_Ici (0 : ℝ)).norm_image_sub_le_of_norm_hasDerivWithin_le (f := fun x => Real.exp (-(1 / 2) * x)) (x := ‖w‖ ^ 2) (y := ‖z‖ ^ 2)
    (fun x _ => ((hasDerivAt_id' x).const_mul (-(1 / 2))).exp.hasDerivWithinAt)
    (fun x h => by rw [norm_mul]; /-> x : ℝ;  h : x ∈ Set.Ici 0  ⊢ ‖Real.exp (-(1 / 2) * x)‖ * ‖-(1 / 2) * 1‖ ≤ 1 -/ exact mul_le_one₀ (by simpa using h) (norm_nonneg _) (by norm_num))
    (Set.mem_Ici.2 (sq_nonneg ‖w‖)) (Set.mem_Ici.2 (sq_nonneg ‖z‖))
lemma Lip.wave (k) : Lip r i j l (ee k) := by
  refine Lip.self.dom (fun j => .of_le (by unfold rel; fun_prop) 1 (by simp)) (2 * k) fun z w => ?_
  --> z w : ℂ  ⊢ ‖ee k z - ee k w‖ ≤ ‖2 * k‖ * ‖z - w‖
  rw [show ee k z - ee k w = (ee k (z - w) - 1) * ee k w by simp [ee, sub_mul, ← Complex.exp_add]; ring_nf]
  --> ⊢ ‖(ee k (z - w) - 1) * ee k w‖ ≤ ‖2 * k‖ * ‖z - w‖
  simpa using ee_lip k (z - w)
end Lip

lemma pw_lip (P : P4) (k r) (i j l : Fin N) : Bd uu 0 fun X => (pw P (rel r X i j) k - pw P (rel r X i l) k) * uu (j, l) X := by
  have : Lip r i j l fun z => e4 z k P := by
    induction P using MvPolynomial.induction_on with
    --> a : ℝ  ⊢ Lip r i j l fun z => (e4 z k) (C a)
    | C a => simpa using Lip.const a
    --> p q : MvPolynomial (Fin 4) ℝ;  a : Lip r i j l fun z => (e4 z k) p
    --> b : Lip r i j l fun z => (e4 z k) q  ⊢ Lip r i j l fun z => (e4 z k) (p + q)
    | add p q a b => simpa using a.add b
    --> p : MvPolynomial (Fin 4) ℝ;  v : Fin 4;  a : Lip r i j l fun z => (e4 z k) p
    --> ⊢ Lip r i j l fun z => (e4 z k) (p * MvPolynomial.X v)
    | mul_X p v a => simp only [map_mul]; apply a.mul; /-> ⊢ Lip r i j l fun z => (e4 z k) (MvPolynomial.X v) -/ fin_cases v <;> simp [e4, Lip.self, Lip.star, Lip.const]
  exact (this.mul (Lip.gauss.mul (.wave k))).2

/-- Either all the poles are integrable, or the amplitudes with three derivatives vanish at contact. -/
def Adm (α : ℝ) (o : ℕ) (P : ℕ → ℕ → P4) : Prop := Ok α (o + o) ∨ 1 < α ∧ ∀ b < 3, ∀ k, pw (P b (3 - b)) 0 k = 0

lemma palm_fixed {r} (hr : r ≠ 0) {o nb} (ho : o ≤ 3) (hb : nb ≤ o ∧ nb ≤ 2) (P S) (ad : Adm α o P) (i : Fin N) (k : ℂ) :
    0 ≤ ∫ X : Cfg N, palm (fun z w P Q => (pw P z k * conj (pw Q w k)).re) (α * r ^ 2) o nb P S i (rel r X i) * W α X := by
  let f (j) (P : P4) : RR N := P.aeval ![zr r true i j, zr r false i j, C k, C (conj k)] *
    (gs r (1 / 2) i j * (gen (.e (k / r) j) * gen (.e (-(k / r)) i)))
  have of (j P) : Oh 0 (f j P) := (oh_aeval (by simp [Fin.forall_fin_succ, oh_zr, Oh.c]) P).mul ((Oh.g ..).mul ((Oh.e ..).mul (.e ..)))
  have aC (r) (j : Fin N) (x) : An r j (C x) = 0 := by simp [An_apply]
  have df (l j m P) : An r l (f j (dE m P)) = (dl l j - dl l i) • f j (dE (m + 1) P) := by
    refine der_aeval _ (An_mul r l) _ _ _ _ (by simp [Fin.forall_fin_succ, An_zr hr, aC]) ?_ _
    --> ⊢ (An r l) (gs r (1 / 2) i j * (gen (Gen.e (k / ↑r) j) * gen (Gen.e (-(k / ↑r)) i))) = (dl l j - dl l i) • ((if 0 = 0 then -(1 / 2) else if 0 = 3 then 0 else 1) • ![zr r true i j, zr r false i j, C k, C ((starRingEnd ℂ) k)] 0 + (if 2 = 0 then -(1 / 2) else if 2 = 3 then 0 else 1) • ![zr r true i j, zr r false i j, C k, C ((starRingEnd ℂ) k)] 2) * (gs r (1 / 2) i j * (gen (Gen.e (k / ↑r) j) * gen (Gen.e (-(k / ↑r)) i)))
    have e (k : ℂ) (j) : An r l (gen (.e (k / r) j)) = C (dl l j * k) * gen (.e (k / r) j) := by
      have := Complex.ofReal_ne_zero.2 hr
      --> this : ↑r ≠ 0
      rw [An_apply, DD_e, ← mul_assoc, ← map_mul, lam]; congr 2; /-> ⊢ ↑r * (↑(dl l j) * (k / ↑r)) = ↑(dl l j) * k -/ field_simp
    simp only [An_mul, An_gs hr one_half_pos.le, ← neg_div, e]; simp [rsmul, neg_div]; /-> ⊢ -(C 2⁻¹ * (C ↑(dl l j) - C ↑(dl l i)) * zr r true i j * gs r 2⁻¹ i j * …) + gs r 2⁻¹ i j * (C ↑(dl l j) * C k * gen (Gen.e (k / ↑r) j) * gen (Gen.e (-(k / ↑r)) i) + -(gen (Gen.e (k / ↑r) j) * (C ↑(dl l i) * C k * gen (Gen.e (-(k / ↑r)) i)))) = (-((C ↑(dl l j) - C ↑(dl l i)) * (C 2⁻¹ * zr r true i j)) + (C ↑(dl l j) - C ↑(dl l i)) * C k) * (gs r 2⁻¹ i j * …) -/ ring
  have ef (X j P) : ev X (f j P) = pw P (rel r X i j) k := by
    simp only [f, map_mul, ev_gs one_half_pos.le, MvPolynomial.eval_X, evg, ee_mul, pw]
    --> ⊢ (ev X) ((MvPolynomial.aeval ![zr r true i j, zr r false i j, C k, C ((starRingEnd ℂ) k)]) P) * (↑(Real.exp (-(1 / 2) * ‖rel r X i j‖ ^ 2)) * ee (k / ↑r) (X j - X i)) = (e4 (rel r X i j) k) P * (↑(Real.exp (-(1 / 2) * ‖rel r X i j‖ ^ 2)) * ee k (rel r X i j))
    rw [ev_aeval (z := rel r X i j) (w := k) (by simp [Fin.forall_fin_succ, ev_zr])]
    --> ⊢ (e4 (rel r X i j) k) P * … = …
    congr 2; simp [ee, rel]; /-> ⊢ Complex.exp (k / ↑r * ((starRingEnd ℂ) (X j) - (starRingEnd ℂ) (X i)) - (starRingEnd ℂ) k / ↑r * (X j - X i)) = Complex.exp (k * (((starRingEnd ℂ) (X j) - (starRingEnd ℂ) (X i)) / ↑r) - (starRingEnd ℂ) k * ((X j - X i) / ↑r)) -/ ring_nf
  clear_value f
  let O (α) : RR N := ∑ b ∈ range (nb + 1), (Cr α (-r) i ^ b)
    (C (pw (dS 0 (S b)) 0 k) + ∑ j ∈ univ.erase i, ∑ n ∈ range (o - b + 1), (Cr α r j ^ n) (f j (P b n)))
  have key (α) (ok : Ok α (o + o)) : ∫ X, (ev X (O α) * conj (ev X (O α))).re * W α X =
      ∫ X : Cfg N, palm (fun z w P Q => (pw P z k * conj (pw Q w k)).re) (α * r ^ 2) o nb P S i (rel r X i) * W α X := by
    let H (b m) : RR N := C (pw (dS m (S b)) 0 k) + ∑ j ∈ univ.erase i, ∑ n ∈ range (o - b + 1), (Cr α r j ^ n) (f j (dE m (P b n)))
    have oH (b m) : Oh (o - b) (H b m) := ((Oh.c _).mono (by simp)).add (.sum _ fun j _ => .sum _ fun n hn => ((of ..).crp ..).mono (by grind))
    have dH (b m) : An (-r) i (H b m) = H b (m + 1) := by
      rw [show An (-r) i (H b m) = -An r i (H b m) by simp [An_apply]]
      --> ⊢ -(An r i) (H b m) = H b (m + 1)
      simp only [H, map_add, aC, map_sum, dS, m.add_one_ne_zero, if_false, pw, map_zero, zero_mul, zero_add, ← sum_neg_distrib]
      --> ⊢ ∑ x ∈ univ.erase i, ∑ x_1 ∈ range (o - b + 1), -(An r i) ((Cr α r x ^ x_1) (f x (dE m (P b x_1)))) = ∑ j ∈ univ.erase i, ∑ n ∈ range (o - b + 1), (Cr α r j ^ n) (f j (dE (m + 1) (P b n)))
      refine sum_congr rfl fun j hj => sum_congr rfl fun n _ => ?_
      --> j : Fin N;  hj : j ∈ univ.erase i;  n : ℕ;  x✝ : n ∈ range (o - b + 1)
      --> ⊢ -(An r i) ((Cr α r j ^ n) (f j (dE m (P b n)))) = (Cr α r j ^ n) (f j (dE (m + 1) (P b n)))
      have e := (ne_of_mem_erase hj).symm
      --> e : i ≠ j
      simp [An_ne _ _ e, df, dl, e]
    have oO := (Oh.sum (range (nb + 1)) fun b h => ((oH b 0).crp α (-r) i b).mono (q := o) (by grind))
    --> oO : Oh o (∑ i_1 ∈ range (nb + 1), (Cr α (-r) i ^ i_1) (H i_1 0))
    have o0 : Ok α (0 + 0) := ok.mono (by simp)
    have h0 (x y : ℂ) : HI volume (W α) (fun _ : Cfg N => (x * conj y).re) (ip α (C x : RR N) (C y)) := by
      simpa only [HI, MvPolynomial.eval_C] using ip_eq (N := N) (.c x) (.c y) o0
    --> h0 : ∀ (x y : ℂ), HI volume (W α) (fun x_1 => (x * (starRingEnd ℂ) y).re) (((ip α) (C x)) (C y))
    have h1 (j P y) : HI volume (W α) (fun X => (pw P (rel r X i j) k * conj y).re) (ip α (f j P) (C y)) := by
      simpa only [HI, MvPolynomial.eval_C, ef] using ip_eq (of j P) (.c y) o0
    have h2 (j l P Q) : HI volume (W α) (fun X => (pw P (rel r X i j) k * conj (pw Q (rel r X i l) k)).re) (ip α (f j P) (f l Q)) := by
      simpa only [HI, ef] using ip_eq (of j P) (of l Q) o0
    refine (ip_eq oO oO ok).2.symm.trans ((Eq.trans ?_ (HI.wsum fun b b' c => (h0 ..).add (.sum fun j =>
      (((h1 ..).add (h1 ..)).add (.wsum fun n n' e => h2 ..)).add (.sum fun l => h2 ..))).2))
    rw [LinearMap.map_sum₂]; refine sum_congr rfl fun b h => ?_
    --> b : ℕ;  h : b ∈ range (nb + 1)  ⊢ (long)
    rw [map_sum]; refine sum_congr rfl fun b' h' => ?_
    --> b' : ℕ;  h' : b' ∈ range (nb + 1)  ⊢ (long)
    rw [mem_range] at h h'
    --> h : b < nb + 1;  h' : b' < nb + 1  ⊢ (long)
    rw [ip_wick (-r) i (oH b) (oH b') (dH b) (dH b') (by omega) (by omega) (ok.mono (by omega)), neg_sq]
    refine sum_congr rfl fun c _ => congrArg _ ?_
    --> c : ℕ;  x✝ : c ∈ range (min b b' + 1)  ⊢ (long)
    have d (b) (l) (hl : l ∈ univ.erase i) (j n m) : An r l (f j (dE m (P b n))) = dl l j • f j (dE (m + 1) (P b n)) := by
      rw [df, show dl l i = 0 from if_neg (ne_of_mem_erase hl), sub_zero]
    exact ip_sum r _ (fun _ _ _ => of ..) (fun _ _ _ => of ..) (d b) (d b') (by omega) (by omega) (ok.mono (by omega)) ..
  have pos : 0 ≤ ∫ X, (ev X (O α) * conj (ev X (O α))).re * W α X :=
    integral_nonneg fun X => mul_nonneg (by rw [Complex.mul_conj]; exact Complex.normSq_nonneg _) (W_pos α X).le
  obtain ok | ⟨hα, z⟩ := ad
  --> ok : Ok α (o + o)
  · exact key α ok ▸ pos
  --> hα : 1 < α;  z : ∀ b < 3, ∀ (k : ℂ), pw (P b (3 - b)) 0 k = 0
  have fO : Fam (L2 1) fun α (x : Om N) => ev x.1 (O α) := by
    obtain ⟨Q, q⟩ : Pol O := .sum fun b => ((Pol.const _).add (.sum fun j => .sum fun n => (Pol.const _).crp ..)).crp ..
    simp only [q]; refine fam_poly Q fun β => ?_
    --> β : ℝ  ⊢ L2 1 fun o => (ev o.1) (Polynomial.eval (C ↑β) Q)
    simp only [← q, O, map_sum, map_add, sum_comm (s := univ.erase i)]
    --> ⊢ L2 1 fun o_1 => ∑ x ∈ range (nb + 1), ((ev o_1.1) ((Cr β (-r) i ^ x) (C (pw (dS 0 (S x)) 0 k))) + ∑ x_1 ∈ range (o - x + 1), ∑ x_2 ∈ univ.erase i, (ev o_1.1) ((Cr β (-r) i ^ x) ((Cr β r x_2 ^ x_1) (f x_2 (P x x_1)))))
    simp only [sum_range]
    --> ⊢ L2 1 fun o_1 => ∑ i_1, ((ev o_1.1) ((Cr β (-r) i ^ ↑i_1) (C (pw (dS 0 (S ↑i_1)) 0 k))) + ∑ i_2, ∑ x ∈ univ.erase i, (ev o_1.1) ((Cr β (-r) i ^ ↑i_1) ((Cr β r x ^ ↑i_2) (f x (P ↑i_1 ↑i_2)))))
    refine .sum _ fun b => .add ((((Oh.c _).crp ..).bd.mono (by omega)).l2 ok4) (.sum _ fun n => ?_)
    --> b : Fin (nb + 1);  n : Fin (o - ↑b + 1)
    --> ⊢ L2 1 fun o_1 => ∑ x ∈ univ.erase i, (ev o_1.1) ((Cr β (-r) i ^ ↑b) ((Cr β r x ^ ↑n) (f x (P ↑b ↑n))))
    by_cases h : b.1 + n ≤ 2
    --> h : ↑b + ↑n ≤ 2
    · exact .sum _ fun j => ((((of ..).crp ..).crp ..).bd.mono (by omega)).l2 ok4
    --> h : ¬↑b + ↑n ≤ 2
    obtain ⟨c, hc⟩ := pw_bd (P b n) k
    --> c : ℝ;  hc : ∀ (z : ℂ), ‖pw (P ↑b ↑n) z k‖ ≤ c
    exact l2_top (c := c) β r i (fun _ => of ..) (by simp [ef, hc]) (by simp only [ef]; /-> ⊢ ∀ (j l : Fin N), Bd uu 0 fun X => (pw (P ↑b ↑n) (rel r X i j) k - pw (P ↑b ↑n) (rel r X i l) k) * uu (j, l) X -/ exact pw_lip _ _ _ _)
      (fun X => by simpa [ef, rel, show n.1 = 3 - b by omega] using z b (by omega) k) (by omega) (by omega)
  have f0 (x : ℂ) : Fam (L2 1) fun _ (_ : Om N) => x := (Fam.base 0 ((Bd.const x).l2 ok4)).congr (by simp)
  --> f0 : ∀ (x : ℂ), Fam (L2 1) fun x_1 x_2 => x
  have f1 (j P) : Fam (L2 1) fun _ (x : Om N) => pw P (rel r x.1 i j) k :=
    (Fam.base 0 (((of j P).bd.mono (by simp)).l2 ok4)).congr (by simp [ef])
  --> f1 : ∀ (j : Fin N) (P : P4), Fam (L2 1) fun x x_1 => pw P (rel r x_1.1 i j) k
  have a0 (x y) := AN.base (F := fun _ _ => x) (G := fun _ _ => y) (f0 x) (f0 y)
  --> a0 : ∀ (x y : ℂ), AN fun α X => (x * (starRingEnd ℂ) y).re
  have a1 (j P y) := AN.base (F := fun _ X => pw P (rel r X i j) k) (G := fun _ _ => y) (f1 j P) (f0 y)
  --> a1 : ∀ (j : Fin N) (P : P4) (y : ℂ), AN fun α X => (pw P (rel r X i j) k * (starRingEnd ℂ) y).re
  have a2 (j l P Q) := AN.base (F := fun _ X => pw P (rel r X i j) k) (G := fun _ X => pw Q (rel r X i l) k) (f1 j P) (f1 l Q)
  --> a2 : ∀ (j l : Fin N) (P Q : P4), AN fun α X => (pw P (rel r X i j) k * (starRingEnd ℂ) (pw Q (rel r X i l) k)).re
  obtain ⟨u, au, hu⟩ := AN.base (F := fun α X => ev X (O α)) (G := fun α X => ev X (O α)) fO fO
  --> u : ℝ → ℝ;  au : AnalyticOnNhd ℝ u (Set.Ioi 1)
  --> hu : ∀ α > 1, HI volume (W α) ((fun α X => ((ev X) (O α) * (starRingEnd ℂ) ((ev X) (O α))).re) α) (u α)
  obtain ⟨v, av, hv⟩ : AN fun α X => palm (fun z w P Q => (pw P z k * conj (pw Q w k)).re) (α * r ^ 2) o nb P S i (rel r X i) :=
    AN.wsum fun b b' c => (a0 ..).add (.sum fun j => (((a1 ..).add (a1 ..)).add (.wsum fun n n' e => a2 ..)).add (.sum fun l => a2 ..))
  rwa [← (hv α hα).2, ← au.eqOn_of_preconnected_of_eventuallyEq av isPreconnected_Ioi (z₀ := 3) (by simp) _ hα, (hu α hα).2]
  --> ⊢ u =ᶠ[𝓝 3] v
  filter_upwards [lt_mem_nhds (show (2 : ℝ) < 3 by norm_num)] with β h
  --> β : ℝ;  h : 2 < β  ⊢ u β = v β
  rw [(hu β (by linarith)).2, (hv β (by linarith)).2, key β (ok6 h (by omega))]

def hf : ℝ := √2⁻¹

lemma l2_pw {z : Cfg N → ℂ} (hz : Bd uu 0 z) (P : P4) : L2 0 fun o : Om N => pw P (z o.1) (hf * o.2) := by
  induction P using MvPolynomial.induction_on' with
  --> p q : MvPolynomial (Fin 4) ℝ;  a : L2 0 fun o => pw p (z o.1) (↑hf * o.2)
  --> b : L2 0 fun o => pw q (z o.1) (↑hf * o.2)  ⊢ L2 0 fun o => pw (p + q) (z o.1) (↑hf * o.2)
  | add p q a b => exact (a.add b).congr (by simp [pw, add_mul])
  | monomial e c =>
    --> e : Fin 4 →₀ ℕ;  c : ℝ  ⊢ L2 0 fun o => pw ((MvPolynomial.monomial e) c) (z o.1) (↑hf * o.2)
    have := hz.1
    --> this : Measurable z
    simp only [pw, e4, MvPolynomial.aeval_monomial, Finsupp.prod_pow, Fin.prod_univ_four, Matrix.cons_val]
    --> ⊢ L2 0 fun o => (algebraMap ℝ ℂ) c * (z o.1 ^ e 0 * (starRingEnd ℂ) (z o.1) ^ e 1 * (↑hf * o.2) ^ e 2 * (starRingEnd ℂ) (↑hf * o.2) ^ e 3) * (↑(Real.exp (-(1 / 2) * ‖z o.1‖ ^ 2)) * ee (↑hf * o.2) (z o.1))
    refine ((hz.pow (e 0 + e 1)).l2 fun α h => ⟨h, by simp; positivity⟩).mono (by fun_prop) (|c| * |hf| ^ (e 2 + e 3)) (e 2 + e 3) fun o => ?_
    --> o : Om N  ⊢ ‖…‖ ≤ |c| * |hf| ^ (e 2 + e 3) * ‖o.2‖ ^ (e 2 + e 3) * ‖z o.1 ^ (e 0 + e 1)‖
    rw [norm_mul]
    --> ⊢ ‖…‖ * ‖… * ee (↑hf * o.2) (z o.1)‖ ≤ …
    refine (mul_le_of_le_one_right (norm_nonneg _) ?_).trans (le_of_eq (by simp; /-> ⊢ |c| * (‖z o.1‖ ^ e 0 * ‖z o.1‖ ^ e 1 * (|hf| * ‖o.2‖) ^ e 2 * (|hf| * ‖o.2‖) ^ e 3) = … * ‖z o.1‖ ^ (e 0 + e 1) -/ ring))
    --> ⊢ ‖↑(Real.exp (-(1 / 2) * ‖z o.1‖ ^ 2)) * ee (↑hf * o.2) (z o.1)‖ ≤ 1
    rw [norm_mul, Complex.norm_real]; /-> ⊢ ‖Real.exp (-(1 / 2) * ‖z o.1‖ ^ 2)‖ * ‖ee (↑hf * o.2) (z o.1)‖ ≤ 1 -/ simp

lemma int_pw (z w : ℂ) (P Q : P4) : Integrable (fun k => (pw P z (hf * k) * conj (pw Q w (hf * k))).re) gm := by
  have : Fact (3 ≤ 3) := ⟨le_rfl⟩
  obtain ⟨X, h⟩ := (((Fam.base 0 (l2_pw (N := 3) (.const z) P)).mul (Fam.base 0 (l2_pw (.const w) Q)).star).int one_pos).prod_right_ae.exists
  --> X : Cfg 3
  --> h : Integrable (fun y => (↑(1 ^ 0) * pw P z (↑hf * (X, y).2) * (starRingEnd ℂ) (↑(1 ^ 0) * pw Q w (↑hf * (X, y).2))).re * W 1 (X, y).1) gm
  simpa [(W_pos 1 X).ne'] using h.div_const (W 1 X)

/-- The product of two amplitudes, integrated over the auxiliary wave vector. -/
def II (z w : ℂ) : P4 →ₗ[ℝ] P4 →ₗ[ℝ] ℝ := LinearMap.mk₂ ℝ (fun P Q => ∫ k, (pw P z (hf * k) * conj (pw Q w (hf * k))).re ∂gm)
  (fun _ _ _ => by rw [← integral_add (int_pw ..) (int_pw ..)]; /-> ⊢ ∫ (k : ℂ), (pw (x✝² + x✝¹) z (↑hf * k) * (starRingEnd ℂ) (pw x✝ w (↑hf * k))).re ∂gm = ∫ (a : ℂ), (pw x✝² z (↑hf * a) * (starRingEnd ℂ) (pw x✝ w (↑hf * a))).re + (pw x✝¹ z (↑hf * a) * (starRingEnd ℂ) (pw x✝ w (↑hf * a))).re ∂gm -/ simp only [pw, map_add, add_mul, Complex.add_re])
  (fun _ _ _ => by rw [← integral_smul]; /-> ⊢ ∫ (k : ℂ), (pw (x✝² • x✝¹) z (↑hf * k) * (starRingEnd ℂ) (pw x✝ w (↑hf * k))).re ∂gm = ∫ (a : ℂ), x✝² • (pw x✝¹ z (↑hf * a) * (starRingEnd ℂ) (pw x✝ w (↑hf * a))).re ∂gm -/ simp only [pw, map_smul, smul_mul_assoc, Complex.smul_re])
  (fun _ _ _ => by rw [← integral_add (int_pw ..) (int_pw ..)]; /-> ⊢ ∫ (k : ℂ), (pw x✝² z (↑hf * k) * (starRingEnd ℂ) (pw (x✝¹ + x✝) w (↑hf * k))).re ∂gm = ∫ (a : ℂ), (pw x✝² z (↑hf * a) * (starRingEnd ℂ) (pw x✝¹ w (↑hf * a))).re + (pw x✝² z (↑hf * a) * (starRingEnd ℂ) (pw x✝ w (↑hf * a))).re ∂gm -/ simp only [pw, map_add, add_mul, mul_add, Complex.add_re])
  (fun _ _ _ => by rw [← integral_smul]; /-> ⊢ ∫ (k : ℂ), (pw x✝¹ z (↑hf * k) * (starRingEnd ℂ) (pw (x✝² • x✝) w (↑hf * k))).re ∂gm = ∫ (a : ℂ), x✝² • (pw x✝¹ z (↑hf * a) * (starRingEnd ℂ) (pw x✝ w (↑hf * a))).re ∂gm -/ simp only [pw, map_smul, smul_mul_assoc, RCLike.conj_smul, mul_smul_comm, Complex.smul_re])

lemma palm_pos {r} (hr : r ≠ 0) {o nb} (ho : o ≤ 3) (hb : nb ≤ o ∧ nb ≤ 2) (hα : 0 < α) (P S) (ad : Adm α o P) (i : Fin N) :
    Pos α fun X => palm (fun z w P Q => II z w P Q) (α * r ^ 2) o nb P S i (rel r X i) := by
  have h {z w : Cfg N → ℂ} (a : Bd uu 0 z) (b : Bd uu 0 w) (P Q) : HI (mu N) (fun o => W α o.1)
      (fun o => (pw P (z o.1) (hf * o.2) * conj (pw Q (w o.1) (hf * o.2))).re) _ :=
    ⟨by simpa using ((Fam.base 0 (l2_pw a P)).mul (Fam.base 0 (l2_pw b Q)).star).int hα, rfl⟩
  --> h : ∀ {z w : Cfg N → ℂ}, Bd uu 0 z → Bd uu 0 w → ∀ (P Q : P4), HI (mu N) (fun o => W α o.1) (fun o => (pw P (z o.1) (↑hf * o.2) * (starRingEnd ℂ) (pw Q (w o.1) (↑hf * o.2))).re) (∫ (x : Om N), (fun o => (pw P (z o.1) (↑hf * o.2) * (starRingEnd ℂ) (pw Q (w o.1) (↑hf * o.2))).re) x * (fun o => W α o.1) x ∂mu N)
  have b (j) : Bd uu 0 fun X => rel r X i j := ((Bd.coord j).sub (.coord i)).mul0 (.const _)
  have z : Bd (uu (N := N)) 0 fun _ => 0 := .const 0
  have i1 : Integrable (fun x : Om N => palm (fun z w P Q => (pw P z (hf * x.2) * conj (pw Q w (hf * x.2))).re)
      (α * r ^ 2) o nb P S i (rel r x.1 i) * W α x.1) (mu N) :=
    (HI.wsum fun _ _ _ => (h z z ..).add (.sum fun j => (((h (b j) z ..).add (h (b j) z ..)).add
      (.wsum fun _ _ _ => h (b j) (b j) ..)).add (.sum fun l => h (b j) (b l) ..))).1
  have g (z w P Q) : HI gm (fun _ => 1) (fun k => (pw P z (hf * k) * conj (pw Q w (hf * k))).re) (II z w P Q) := by
    simp only [HI, mul_one]; /-> ⊢ Integrable (fun x => (pw P z (↑hf * x) * (starRingEnd ℂ) (pw Q w (↑hf * x))).re) gm ∧ ((II z w) P) Q = ∫ (x : ℂ), (pw P z (↑hf * x) * (starRingEnd ℂ) (pw Q w (↑hf * x))).re ∂gm -/ exact ⟨int_pw .., rfl⟩
  --> g : ∀ (z w : ℂ) (P Q : P4), HI gm (fun x => 1) (fun k => (pw P z (↑hf * k) * (starRingEnd ℂ) (pw Q w (↑hf * k))).re) (((II z w) P) Q)
  have e (z) : palm (fun z w P Q => II z w P Q) (α * r ^ 2) o nb P S i z =
      ∫ k, palm (fun z w P Q => (pw P z (hf * k) * conj (pw Q w (hf * k))).re) (α * r ^ 2) o nb P S i z * 1 ∂gm :=
    (HI.wsum fun _ _ _ => (g ..).add (.sum fun j => (((g ..).add (g ..)).add (.wsum fun _ _ _ => g ..)).add (.sum fun l => g ..))).2
  simp only [Pos, e, mul_one, ← integral_mul_const]
  --> ⊢ Integrable (fun X => ∫ (a : ℂ), palm (fun z w P Q => (pw P z (↑hf * a) * (starRingEnd ℂ) (pw Q w (↑hf * a))).re) (α * r ^ 2) o nb P S i (rel r X i) * W α X ∂gm) volume ∧ 0 ≤ ∫ (X : Cfg N), ∫ (a : ℂ), palm (fun z w P Q => (pw P z (↑hf * a) * (starRingEnd ℂ) (pw Q w (↑hf * a))).re) (α * r ^ 2) o nb P S i (rel r X i) * W α X ∂gm
  exact ⟨i1.integral_prod_left, (integral_nonneg fun k => palm_fixed hr ho hb P S ad ..).trans (integral_integral_swap i1).ge⟩

/-! ## Plurisubharmonicity of the three-body density -/

def G3 (z w : ℂ) : ℝ := Real.exp (-(1 / 2) * (‖z‖ ^ 2 + ‖w‖ ^ 2 + ‖z - w‖ ^ 2))
def JP (z w : ℂ) : P4 →ₗ[ℝ] P4 →ₗ[ℝ] ℝ := LinearMap.mk₂ ℝ (fun P Q => (e4 z w P * conj (e4 z w Q)).re)
  (by intros; simp; ring) (by intros; simp; ring) (by intros; simp; ring) (by intros; simp; /-> m✝ n✝ : P4  ⊢ ((e4 z w) m✝).re * (c✝ * ((e4 z w) n✝).re) + ((e4 z w) m✝).im * (c✝ * ((e4 z w) n✝).im) = c✝ * (((e4 z w) m✝).re * ((e4 z w) n✝).re + ((e4 z w) m✝).im * ((e4 z w) n✝).im) -/ ring)
def wP (a v : ℕ) : ℝ := if v = 2 * a then -(1 / 2) else if v = 2 * a + 1 then 1 else if v % 2 = 0 then 1 / 4 else 0
def psh (J : P4 → P4 → ℝ) (B : ℝ) (P : ℕ → P4) : ℝ := J (P 2) (P 2) + ∑ a ∈ range 2, (2 * J (P a) (der (wP a) (P 2)) +
  ∑ b ∈ range 2, (B * (if a = b then 2 / 3 else -(1 / 3)) * J (P a) (P b) + J (der (wP b) (P a)) (der (wP a) (P b))))

lemma psh_pos {r} (hr : r ≠ 0) (hα : 0 < α) (P) {i j k : Fin N} (h1 : j ≠ i) (h2 : k ≠ i) (h3 : k ≠ j) :
    Pos α fun X => psh (fun P Q => JP (rel r X i j) (rel r X i k) P Q) (α * r ^ 2) P * G3 (rel r X i j) (rel r X i k) := by
  have q0 : (0 : ℝ) ≤ 1 / 4 := by norm_num
  let f (P : P4) : RR N := P.aeval ![zr r true i j, zr r false i j, zr r true i k, zr r false i k] *
    (gs r (1 / 4) i j * gs r (1 / 4) i k * gs r (1 / 4) k j)
  have of (P) : Oh 0 (f P) := (oh_aeval (by simp [Fin.forall_fin_succ, oh_zr]) P).mul (((Oh.g ..).mul (.g ..)).mul (.g ..))
  let t (a : ℕ) := if a = 0 then j else k
  let D (a) := An r (t a) - (1 / 3 : ℝ) • (An r i + An r j + An r k)
  let A (a) := Cr α r (t a) - (1 / 3 : ℝ) • (Cr α r i + Cr α r j + Cr α r k)
  have df {a} (ha : a < 2) (P) : D a (f P) = f (der (wP a) P) := by
    refine (der_aeval (D a) (fun F G => by simp [D, An_mul]; simp only [rsmul]; ring) _ _ (wP a) 1 ?_ ?_ P).trans (one_smul ..)
    --> ⊢ ∀ (v : Fin 4), (D a) (![zr r true i j, zr r false i j, zr r true i k, zr r false i k] v) = C (↑1 * ↑(![0, wP a 1, 0, wP a 3] v))
    · intro v
      --> v : Fin 4
      interval_cases a <;> fin_cases v <;> simp [D, t, An_zr hr, dl, wP, h1, h2, h3, h1.symm, h2.symm, h3.symm]
    --> ⊢ (D a) (gs r (1 / 4) i j * gs r (1 / 4) i k * gs r (1 / 4) k j) = 1 • (wP a 0 • ![zr r true i j, zr r false i j, zr r true i k, zr r false i k] 0 + wP a 2 • ![zr r true i j, zr r false i j, zr r true i k, zr r false i k] 2) * (gs r (1 / 4) i j * gs r (1 / 4) i k * gs r (1 / 4) k j)
    · have e : zr r true k j = zr r true i j - zr r true i k := by simp only [zr]; /-> ⊢ C (↑r)⁻¹ * (gen (Gen.z true j) - gen (Gen.z true k)) = C (↑r)⁻¹ * (gen (Gen.z true j) - gen (Gen.z true i)) - C (↑r)⁻¹ * (gen (Gen.z true k) - gen (Gen.z true i)) -/ ring
      have this (l : Fin N) : An r l (gs r (1 / 4) i j * gs r (1 / 4) i k * gs r (1 / 4) k j) =
          ((-(1 / 4) * (dl l j - dl l i + (dl l j - dl l k))) • zr r true i j + (-(1 / 4) * (dl l k - dl l i - (dl l j - dl l k))) • zr r true i k) *
            (gs r (1 / 4) i j * gs r (1 / 4) i k * gs r (1 / 4) k j) := by
        simp only [An_mul, An_gs hr q0, e]; simp [rsmul]; ring
      simp only [D, LinearMap.sub_apply, LinearMap.smul_apply, LinearMap.add_apply, this, ← add_mul, ← smul_mul_assoc, ← sub_mul]
      congr 1
      interval_cases a <;> simp [t, dl, wP, h1, h2, h3, h1.symm, h2.symm, h3.symm] <;> module
  have ok : Ok α 2 := ⟨hα, by simpa⟩
  have hi (P Q) : HI volume (W α) (fun X => JP (rel r X i j) (rel r X i k) P Q * G3 (rel r X i j) (rel r X i k)) (ip α (f P) (f Q)) := by
    have e (X) : JP (rel r X i j) (rel r X i k) P Q * G3 (rel r X i j) (rel r X i k) = (ev X (f P) * conj (ev X (f Q))).re := by
      have := ev_aeval (x := ![zr r true i j, zr r false i j, zr r true i k, zr r false i k]) (X := X) (z := rel r X i j) (w := rel r X i k)
        (by simp [Fin.forall_fin_succ, ev_zr])
      --> this : ∀ (P : P4), (ev X) ((MvPolynomial.aeval ![zr r true i j, zr r false i j, zr r true i k, zr r false i k]) P) = (e4 (rel r X i j) (rel r X i k)) P
      simp only [f, map_mul, this, ev_gs q0, ← Complex.ofReal_mul, Complex.conj_ofReal]
      --> ⊢ … = ((e4 (rel r X i j) (rel r X i k)) P * ↑(Real.exp (-(1 / 4) * ‖rel r X i j‖ ^ 2) * Real.exp (-(1 / 4) * ‖rel r X i k‖ ^ 2) * Real.exp (-(1 / 4) * ‖rel r X k j‖ ^ 2)) * ((starRingEnd ℂ) ((e4 (rel r X i j) (rel r X i k)) Q) * ↑(Real.exp (-(1 / 4) * ‖rel r X i j‖ ^ 2) * Real.exp (-(1 / 4) * ‖rel r X i k‖ ^ 2) * Real.exp (-(1 / 4) * ‖rel r X k j‖ ^ 2)))).re
      rw [mul_mul_mul_comm, ← Complex.ofReal_mul, Complex.re_mul_ofReal, show rel r X k j = rel r X i j - rel r X i k by simp only [rel]; /-> ⊢ (X j - X k) / ↑r = (X j - X i) / ↑r - (X k - X i) / ↑r -/ ring]
      --> ⊢ … = ((e4 (rel r X i j) (rel r X i k)) P * …).re * (… * Real.exp (-(1 / 4) * ‖rel r X i j - rel r X i k‖ ^ 2) * (Real.exp (-(1 / 4) * ‖rel r X i j‖ ^ 2) * Real.exp (-(1 / 4) * ‖rel r X i k‖ ^ 2) * Real.exp (-(1 / 4) * ‖rel r X i j - rel r X i k‖ ^ 2)))
      congr 1; simp only [G3, ← Real.exp_add]; /-> ⊢ Real.exp (-(1 / 2) * (‖rel r X i j‖ ^ 2 + ‖rel r X i k‖ ^ 2 + ‖rel r X i j - rel r X i k‖ ^ 2)) = Real.exp (-(1 / 4) * ‖rel r X i j‖ ^ 2 + -(1 / 4) * ‖rel r X i k‖ ^ 2 + -(1 / 4) * ‖rel r X i j - rel r X i k‖ ^ 2 + (-(1 / 4) * ‖rel r X i j‖ ^ 2 + -(1 / 4) * ‖rel r X i k‖ ^ 2 + -(1 / 4) * ‖rel r X i j - rel r X i k‖ ^ 2)) -/ ring_nf
    simp only [e]; /-> ⊢ HI volume (W α) (fun X => ((ev X) (f P) * (starRingEnd ℂ) ((ev X) (f Q))).re) (((ip α) (f P)) (f Q)) -/ exact ip_eq (of P) (of Q) (ok.mono (by simp))
  have key : HI volume (W α) (fun X => psh (fun P Q => JP (rel r X i j) (rel r X i k) P Q * G3 (rel r X i j) (rel r X i k)) (α * r ^ 2) P)
      (psh (fun P Q => ip α (f P) (f Q)) (α * r ^ 2) P) :=
    (hi ..).add (.sum fun a => ((hi ..).mul _).add (.sum fun b => ((hi ..).mul _).add (hi ..)))
  have e (J : P4 → P4 → ℝ) (c B) : psh (fun P Q => J P Q * c) B P = psh J B P * c := by
    simp only [psh, sum_range_succ, sum_range_zero]; ring
  simp only [e] at key
  --> key : HI volume (W α) (fun X => psh (fun P => ⇑…) (α * r ^ 2) P * G3 (rel r X i j) (rel r X i k)) …
  refine ⟨key.1, le_trans ?_ key.2.le⟩
  --> ⊢ 0 ≤ psh (fun P Q => ((ip α) (f P)) (f Q)) (α * r ^ 2) P
  have oA (a) {F} (h : Oh 0 F) : Oh 1 (A a F) := (h.cr ..).sub ((((h.cr ..).add (h.cr ..)).add (h.cr ..)).smul _)
  have ad (a) {F G} (h : Oh 0 F) (k : Oh 1 G) : ip α (A a F) G = ip α F (D a G) := by simp [A, D, ip_left h k ok]
  have cm {a b} (ha : a < 2) (hb : b < 2) (F) : D a (A b F) = A b (D a F) + (α * r ^ 2 * if a = b then 2 / 3 else -(1 / 3)) • F := by
    interval_cases a <;> interval_cases b <;> simp [A, D, t, An_Cr, dl, h1, h2, h3, h1.symm, h2.symm, h3.symm] <;> module
  clear_value A D f
  have r1 (a P Q) := ad a (of P) ((of Q).mono (by simp))
  --> r1 : ∀ (a : ℕ) (P Q : P4), ((ip α) ((A a) (f P))) (f Q) = ((ip α) (f P)) ((D a) (f Q))
  have r2 (a b P Q) := ad a (of P) (oA b (of Q))
  --> r2 : ∀ (a b : ℕ) (P Q : P4), ((ip α) ((A a) (f P))) ((A b) (f Q)) = ((ip α) (f P)) ((D a) ((A b) (f Q)))
  have r3 (a P Q) := ip_comm (of P) (oA a (of Q)) (ok.mono (by simp))
  --> r3 : ∀ (a : ℕ) (P Q : P4), ((ip α) (f P)) ((A a) (f Q)) = ((ip α) ((A a) (f Q))) (f P)
  have r4 (P Q) := ip_comm (of P) (of Q) (ok.mono (by simp))
  --> r4 : ∀ (P Q : P4), ((ip α) (f P)) (f Q) = ((ip α) (f Q)) (f P)
  have pos := ip_self ((((of (P 2)).mono (by simp)).add (oA 0 (of (P 0)))).add (oA 1 (of (P 1)))) ok
  --> pos : 0 ≤ ((ip α) (f (P 2) + (A 0) (f (P 0)) + (A 1) (f (P 1)))) (f (P 2) + (A 0) (f (P 0)) + (A 1) (f (P 1)))
  simp [r1, r2, r3, cm, df] at pos
  simp [psh, sum_range_succ]; linarith

end OCP
end

/-! # Bookkeeping for polynomials on triangles -/
noncomputable section
namespace OCP
open MeasureTheory Finset Filter Topology Function
open scoped ComplexConjugate Polynomial

lemma gather {V} [AddCommGroup V] [Module ℝ V] {n nt : ℕ} (t src : ℕ → ℕ) {Q : ℕ → ℝ} {val f : ℕ → V}
    (h : ∀ i < n, (t i < nt ∧ src (t i) = i ∧ val i = f (t i)) ∨ Q i = 0) :
    ∑ i ∈ range n, Q i • val i = ∑ k ∈ range nt, (if src k < n ∧ t (src k) = k then Q (src k) else 0) • f k := by
  trans ∑ i ∈ range n, ∑ k ∈ range nt, if src k = i ∧ t i = k then Q i • f k else 0
  --> ⊢ ∑ i ∈ range n, Q i • val i = ∑ i ∈ range n, ∑ k ∈ range nt, if src k = i ∧ t i = k then Q i • f k else 0
  · refine sum_congr rfl fun i hi => ?_
    --> i : ℕ;  hi : i ∈ range n
    --> ⊢ Q i • val i = ∑ k ∈ range nt, if src k = i ∧ t i = k then Q i • f k else 0
    obtain ⟨a, b, c⟩ | a := h i (mem_range.1 hi)
    --> a : t i < nt;  b : src (t i) = i;  c : val i = f (t i)
    · rw [sum_eq_single (t i)] <;> grind
    --> a : Q i = 0
    · simp [a]
  --> ⊢ (∑ i ∈ range n, ∑ k ∈ range nt, if src k = i ∧ t i = k then Q i • f k else 0) = …
  rw [sum_comm]; /-> ⊢ (∑ y ∈ range nt, ∑ x ∈ range n, if src y = x ∧ t x = y then Q x • f y else 0) = … -/ simp [ite_and]

lemma flat {V} [AddCommMonoid V] (m n : ℕ) (f : ℕ → V) :
    ∑ a ∈ range (m * n), f a = ∑ i ∈ range m, ∑ j ∈ range n, f (i * n + j) := by
  induction m with
  | zero => simp
  | succ m ih => rw [add_one_mul, sum_range_add, ih, sum_range_succ]
lemma divmod {n j : ℕ} (i : ℕ) (h : j ∈ range n) : (i * n + j) / n = i ∧ (i * n + j) % n = j :=
  (Nat.div_mod_unique (by grind)).2 ⟨by ring, mem_range.1 h⟩
lemma unflat (m n : ℕ) (f : ℕ → ℕ → ℝ) : ∑ i ∈ range m, ∑ j ∈ range n, f i j = ∑ a ∈ range (m * n), f (a / n) (a % n) := by
  rw [flat]; exact sum_congr rfl fun i _ => sum_congr rfl fun j h => by simp only [divmod i h]

def mw (m n k : ℕ) : ℝ := (n.choose k : ℝ) * m.choose k * k.factorial * (-1) ^ (m - k) / 2 ^ (m + n - k)
lemma mw_zero {m n k} (h : m < k ∨ n < k) : mw m n k = 0 := by
  rcases h with h | h <;> simp [mw, Nat.choose_eq_zero_of_lt h]

lemma mom_sum (m n : ℕ) (z : ℂ) : mom m n z =
    (∑ k ∈ range (n + 1), n.choose k * (m.descFactorial k * (-z) ^ (m - k) * conj z ^ (n - k))) * Real.exp (-‖z‖ ^ 2) := by
  induction n generalizing m with
  --> ⊢ mom m 0 z = (∑ k ∈ range (0 + 1), ↑(Nat.choose 0 k) * (… * (starRingEnd ℂ) z ^ (0 - k))) * ↑(Real.exp (-‖z‖ ^ 2))
  | zero => simpa [Lg, lc, Nat.factorial_ne_zero] using mom_eq 0 m z
  | succ n ih =>
    --> ih : ∀ (m : ℕ), mom m n z = (∑ k ∈ range (n + 1), ↑(n.choose k) * (↑(m.descFactorial k) * (-z) ^ (m - k) * (starRingEnd ℂ) z ^ (n - k))) * ↑(Real.exp (-‖z‖ ^ 2))
    --> ⊢ mom m (n + 1) z = (∑ k ∈ range (n + 1 + 1), ↑((n + 1).choose k) * (… * (starRingEnd ℂ) z ^ (n + 1 - k))) * ↑(Real.exp (-‖z‖ ^ 2))
    rw [(mom_rec _ _ _).1, ih, ih, sum_choose_succ_mul (fun k l => m.descFactorial k * (-z) ^ (m - k) * conj z ^ l)]
    simp only [sum_mul, mul_sum, ← sum_add_distrib]
    refine sum_congr rfl fun k hk => ?_
    --> k : ℕ;  hk : k ∈ range (n + 1)  ⊢ (long)
    have : m.descFactorial (k + 1) = m * (m - 1).descFactorial k := by
      cases m; /-> ⊢ Nat.descFactorial 0 (k + 1) = 0 * (0 - 1).descFactorial k -/ exacts [by simp, Nat.succ_descFactorial_succ ..]
    rw [this, show m - 1 - k = m - (k + 1) by omega, show n + 1 - k = n - k + 1 by grind]; push_cast; ring

def hm {R} [CommRing R] (a b m k : ℕ) (x y : R) : R := x ^ a * y ^ b * (x - y) ^ m * (x + y) ^ k
def tz (z w : ℂ) (a b m a' b' m' : ℕ) : ℝ := (hm a b m 0 z w * conj (hm a' b' m' 0 z w)).re
def tk (z w : ℂ) (a b m a' b' m' : ℕ) : ℝ := ∑ k ∈ range (m' + 1), mw m m' k * tz z w a b (m - k) a' b' (m' - k)
lemma tk_eq (z w a b m a' b') {m' n} (h : m' < n) :
    tk z w a b m a' b' m' = ∑ k ∈ range n, mw m m' k * tz z w a b (m - k) a' b' (m' - k) :=
  sum_subset (by grind) fun k _ h => by rw [mw_zero (by grind), zero_mul]

def Mo (e : ℕ → ℕ) : P4 := .X 0 ^ e 0 * .X 1 ^ e 1 * .X 2 ^ e 2 * .X 3 ^ e 3
lemma e4_Mo (z w e) : e4 z w (Mo e) = z ^ e 0 * conj z ^ e 1 * w ^ e 2 * conj w ^ e 3 := by simp [e4, Mo]
lemma JP_Mo (z w e f) : JP z w (Mo e) (Mo f) = tz z w (e 0 + f 1) (e 2 + f 3) 0 (e 1 + f 0) (e 3 + f 2) 0 := by
  refine congrArg Complex.re ?_; simp [e4_Mo, hm]; /-> ⊢ z ^ e 0 * (starRingEnd ℂ) z ^ e 1 * w ^ e 2 * (starRingEnd ℂ) w ^ e 3 * ((starRingEnd ℂ) z ^ f 0 * z ^ f 1 * (starRingEnd ℂ) w ^ f 2 * w ^ f 3) = z ^ (e 0 + f 1) * w ^ (e 2 + f 3) * ((starRingEnd ℂ) z ^ (e 1 + f 0) * (starRingEnd ℂ) w ^ (e 3 + f 2)) -/ ring
lemma II_Mo (z w e f) : II z w (Mo e) (Mo f) = tk z w (e 0) (f 1) (e 2 + f 3) (e 1) (f 0) (e 3 + f 2) * G3 z w := by
  let c : ℂ := z ^ e 0 * conj z ^ e 1 * conj w ^ f 0 * w ^ f 1 * hf ^ (e 2 + f 3 + (e 3 + f 2)) *
    Real.exp (-(1 / 2) * ‖z‖ ^ 2) * Real.exp (-(1 / 2) * ‖w‖ ^ 2)
  have e1 (k) : pw (Mo e) z (hf * k) * conj (pw (Mo f) w (hf * k)) = c * (k ^ (e 2 + f 3) * conj k ^ (e 3 + f 2) * ee k (hf * (z - w))) := by
    rw [show ee k (hf * (z - w)) = ee (hf * k) (z - w) by simp [ee]; ring_nf, ← ee_mul]
    --> ⊢ … = c * (… * (ee (↑hf * k) z * ee (-(↑hf * k)) w))
    simp only [pw, e4_Mo, c, map_mul, map_pow, conj_ee, Complex.conj_conj, Complex.conj_ofReal]; ring
  simp only [II, LinearMap.mk₂_apply, e1]
  --> ⊢ ∫ (k : ℂ), (c * (k ^ (e 2 + f 3) * (starRingEnd ℂ) k ^ (e 3 + f 2) * ee k (↑hf * (z - w)))).re ∂gm = …
  refine (integral_re ((mom_int ..).const_mul c)).trans ?_
  --> ⊢ RCLike.re (∫ (x : ℂ), c * (x ^ (e 2 + f 3) * (starRingEnd ℂ) x ^ (e 3 + f 2) * ee x (↑hf * (z - w))) ∂gm) = …
  rw [integral_const_mul, ← mom, mom_sum, tk, sum_mul, sum_mul, mul_sum, map_sum]
  --> ⊢ ∑ x ∈ range (e 3 + f 2 + 1), RCLike.re (c * (↑((e 3 + f 2).choose x) * (↑((e 2 + f 3).descFactorial x) * (-(↑hf * (z - w))) ^ (e 2 + f 3 - x) * (starRingEnd ℂ) (↑hf * (z - w)) ^ (e 3 + f 2 - x)) * ↑(Real.exp (-‖↑hf * (z - w)‖ ^ 2)))) = ∑ i ∈ range (e 3 + f 2 + 1), mw (e 2 + f 3) (e 3 + f 2) i * tz z w (e 0) (f 1) (e 2 + f 3 - i) (e 1) (f 0) (e 3 + f 2 - i) * G3 z w
  simp only [c]; clear e1 c
  --> ⊢ ∑ x ∈ range (e 3 + f 2 + 1), RCLike.re (z ^ e 0 * (starRingEnd ℂ) z ^ e 1 * (starRingEnd ℂ) w ^ f 0 * w ^ f 1 * ↑hf ^ (e 2 + f 3 + (e 3 + f 2)) * ↑(Real.exp (-(1 / 2) * ‖z‖ ^ 2)) * ↑(Real.exp (-(1 / 2) * ‖w‖ ^ 2)) * …) = …
  generalize e 2 + f 3 = m, e 3 + f 2 = n
  --> m n : ℕ
  --> ⊢ ∑ x ∈ range (n + 1), RCLike.re (… * ↑hf ^ (m + n) * ↑(Real.exp (-(1 / 2) * ‖z‖ ^ 2)) * ↑(Real.exp (-(1 / 2) * ‖w‖ ^ 2)) * (↑(n.choose x) * (↑(m.descFactorial x) * (-(↑hf * (z - w))) ^ (m - x) * (starRingEnd ℂ) (↑hf * (z - w)) ^ (n - x)) * ↑(Real.exp (-‖↑hf * (z - w)‖ ^ 2)))) = ∑ i ∈ range (n + 1), mw m n i * tz z w (e 0) (f 1) (m - i) (e 1) (f 0) (n - i) * G3 z w
  refine sum_congr rfl fun k hk => ?_
  --> k : ℕ;  hk : k ∈ range (n + 1)
  --> ⊢ RCLike.re (… * (↑(n.choose k) * (↑(m.descFactorial k) * (-(↑hf * (z - w))) ^ (m - k) * (starRingEnd ℂ) (↑hf * (z - w)) ^ (n - k)) * ↑(Real.exp (-‖↑hf * (z - w)‖ ^ 2)))) = mw m n k * tz z w (e 0) (f 1) (m - k) (e 1) (f 0) (n - k) * G3 z w
  by_cases h : m < k
  --> h : m < k
  · simp [mw_zero (.inl h), Nat.descFactorial_of_lt h]
  --> h : ¬m < k
  obtain ⟨m, rfl⟩ := Nat.exists_eq_add_of_le (not_lt.1 h)
  --> h : ¬k + m < k
  --> ⊢ RCLike.re (… * ↑hf ^ (k + m + n) * ↑(Real.exp (-(1 / 2) * ‖z‖ ^ 2)) * ↑(Real.exp (-(1 / 2) * ‖w‖ ^ 2)) * (↑(n.choose k) * (↑((k + m).descFactorial k) * (-(↑hf * (z - w))) ^ (k + m - k) * …) * ↑(Real.exp (-‖↑hf * (z - w)‖ ^ 2)))) = mw (k + m) n k * tz z w (e 0) (f 1) (k + m - k) (e 1) (f 0) (n - k) * G3 z w
  obtain ⟨n, rfl⟩ := Nat.exists_eq_add_of_le (mem_range_succ_iff.1 hk)
  --> hk : k ∈ range (k + n + 1)
  --> ⊢ RCLike.re (… * ↑hf ^ (k + m + (k + n)) * ↑(Real.exp (-(1 / 2) * ‖z‖ ^ 2)) * ↑(Real.exp (-(1 / 2) * ‖w‖ ^ 2)) * (↑((k + n).choose k) * (… * (starRingEnd ℂ) (↑hf * (z - w)) ^ (k + n - k)) * ↑(Real.exp (-‖↑hf * (z - w)‖ ^ 2)))) = mw (k + m) (k + n) k * tz z w (e 0) (f 1) (k + m - k) (e 1) (f 0) (k + n - k) * G3 z w
  have h2 : hf ^ 2 = 2⁻¹ := Real.sq_sqrt (by norm_num)
  have g : G3 z w = Real.exp (-(1 / 2) * ‖z‖ ^ 2) * Real.exp (-(1 / 2) * ‖w‖ ^ 2) * Real.exp (-‖hf * (z - w)‖ ^ 2) := by
    simp [G3, ← Real.exp_add, mul_pow, h2]; /-> ⊢ -(2⁻¹ * (‖z‖ ^ 2 + ‖w‖ ^ 2 + ‖z - w‖ ^ 2)) = -(2⁻¹ * ‖z‖ ^ 2) + -(2⁻¹ * ‖w‖ ^ 2) + -(2⁻¹ * ‖z - w‖ ^ 2) -/ ring
  rw [tz, ← Complex.re_ofReal_mul, ← Complex.re_mul_ofReal, g, mw, div_eq_mul_inv _ (2 ^ _), ← inv_pow, ← h2,
    show k + m + (k + n) - k = k + m + n by omega]
  --> ⊢ … = (↑(↑((k + n).choose k) * ↑((k + m).choose k) * ↑k.factorial * (-1) ^ (k + m - k) * (hf ^ 2) ^ (k + m + n)) * (hm (e 0) (f 1) (k + m - k) 0 z w * (starRingEnd ℂ) (hm (e 1) (f 0) (k + n - k) 0 z w)) * ↑(Real.exp (-(1 / 2) * ‖z‖ ^ 2) * Real.exp (-(1 / 2) * ‖w‖ ^ 2) * Real.exp (-‖↑hf * (z - w)‖ ^ 2))).re
  refine congrArg Complex.re ?_
  generalize Real.exp _ = a, Real.exp _ = b, Real.exp _ = c
  --> a b c : ℝ  ⊢ … * ↑c * ↑b * (… * ↑a) = … * ↑(c * b * a)
  simp [hm, Nat.descFactorial_eq_factorial_mul_choose, neg_pow (hf * (z - w) : ℂ), mul_pow]; /-> ⊢ … * (↑((k + n).choose k) * (↑k.factorial * ↑((k + m).choose k) * ((-1) ^ m * (↑hf ^ m * (z - w) ^ m)) * (↑hf ^ n * ((starRingEnd ℂ) z - (starRingEnd ℂ) w) ^ n)) * ↑a) = … * (-1) ^ m * (↑hf ^ 2) ^ (k + m + n) * (z ^ e 0 * w ^ f 1 * (z - w) ^ m * ((starRingEnd ℂ) z ^ e 1 * (starRingEnd ℂ) w ^ f 0 * ((starRingEnd ℂ) z - (starRingEnd ℂ) w) ^ n)) * (↑c * ↑b * ↑a) -/ ring

lemma re_pow (z : ℂ) (n : ℕ) : (z ^ n * conj z ^ n).re = (‖z‖ ^ 2) ^ n := by
  rw [← mul_pow, Complex.mul_conj']; /-> ⊢ ((↑‖z‖ ^ 2) ^ n).re = (‖z‖ ^ 2) ^ n -/ norm_cast
lemma tk_diag (z) {a b m a' b' m'} (h : a + b + m = a' + b' + m') :
    tk z z a b m a' b' m' = if m = m' then mw m m m * (‖z‖ ^ 2) ^ (a + b) else 0 := by
  rw [tk, sum_range_succ, sum_eq_zero fun k hk => by simp [tz, hm, show m' - k ≠ 0 by grind], zero_add]
  --> ⊢ mw m m' m' * tz z z a b (m - m') a' b' (m' - m') = if m = m' then mw m m m * (‖z‖ ^ 2) ^ (a + b) else 0
  rcases lt_trichotomy m m' with k | rfl | k
  --> k : m < m'
  · simp [mw_zero (.inl k), k.ne]
  --> h : a + b + m = a' + b' + m
  --> ⊢ mw m m m * tz z z a b (m - m) a' b' (m - m) = if m = m then mw m m m * (‖z‖ ^ 2) ^ (a + b) else 0
  · rw [if_pos rfl, ← re_pow, tz]; congr 2; /-> ⊢ hm a b (m - m) 0 z z * (starRingEnd ℂ) (hm a' b' (m - m) 0 z z) = z ^ (a + b) * (starRingEnd ℂ) z ^ (a + b) -/ simp [hm, ← pow_add, show a' + b' = a + b by omega]
  --> k : m' < m
  · simp [tz, hm, k.ne', show m - m' ≠ 0 by omega]
lemma tk_one (z) {a b m a' b' m' n} (h : a + b + m = a' + b' + m') (hn : m' < n) :
    tk z 0 a b m a' b' m' = if b + b' = 0 then ∑ k ∈ range n, mw m m' k * (‖z‖ ^ 2) ^ (a + (m - k)) else 0 := by
  rw [tk_eq _ _ _ _ _ _ _ hn]
  --> ⊢ ∑ k ∈ range n, mw m m' k * tz z 0 a b (m - k) a' b' (m' - k) = …
  rcases b with _ | b; swap; /-> h : a + (b + 1) + m = a' + b' + m'  ⊢ ∑ k ∈ range n, mw m m' k * tz z 0 a (b + 1) (m - k) a' b' (m' - k) = if b + 1 + b' = 0 then … else 0 -/ simp [tz, hm]
  --> h : a + 0 + m = a' + b' + m'
  --> ⊢ ∑ k ∈ range n, mw m m' k * tz z 0 a 0 (m - k) a' b' (m' - k) = if 0 + b' = 0 then … else 0
  rcases b' with _ | b'; swap; /-> h : a + 0 + m = a' + (b' + 1) + m'  ⊢ ∑ k ∈ range n, mw m m' k * tz z 0 a 0 (m - k) a' (b' + 1) (m' - k) = if 0 + (b' + 1) = 0 then … else 0 -/ simp [tz, hm]
  --> h : a + 0 + m = a' + 0 + m'
  --> ⊢ ∑ k ∈ range n, mw m m' k * tz z 0 a 0 (m - k) a' 0 (m' - k) = if 0 + 0 = 0 then … else 0
  refine sum_congr rfl fun k _ => ?_
  --> k : ℕ;  x✝ : k ∈ range n
  --> ⊢ mw m m' k * tz z 0 a 0 (m - k) a' 0 (m' - k) = mw m m' k * (‖z‖ ^ 2) ^ (a + (m - k))
  by_cases c : m < k ∨ m' < k
  --> c : m < k ∨ m' < k
  · simp [mw_zero c]
  --> c : ¬(m < k ∨ m' < k)
  rw [← re_pow, tz]; congr 2; /-> ⊢ hm a 0 (m - k) 0 z 0 * (starRingEnd ℂ) (hm a' 0 (m' - k) 0 z 0) = z ^ (a + (m - k)) * (starRingEnd ℂ) z ^ (a + (m - k)) -/ simp [hm, ← pow_add, show a' + (m' - k) = a + (m - k) by omega]

def corner {R} [CommRing R] (k : ℕ) (z w : R) : R := if k % 3 = 0 then 0 else if k % 3 = 1 then z else w
def perm {R T} [CommRing R] (F : R → R → T) (g : ℕ) (z w : R) : T :=
  F (corner (g + 1 + g / 3) z w - corner g z w) (corner (g + 2 + 2 * (g / 3)) z w - corner g z w)
def lagr (n p : ℕ) (z w : ℂ) : ℂ := w ^ n * (Lagrange.basis (range (n + 1)) (fun p : ℕ => (p : ℂ)) p).eval (z / w)
/-- Homogeneous of degree `n`, with the samples `x`. -/
def Hm (n : ℕ) (H : ℂ → ℂ → ℂ) (x : ℕ → ℕ → ℝ) : Prop :=
  ∀ g z w, w ≠ 0 → perm H g z w = ∑ p ∈ range (n + 1), x g p * lagr n p z w

lemma hm_Hm (a b m k) : Hm (a + b + m + k) (hm a b m k) fun g p => perm (hm a b m k) g (p : ℝ) 1 := by
  intro g z w hw
  --> g : ℕ;  z w : ℂ;  hw : w ≠ 0
  --> ⊢ perm (hm a b m k) g z w = ∑ p ∈ range (a + b + m + k + 1), ↑((fun g p => perm (hm a b m k) g (↑p) 1) g p) * lagr (a + b + m + k) p z w
  let P : ℂ[X] := perm (hm a b m k) g .X 1
  have d0 (k) : (corner k .X 1 : ℂ[X]).natDegree ≤ 1 := by unfold corner; /-> ⊢ (if k % 3 = 0 then 0 else if k % 3 = 1 then Polynomial.X else 1).natDegree ≤ 1 -/ split_ifs <;> simp
  have d1 (k l) : (corner k .X 1 - corner l .X 1 : ℂ[X]).natDegree ≤ 1 := Polynomial.natDegree_sub_le_of_le (d0 k) (d0 l)
  have d2 {Q : ℂ[X]} (h : Q.natDegree ≤ 1) (n) : (Q ^ n).natDegree ≤ n := (Polynomial.natDegree_pow_le_of_le n h).trans (by simp)
  have d : P.natDegree ≤ a + b + m + k := Polynomial.natDegree_mul_le_of_le (Polynomial.natDegree_mul_le_of_le
    (Polynomial.natDegree_mul_le_of_le (d2 (d1 ..) _) (d2 (d1 ..) _)) (d2 (Polynomial.natDegree_sub_le_of_le (d1 ..) (d1 ..)) _))
    (d2 (Polynomial.natDegree_add_le_of_le (d1 ..) (d1 ..)) _)
  have ev (x) : P.eval x = perm (hm a b m k) g x 1 := by
    have this (k : ℕ) : (corner k .X 1 : ℂ[X]).eval x = corner k x 1 := by unfold corner; /-> ⊢ Polynomial.eval x (if k % 3 = 0 then 0 else if k % 3 = 1 then Polynomial.X else 1) = if k % 3 = 0 then 0 else if k % 3 = 1 then x else 1 -/ split_ifs <;> simp
    simp only [P, perm, hm, Polynomial.eval_mul, Polynomial.eval_pow, Polynomial.eval_sub, Polynomial.eval_add, this]
  have e := congrArg (fun Q : ℂ[X] => w ^ (a + b + m + k) * Q.eval (z / w)) (Lagrange.eq_interpolate (f := P) (s := range (a + b + m + k + 1))
    Nat.cast_injective.injOn (Polynomial.degree_le_natDegree.trans_lt (by rw [card_range]; /-> ⊢ ↑P.natDegree < ↑(a + b + m + k + 1) -/ exact_mod_cast Nat.lt_succ_of_le d)))
  --> e : w ^ (a + b + m + k) * Polynomial.eval (z / w) P = w ^ (a + b + m + k) * Polynomial.eval (z / w) ((Lagrange.interpolate (range (a + b + m + k + 1)) Nat.cast) fun i => Polynomial.eval (↑i) P)
  simp only [Lagrange.interpolate_apply, Polynomial.eval_finsetSum, Polynomial.eval_mul, Polynomial.eval_C, ev, mul_sum] at e
  --> e : w ^ (a + b + m + k) * perm (hm a b m k) g (z / w) 1 = ∑ i ∈ range (a + b + m + k + 1), w ^ (a + b + m + k) * (perm (hm a b m k) g (↑i) 1 * Polynomial.eval (z / w) (Lagrange.basis (range (a + b + m + k + 1)) Nat.cast i))
  refine Eq.trans ?_ (e.trans (sum_congr rfl fun p _ => ?_))
  --> ⊢ perm (hm a b m k) g z w = w ^ (a + b + m + k) * perm (hm a b m k) g (z / w) 1
  · have this (k : ℕ) : corner k z w = w * corner k (z / w) 1 := by unfold corner; /-> ⊢ (if k % 3 = 0 then 0 else if k % 3 = 1 then z else w) = w * if k % 3 = 0 then 0 else if k % 3 = 1 then z / w else 1 -/ split_ifs <;> simp [field]
    simp only [perm, hm, this, ← mul_sub, ← mul_add, mul_pow]; ring
  --> p : ℕ;  x✝ : p ∈ range (a + b + m + k + 1)
  --> ⊢ w ^ (a + b + m + k) * (perm (hm a b m k) g (↑p) 1 * Polynomial.eval (z / w) (Lagrange.basis (range (a + b + m + k + 1)) Nat.cast p)) = …
  · have this (k : ℕ) : ((corner k p 1 : ℝ) : ℂ) = corner k (p : ℂ) 1 := by unfold corner; /-> ⊢ ↑(if k % 3 = 0 then 0 else if k % 3 = 1 then ↑p else 1) = if k % 3 = 0 then 0 else if k % 3 = 1 then ↑p else 1 -/ split_ifs <;> simp
    simp only [perm, hm, lagr]; push_cast [this]; rw [mul_left_comm]

lemma Hm.sum {n} (s : Finset ℕ) {H : ℕ → ℂ → ℂ → ℂ} {x : ℕ → ℕ → ℕ → ℝ} {d : ℕ → ℕ} (c : ℕ → ℝ) (h : ∀ i, Hm (d i) (H i) (x i)) :
    Hm n (fun z w => ∑ i ∈ s, if n = d i then c i * H i z w else 0) fun g p => ∑ i ∈ s, if n = d i then c i * x i g p else 0 := by
  intro g z w hw
  --> g : ℕ;  z w : ℂ;  hw : w ≠ 0
  --> ⊢ perm … g z w = ∑ p ∈ range (n + 1), ↑((fun g p => …) g p) * lagr n p z w
  simp only [Complex.ofReal_sum, sum_mul]; rw [sum_comm]
  --> ⊢ … = ∑ y ∈ s, ∑ x_1 ∈ range (n + 1), ↑(if n = d y then c y * x y g x_1 else 0) * lagr n x_1 z w
  refine sum_congr rfl fun i _ => ?_
  --> i : ℕ;  x✝ : i ∈ s
  --> ⊢ (if n = d i then ↑(c i) * H i (corner (g + 1 + g / 3) z w - corner g z w) (corner (g + 2 + 2 * (g / 3)) z w - corner g z w) else 0) = ∑ x_1 ∈ range (n + 1), ↑(if n = d i then c i * x i g x_1 else 0) * lagr n x_1 z w
  split_ifs with e
  --> e : n = d i  ⊢ … = ∑ x_1 ∈ range (n + 1), ↑(c i * x i g x_1) * lagr n x_1 z w
  · simp only [Complex.ofReal_mul, mul_assoc, ← mul_sum, e, ← h i g z w hw]; /-> ⊢ … = ↑(c i) * perm (H i) g z w -/ rfl
  --> e : ¬n = d i  ⊢ 0 = ∑ x ∈ range (n + 1), ↑0 * lagr n x z w
  · simp

/-- The symmetrisation of `F` is the sum of the Hermitian forms `K`. -/
def KR (D : ℕ) (F : ℂ → ℂ → ℝ) (K : ℕ → ℕ → ℕ → ℝ) : Prop := ∀ z w, w ≠ 0 → ∑ g ∈ range 6, perm F g z w =
  ∑ n ∈ range D, ∑ p ∈ range (n + 1), ∑ q ∈ range (n + 1), K n p q * (lagr n p z w * conj (lagr n q z w)).re
lemma KR.add {D F G K L} (h : KR D F K) (k : KR D G L) : KR D (fun z w => F z w + G z w) fun n p q => K n p q + L n p q :=
  fun z w hw => by simp only [add_mul, sum_add_distrib, ← h z w hw, ← k z w hw, perm]
lemma KR.sum {D} {s : Finset ℕ} {F : ℕ → ℂ → ℂ → ℝ} {K : ℕ → ℕ → ℕ → ℕ → ℝ} (h : ∀ i ∈ s, KR D (F i) (K i)) :
    KR D (fun z w => ∑ i ∈ s, F i z w) fun n p q => ∑ i ∈ s, K i n p q := fun z w hw => by
  --> ⊢ ∑ g ∈ range 6, perm (fun z w => ∑ i ∈ s, F i z w) g z w = ∑ n ∈ range D, ∑ p ∈ range (n + 1), ∑ q ∈ range (n + 1), (fun n p q => ∑ i ∈ s, K i n p q) n p q * (lagr n p z w * (starRingEnd ℂ) (lagr n q z w)).re
  simp only [perm, sum_mul, sum_comm (t := s)]; /-> ⊢ ∑ y ∈ s, ∑ x ∈ range 6, F y (corner (x + 1 + x / 3) z w - corner x z w) (corner (x + 2 + 2 * (x / 3)) z w - corner x z w) = ∑ y ∈ s, ∑ x ∈ range D, ∑ x_1 ∈ range (x + 1), ∑ x_2 ∈ range (x + 1), K y x x_1 x_2 * (lagr x x_1 z w * (starRingEnd ℂ) (lagr x x_2 z w)).re -/ exact sum_congr rfl fun i hi => h i hi z w hw
lemma Hm.kr {D m H H' x x'} (h : Hm m H x) (k : Hm m H' x') (hm : m < D) :
    KR D (fun z w => (H z w * conj (H' z w)).re) fun n p q => if n = m then ∑ g ∈ range 6, x g p * x' g q else 0 := by
  intro z w hw
  --> z w : ℂ;  hw : w ≠ 0
  --> ⊢ ∑ g ∈ range 6, perm … g z w = ∑ n ∈ range D, ∑ p ∈ range (n + 1), ∑ q ∈ range (n + 1), (fun n p q => …) n p q * (lagr n p z w * (starRingEnd ℂ) (lagr n q z w)).re
  rw [sum_eq_single (s := range D) m (by simp +contextual) (by simp [hm])]
  --> ⊢ … = ∑ p ∈ range (m + 1), ∑ q ∈ range (m + 1), … m p q * (lagr m p z w * (starRingEnd ℂ) (lagr m q z w)).re
  simp only [if_true, sum_mul, sum_comm (s := range (m + 1)) (t := range 6)]
  --> ⊢ … = ∑ y ∈ range 6, ∑ x_1 ∈ range (m + 1), ∑ x_2 ∈ range (m + 1), x y x_1 * x' y x_2 * (lagr m x_1 z w * (starRingEnd ℂ) (lagr m x_2 z w)).re
  refine sum_congr rfl fun g _ => ?_
  --> g : ℕ;  x✝ : g ∈ range 6  ⊢ … = ∑ x_1 ∈ range (m + 1), ∑ x_2 ∈ range (m + 1), x g x_1 * x' g x_2 * …
  change (perm H g z w * conj (perm H' g z w)).re = _
  --> ⊢ (perm H g z w * (starRingEnd ℂ) (perm H' g z w)).re = …
  simp only [h g z w hw, k g z w hw, map_sum, sum_mul_sum, Complex.re_sum]
  --> ⊢ ∑ x_1 ∈ range (m + 1), ∑ i ∈ range (m + 1), (↑(x g x_1) * lagr m x_1 z w * (starRingEnd ℂ) (↑(x' g i) * lagr m i z w)).re = …
  congr! 2; simp; /-> a✝¹ : x✝¹ ∈ range (m + 1);  a✝ : x✝ ∈ range (m + 1)  ⊢ x g x✝¹ * (lagr m x✝¹ z w).re * (x' g x✝ * (lagr m x✝ z w).re) + x g x✝¹ * (lagr m x✝¹ z w).im * (x' g x✝ * (lagr m x✝ z w).im) = x g x✝¹ * x' g x✝ * ((lagr m x✝¹ z w).re * (lagr m x✝ z w).re + (lagr m x✝¹ z w).im * (lagr m x✝ z w).im) -/ ring
lemma kr_slope {D i j} {c : ℝ} (h : i + j < D ∨ c = 0) : KR D (fun z w => c * ((‖z - w‖ ^ 2) ^ i * (‖z + w‖ ^ 2) ^ j)) fun n p q =>
    if n = i + j then c * ∑ g ∈ range 6, perm (hm 0 0 i j) g (p : ℝ) 1 * perm (hm 0 0 i j) g (q : ℝ) 1 else 0 := by
  rcases h with h | rfl; swap; /-> ⊢ KR D (fun z w => 0 * …) fun n p q => if n = i + j then 0 * … else 0 -/ simp [KR, perm]
  --> h : i + j < D
  intro z w hw
  --> z w : ℂ;  hw : w ≠ 0
  --> ⊢ ∑ g ∈ range 6, perm … g z w = ∑ n ∈ range D, ∑ p ∈ range (n + 1), ∑ q ∈ range (n + 1), (fun n p q => …) n p q * (lagr n p z w * (starRingEnd ℂ) (lagr n q z w)).re
  have e (z w : ℂ) : (hm 0 0 i j z w * conj (hm 0 0 i j z w)).re = (‖z - w‖ ^ 2) ^ i * (‖z + w‖ ^ 2) ^ j := by
    rw [Complex.mul_conj', ← Complex.ofReal_pow, Complex.ofReal_re]; simp [hm]; /-> ⊢ (‖z - w‖ ^ i * ‖z + w‖ ^ j) ^ 2 = (‖z - w‖ ^ 2) ^ i * (‖z + w‖ ^ 2) ^ j -/ ring
  have := congrArg (c * ·) ((hm_Hm 0 0 i j).kr (D := D) (hm_Hm 0 0 i j) (by omega) z w hw)
  --> this : c * ∑ g ∈ range 6, perm (fun z w => (hm 0 0 i j z w * (starRingEnd ℂ) (hm 0 0 i j z w)).re) g z w = c * ∑ n ∈ range D, ∑ p ∈ range (n + 1), ∑ q ∈ range (n + 1), (fun n p q => if n = 0 + 0 + i + j then ∑ g ∈ range 6, perm (hm 0 0 i j) g (↑p) 1 * perm (hm 0 0 i j) g (↑q) 1 else 0) n p q * (lagr n p z w * (starRingEnd ℂ) (lagr n q z w)).re
  simp only [e, zero_add] at this
  --> this : c * ∑ x ∈ range 6, perm (fun z w => (‖z - w‖ ^ 2) ^ i * (‖z + w‖ ^ 2) ^ j) x z w = c * ∑ x ∈ range D, ∑ x_1 ∈ range (x + 1), ∑ x_2 ∈ range (x + 1), (if x = i + j then ∑ g ∈ range 6, perm (hm 0 0 i j) g (↑x_1) 1 * perm (hm 0 0 i j) g (↑x_2) 1 else 0) * (lagr x x_1 z w * (starRingEnd ℂ) (lagr x x_2 z w)).re
  rw [mul_sum] at this
  --> this : ∑ i_1 ∈ range 6, c * perm … i_1 z w = …
  refine this.trans ?_
  --> ⊢ c * ∑ x ∈ range D, ∑ x_1 ∈ range (x + 1), ∑ x_2 ∈ range (x + 1), (if x = i + j then ∑ g ∈ range 6, perm (hm 0 0 i j) g (↑x_1) 1 * perm (hm 0 0 i j) g (↑x_2) 1 else 0) * (lagr x x_1 z w * (starRingEnd ℂ) (lagr x x_2 z w)).re = …
  simp only [mul_sum, ← mul_assoc, mul_ite, mul_zero]
lemma KR.nonpos {D F K} (h : KR D F K)
    (k : ∀ n < D, ∀ x : ℕ → ℝ, 0 ≤ ∑ p ∈ range (n + 1), ∑ q ∈ range (n + 1), x p * -K n p q * x q) (z) {w : ℂ} (hw : w ≠ 0) :
    ∑ g ∈ range 6, perm F g z w ≤ 0 := by
  rw [h z w hw]; refine sum_nonpos fun n hn => ?_
  --> n : ℕ;  hn : n ∈ range D
  --> ⊢ ∑ p ∈ range (n + 1), ∑ q ∈ range (n + 1), K n p q * (lagr n p z w * (starRingEnd ℂ) (lagr n q z w)).re ≤ 0
  rw [← neg_nonneg]
  --> ⊢ 0 ≤ -∑ p ∈ range (n + 1), ∑ q ∈ range (n + 1), K n p q * (lagr n p z w * (starRingEnd ℂ) (lagr n q z w)).re
  refine (add_nonneg (k n (mem_range.1 hn) fun p => (lagr n p z w).re) (k n (mem_range.1 hn) fun p => (lagr n p z w).im)).trans (le_of_eq ?_)
  --> ⊢ ∑ p ∈ range (n + 1), ∑ q ∈ range (n + 1), (lagr n p z w).re * -K n p q * (lagr n q z w).re + ∑ p ∈ range (n + 1), ∑ q ∈ range (n + 1), (lagr n p z w).im * -K n p q * (lagr n q z w).im = …
  simp only [← sum_add_distrib, ← sum_neg_distrib]; congr! 2; simp; /-> a✝¹ : x✝¹ ∈ range (n + 1);  a✝ : x✝ ∈ range (n + 1)  ⊢ -((lagr n x✝¹ z w).re * K n x✝¹ x✝ * (lagr n x✝ z w).re) + -((lagr n x✝¹ z w).im * K n x✝¹ x✝ * (lagr n x✝ z w).im) = -(K n x✝¹ x✝ * ((lagr n x✝¹ z w).re * (lagr n x✝ z w).re + (lagr n x✝¹ z w).im * (lagr n x✝ z w).im)) -/ ring

variable {N : ℕ} {α : ℝ}
def S3 (F : Fin N → Fin N → Fin N → ℝ) : ℝ := ∑ i, ∑ j ∈ univ.erase i, ∑ k ∈ (univ.erase i).erase j, F i j k

lemma S3_nonpos {F : ℂ → ℂ → ℝ} (h : ∀ z w, w ≠ 0 → ∑ g ∈ range 6, perm F g z w ≤ 0) {r} (hr : r ≠ 0) {X : Cfg N} (hX : Injective X) :
    (S3 fun i j k => F (rel r X i j) (rel r X i k) * G3 (rel r X i j) (rel r X i k)) ≤ 0 := by
  have s1 (f : Fin N → Fin N → Fin N → ℝ) : S3 f = S3 fun i j k => f i k j :=
    sum_congr rfl fun i _ => sum_comm' (by simp; /-> f : Fin N → Fin N → Fin N → ℝ;  i : Fin N;  x✝ : i ∈ univ  ⊢ ∀ (x y : Fin N), ¬x = i ∧ ¬y = x ∧ ¬y = i ↔ (¬x = y ∧ ¬x = i) ∧ ¬y = i -/ tauto)
  have s2 (f : Fin N → Fin N → Fin N → ℝ) : S3 f = S3 fun i j k => f j i k :=
    (sum_comm' (s' := fun j => univ.erase j) (t' := univ) (by simp; tauto)).trans
      (sum_congr rfl fun _ _ => sum_congr rfl fun _ _ => by rw [erase_right_comm])
  set f := fun i j k => F (rel r X i j) (rel r X i k) * G3 (rel r X i j) (rel r X i k)
  --> ⊢ S3 f ≤ 0
  have : (S3 fun i j k => f i j k + f i k j + f j i k + f j k i + f k i j + f k j i) ≤ 0 := by
    refine sum_nonpos fun i _ => sum_nonpos fun j _ => sum_nonpos fun k hk => ?_
    --> i : Fin N;  x✝¹ : i ∈ univ;  j : Fin N;  x✝ : j ∈ univ.erase i;  k : Fin N
    --> hk : k ∈ (univ.erase i).erase j
    --> ⊢ (fun i j k => f i j k + f i k j + f j i k + f j k i + f k i j + f k j i) i j k ≤ 0
    have e (a b) : rel r X a b = rel r X i b - rel r X i a := by simp only [rel]; /-> ⊢ (X b - X a) / ↑r = (X b - X i) / ↑r - (X a - X i) / ↑r -/ ring
    have w0 : rel r X i k ≠ 0 := by simp at hk; /-> hk : ¬k = j ∧ ¬k = i -/ simp [rel, hr, sub_eq_zero, hX.ne hk.2]
    simp only [f, e j, e k, show rel r X i i = 0 by simp [rel]]
    generalize rel r X i j = z, rel r X i k = w at *
    --> z w : ℂ;  w0 : w ≠ 0
    --> ⊢ F z w * G3 z w + F w z * G3 w z + F (0 - z) (w - z) * G3 (0 - z) (w - z) + F (w - z) (0 - z) * G3 (w - z) (0 - z) + F (0 - w) (z - w) * G3 (0 - w) (z - w) + F (z - w) (0 - w) * G3 (z - w) (0 - w) ≤ 0
    refine le_trans (le_of_eq ?_) (mul_nonpos_of_nonpos_of_nonneg (h z w w0) (show 0 ≤ G3 z w from (Real.exp_pos _).le))
    --> ⊢ … = (∑ g ∈ range 6, perm F g z w) * G3 z w
    simp [sum_range_succ, perm, corner, G3, Complex.sq_norm, Complex.normSq_apply]; ring_nf
  have e (a b : Fin N → Fin N → Fin N → ℝ) : (S3 fun i j k => a i j k + b i j k) = S3 a + S3 b := by simp only [S3, sum_add_distrib]
  simp only [e] at this
  --> this : (((((S3 f + S3 fun i j k => f i k j) + S3 fun i j => f j i) + S3 fun i j k => f j k i) + S3 fun i j k => f k i j) + S3 fun i j k => f k j i) ≤ 0
  linarith [s1 f, s2 f, s1 fun i j k => f j i k, s2 fun i j k => f i k j, s1 fun i j k => f j k i]

lemma Pos.add {F G : Cfg N → ℝ} (h : Pos α F) (k : Pos α G) : Pos α fun X => F X + G X := by
  simp only [Pos, add_mul]; /-> ⊢ Integrable (fun X => F X * W α X + G X * W α X) volume ∧ 0 ≤ ∫ (X : Cfg N), F X * W α X + G X * W α X -/ exact ⟨h.1.add k.1, integral_add h.1 k.1 ▸ add_nonneg h.2 k.2⟩
lemma Pos.sum {ι} {s : Finset ι} {F : ι → Cfg N → ℝ} (h : ∀ i ∈ s, Pos α (F i)) : Pos α fun X => ∑ i ∈ s, F i X := by
  simp only [Pos, sum_mul]
  --> ⊢ Integrable (fun X => ∑ i ∈ s, F i X * W α X) volume ∧ 0 ≤ ∫ (X : Cfg N), ∑ i ∈ s, F i X * W α X
  exact ⟨integrable_finsetSum _ fun i k => (h i k).1, integral_finsetSum s (fun i k => (h i k).1) ▸ sum_nonneg fun i k => (h i k).2⟩

lemma slope_pos [Fact (3 ≤ N)] (hα : 1 < α) {r} (hr : r ≠ 0) {i j k : Fin N} (h1 : j ≠ i) (h2 : k ≠ i) (h3 : k ≠ j) (D) (c : ℕ → ℕ → ℝ)
    (hc : ∀ y ≥ 0, ∀ R ≥ 0, 0 ≤ ∑ a ∈ range D, ∑ b ∈ range D, c a b * (y ^ a * R ^ b)) :
    Pos α fun X => (∑ a ∈ range D, ∑ b ∈ range D, c a b * ((‖rel r X i j - rel r X i k‖ ^ 2) ^ a * (‖rel r X i j + rel r X i k‖ ^ 2) ^ b) *
      ((α * r ^ 2 / 2 + 3 / 4) * ‖rel r X i j - rel r X i k‖ ^ 2 - (α + 1 + a))) * G3 (rel r X i j) (rel r X i k) := by
  let χ (a) (R : ℂ) : ℝ := c (a / D) (a % D) * ((r ^ 2)⁻¹) ^ (a / D) * ((r ^ 2)⁻¹ * ‖R‖ ^ 2) ^ (a % D) * Real.exp (-(1 / 4 / r ^ 2) * ‖R‖ ^ 2)
  have sq {ι} [Fintype ι] {q : ι → Cfg N → ℂ} {F} (h : Bd q 0 F) : Bd q 0 fun X => (‖F X‖ : ℂ) ^ 2 := by
    simpa [Complex.mul_conj'] using h.mul h.star
  have ex {ι} [Fintype ι] {q : ι → Cfg N → ℂ} {F} (h : Bd q 0 F) {t : ℝ} (ht : 0 ≤ t) : Bd q 0 fun X => Real.exp (-t * ‖F X‖ ^ 2) :=
    .of_le (by have := h.1; fun_prop) 1 fun X => by rw [Complex.norm_real]; simp; /-> ι : Type;  q : ι → Cfg N → ℂ;  F : Cfg N → ℂ;  h : Bd q 0 F;  t : ℝ;  ht : 0 ≤ t;  X : Cfg N  ⊢ 0 ≤ t * ‖F X‖ ^ 2 -/ positivity
  have bχ {ι} [Fintype ι] (a) (q : ι → Cfg N → ℂ) : Bd q 0 fun X => χ a (X j + X k - 2 * X i) := by
    have b : Bd q 0 fun X => X j + X k - 2 * X i := ((Bd.coord j).add (.coord k)).sub ((Bd.coord i).cmul _)
    simp only [χ, Complex.ofReal_mul, Complex.ofReal_pow]
    --> ⊢ Bd q 0 fun X => ↑(c (a / D) (a % D)) * ↑(r ^ 2)⁻¹ ^ (a / D) * (↑(r ^ 2)⁻¹ * ↑‖X j + X k - 2 * X i‖ ^ 2) ^ (a % D) * ↑(Real.exp (-(1 / 4 / r ^ 2) * ‖X j + X k - 2 * X i‖ ^ 2))
    exact (((((sq b).cmul _).pow _).cmul _).mul (ex b (by positivity))).mono (by simp)
  have := slope_pair hα h3.symm h1 h2 (γ := 3 / 4 / r ^ 2) (by positivity) (D * D) (· / D) χ bχ fun y hy R => by
    --> y : ℝ;  hy : y ≥ 0;  R : ℂ  ⊢ 0 ≤ ∑ a ∈ range (D * D), χ a R * y ^ (a / D)
    refine (hc ((r ^ 2)⁻¹ * y) (by positivity) ((r ^ 2)⁻¹ * ‖R‖ ^ 2) (by positivity)).trans (le_of_eq rfl) |> fun h =>
      (mul_nonneg h (Real.exp_pos (-(1 / 4 / r ^ 2) * ‖R‖ ^ 2)).le).trans (le_of_eq ?_)
    --> h : 0 ≤ ∑ a ∈ range D, ∑ b ∈ range D, c a b * (((r ^ 2)⁻¹ * y) ^ a * ((r ^ 2)⁻¹ * ‖R‖ ^ 2) ^ b)
    --> ⊢ (∑ a ∈ range D, ∑ b ∈ range D, c a b * (((r ^ 2)⁻¹ * y) ^ a * ((r ^ 2)⁻¹ * ‖R‖ ^ 2) ^ b)) * Real.exp (-(1 / 4 / r ^ 2) * ‖R‖ ^ 2) = …
    rw [unflat, sum_mul]; congr! 1; simp only [χ]; /-> a✝ : x✝ ∈ range (D * D)  ⊢ c (x✝ / D) (x✝ % D) * (((r ^ 2)⁻¹ * y) ^ (x✝ / D) * ((r ^ 2)⁻¹ * ‖R‖ ^ 2) ^ (x✝ % D)) * … = c (x✝ / D) (x✝ % D) * (r ^ 2)⁻¹ ^ (x✝ / D) * ((r ^ 2)⁻¹ * ‖R‖ ^ 2) ^ (x✝ % D) * Real.exp (-(1 / 4 / r ^ 2) * ‖R‖ ^ 2) * y ^ (x✝ / D) -/ ring
  --> this : 0 ≤ ∫ (X : Cfg N), (∑ a ∈ range (D * D), χ a (X j + X k - 2 * X i) * (((α / 2 + 3 / 4 / r ^ 2) * ‖X j - X k‖ ^ 2 - (α + 1 + ↑(a / D))) * (‖X j - X k‖ ^ 2) ^ (a / D) * Real.exp (-(3 / 4 / r ^ 2) * ‖X j - X k‖ ^ 2))) * W α X
  have key {F G : Cfg N → ℝ} (p : 0 ≤ ∫ X, F X * W α X) (b : Bd uu 0 fun X => F X) (e : ∀ X, F X = G X) : Pos α G :=
    funext e ▸ ⟨by simpa using (b.int (dom_W (α := α) (by linarith) (by simp; linarith))).re, p⟩
  refine key this ?_ fun X => ?_
  --> ⊢ Bd uu 0 fun X => ↑(∑ a ∈ range (D * D), χ a (X j + X k - 2 * X i) * (((α / 2 + 3 / 4 / r ^ 2) * ‖X j - X k‖ ^ 2 - (α + 1 + ↑(a / D))) * (‖X j - X k‖ ^ 2) ^ (a / D) * Real.exp (-(3 / 4 / r ^ 2) * ‖X j - X k‖ ^ 2)))
  · have b : Bd uu 0 fun X : Cfg N => X j - X k := (Bd.coord j).sub (.coord k)
    simp only [Complex.ofReal_sum, Complex.ofReal_mul, Complex.ofReal_pow, Complex.ofReal_sub]
    --> ⊢ Bd uu 0 fun X => ∑ x ∈ range (D * D), ↑(χ x (X j + X k - 2 * X i)) * ((↑(α / 2 + 3 / 4 / r ^ 2) * ↑‖X j - X k‖ ^ 2 - ↑(α + 1 + ↑(x / D))) * (↑‖X j - X k‖ ^ 2) ^ (x / D) * ↑(Real.exp …))
    exact .sum _ fun a _ => ((bχ a _).mul (((((sq b).cmul _).sub (.const _)).mul ((sq b).pow _)).mul (ex b (by positivity)))).mono (by simp)
  --> X : Cfg N
  --> ⊢ ∑ a ∈ range (D * D), χ a (X j + X k - 2 * X i) * (((α / 2 + 3 / 4 / r ^ 2) * ‖X j - X k‖ ^ 2 - (α + 1 + ↑(a / D))) * (‖X j - X k‖ ^ 2) ^ (a / D) * Real.exp (-(3 / 4 / r ^ 2) * ‖X j - X k‖ ^ 2)) = …
  have g (z w : ℂ) : G3 z w = Real.exp (-(1 / 4) * ‖z + w‖ ^ 2) * Real.exp (-(3 / 4) * ‖z - w‖ ^ 2) := by
    simp [G3, ← Real.exp_add, Complex.sq_norm, Complex.normSq_apply]; /-> ⊢ -(2⁻¹ * (z.re * z.re + z.im * z.im + (w.re * w.re + w.im * w.im) + ((z.re - w.re) * (z.re - w.re) + (z.im - w.im) * (z.im - w.im)))) = -(4⁻¹ * ((z.re + w.re) * (z.re + w.re) + (z.im + w.im) * (z.im + w.im))) + -(3 / 4 * ((z.re - w.re) * (z.re - w.re) + (z.im - w.im) * (z.im - w.im))) -/ ring
  have n (z : ℂ) : ‖z / r‖ ^ 2 = (r ^ 2)⁻¹ * ‖z‖ ^ 2 := by simp [div_pow]; /-> ⊢ ‖z‖ ^ 2 / r ^ 2 = (r ^ 2)⁻¹ * ‖z‖ ^ 2 -/ ring
  rw [g, show rel r X i j - rel r X i k = (X j - X k) / r by simp only [rel]; /-> ⊢ (X j - X i) / ↑r - (X k - X i) / ↑r = (X j - X k) / ↑r -/ ring,
    show rel r X i j + rel r X i k = (X j + X k - 2 * X i) / r by simp only [rel]; ring, n, n, unflat, sum_mul, ← mul_assoc (_ + _),
    show (α * r ^ 2 / 2 + 3 / 4) * (r ^ 2)⁻¹ = α / 2 + 3 / 4 / r ^ 2 by field_simp]
  --> ⊢ … = ∑ i_1 ∈ range (D * D), c (i_1 / D) (i_1 % D) * (((r ^ 2)⁻¹ * ‖X j - X k‖ ^ 2) ^ (i_1 / D) * ((r ^ 2)⁻¹ * ‖X j + X k - 2 * X i‖ ^ 2) ^ (i_1 % D)) * ((α / 2 + 3 / 4 / r ^ 2) * ‖X j - X k‖ ^ 2 - (α + 1 + ↑(i_1 / D))) * (Real.exp (-(1 / 4) * ((r ^ 2)⁻¹ * ‖X j + X k - 2 * X i‖ ^ 2)) * Real.exp (-(3 / 4) * ((r ^ 2)⁻¹ * ‖X j - X k‖ ^ 2)))
  congr! 1; simp only [χ]; /-> a✝ : x✝ ∈ range (D * D)  ⊢ (long) -/ ring_nf

lemma taylor (n : ℕ) {u : ℝ} (hu : 0 ≤ u) : |Real.exp (-u) - ∑ k ∈ range n, (-u) ^ k / k.factorial| ≤ u ^ n / n.factorial := …  -- left out, as it's proved elsewhere

end OCP
end

/-! # The three-body certificates -/
noncomputable section
namespace OCP
open MeasureTheory Finset Filter Topology Function
open scoped ComplexConjugate Polynomial
open Numerics (NV NS NM NL NR ND NH NP NQ NF NG NU NT lowest top own ex hx hd dto dsrc dw dgood FE F0 PV PD SV SC sx
  terms slots expo source used good)

def vec (s : ℕ) (c : ℕ → ℝ) : P4 := ∑ i ∈ range NM, c i • Mo (ex s i)

lemma der_vec (w : ℕ → ℝ) {s} {c : ℕ → ℝ} (h : ∀ u < 4, ∀ i < NM, dgood s u i = 1 ∨ dw s u i * c i = 0) :
    der w (vec s c) = vec (s + 1) fun i => ∑ u ∈ range 4, w u *
      if dsrc s u i < NM ∧ dto s u (dsrc s u i) = i then dw s u (dsrc s u i) * c (dsrc s u i) else 0 := by
  let val (u i) := Mo fun k => ex s i k + (if k = u then 1 - u % 2 else 0) - if k = u then u % 2 else 0
  trans ∑ u ∈ range 4, w u • ∑ i ∈ range NM, (dw s u i * c i) • val u i
  --> ⊢ der w (vec s c) = ∑ u ∈ range 4, w u • ∑ i ∈ range NM, (dw s u i * c i) • val u i
  · simp only [der, vec, sum_range_succ, sum_range_zero, zero_add, map_sum, mul_sum]
    refine congrArg₂ _ (congrArg₂ _ (congrArg₂ _ ?_ ?_) ?_) ?_ <;> refine congrArg _ (sum_congr rfl fun i _ => ?_) <;>
      simp [val, dw, Mo, MvPolynomial.smul_eq_C_mul, -mul_eq_mul_left_iff] <;> ring
  --> ⊢ ∑ u ∈ range 4, w u • ∑ i ∈ range NM, (dw s u i * c i) • val u i = …
  simp only [vec, sum_smul, mul_smul (w _)]
  --> ⊢ … = ∑ x ∈ range NM, ∑ x_1 ∈ range 4, w x_1 • (if dsrc s x_1 x < NM ∧ dto s x_1 (dsrc s x_1 x) = x then dw s x_1 (dsrc s x_1 x) * c (dsrc s x_1 x) else 0) • Mo (ex (s + 1) x)
  rw [sum_comm]; refine sum_congr rfl fun u hu => ?_
  --> u : ℕ;  hu : u ∈ range 4
  --> ⊢ … = ∑ x ∈ range NM, w u • (if dsrc s u x < NM ∧ dto s u (dsrc s u x) = x then dw s u (dsrc s u x) * c (dsrc s u x) else 0) • Mo (ex (s + 1) x)
  rw [← smul_sum]; congr 1
  --> ⊢ … = ∑ x ∈ range NM, …
  refine gather (Q := fun i => dw s u i * c i) (dto s u) (dsrc s u) fun i hi => (h u (mem_range.1 hu) i hi).imp_left fun g => ?_
  --> i : ℕ;  hi : i < NM;  g : dgood s u i = 1
  --> ⊢ dto s u i < NM ∧ dsrc s u (dto s u i) = i ∧ val u i = Mo (ex (s + 1) (dto s u i))
  simp only [dgood, ite_eq_left_iff, zero_ne_one, one_ne_zero, imp_false, not_not, sum_eq_zero_iff, mem_range] at g
  --> g : dto s u i < NM ∧ dsrc s u (dto s u i) = i ∧ ∀ i_1 < 4, (ex (s + 1) (dto s u i) i_1 + if i_1 = u then u % 2 else 0) = ex s i i_1 + if i_1 = u then 1 - u % 2 else 0
  refine ⟨g.1, g.2.1, ?_⟩
  --> ⊢ val u i = Mo (ex (s + 1) (dto s u i))
  simp (disch := omega) only [val, Mo, ← g.2.2, Nat.add_sub_cancel]

/-- `v` is the value of a bilinear map on the Gram matrix `G`. -/
def GR (β : P4 →ₗ[ℝ] P4 →ₗ[ℝ] ℝ) (n : ℕ) (v : ℝ) (G : ℕ → ℕ → ℕ → ℝ) : Prop :=
  v = ∑ s ∈ range n, ∑ i ∈ range NM, ∑ j ∈ range NM, G s i j * β (Mo (ex s i)) (Mo (ex s j))
section GR
variable {β : P4 →ₗ[ℝ] P4 →ₗ[ℝ] ℝ} {n : ℕ}
lemma GR.add {a b G H} (h : GR β n a G) (k : GR β n b H) : GR β n (a + b) fun s i j => G s i j + H s i j := by
  unfold GR at *; /-> h : a = ∑ s ∈ range n, ∑ i ∈ range NM, ∑ j ∈ range NM, G s i j * (β (Mo (ex s i))) (Mo (ex s j));  k : b = ∑ s ∈ range n, ∑ i ∈ range NM, ∑ j ∈ range NM, H s i j * (β (Mo (ex s i))) (Mo (ex s j))  ⊢ a + b = ∑ s ∈ range n, ∑ i ∈ range NM, ∑ j ∈ range NM, (fun s i j => G s i j + H s i j) s i j * (β (Mo (ex s i))) (Mo (ex s j)) -/ simp only [add_mul, sum_add_distrib, h, k]
lemma GR.mul {a G} (h : GR β n a G) (c) : GR β n (c * a) fun s i j => c * G s i j := by
  unfold GR at *; /-> h : a = ∑ s ∈ range n, ∑ i ∈ range NM, ∑ j ∈ range NM, G s i j * (β (Mo (ex s i))) (Mo (ex s j))  ⊢ c * a = ∑ s ∈ range n, ∑ i ∈ range NM, ∑ j ∈ range NM, (fun s i j => c * G s i j) s i j * (β (Mo (ex s i))) (Mo (ex s j)) -/ simp only [mul_assoc, mul_sum, h]
lemma GR.sum {m} {a : ℕ → ℝ} {G : ℕ → ℕ → ℕ → ℕ → ℝ} (h : ∀ x < m, GR β n (a x) (G x)) :
    GR β n (∑ x ∈ range m, a x) fun s i j => ∑ x ∈ range m, G x s i j := by
  simp only [GR, sum_mul, sum_comm (t := range m)]; /-> ⊢ ∑ x ∈ range m, a x = ∑ y ∈ range m, ∑ x ∈ range n, ∑ x_1 ∈ range NM, ∑ x_2 ∈ range NM, G y x x_1 x_2 * (β (Mo (ex x x_1))) (Mo (ex x x_2)) -/ exact sum_congr rfl fun x hx => h x (mem_range.1 hx)
lemma GR.wsum {B a b} {v : ℕ → ℕ → ℕ → ℝ} {G : ℕ → ℕ → ℕ → ℕ → ℕ → ℕ → ℝ}
    (h : ∀ x y c, x ≤ a ∧ y ≤ b ∧ c ≤ x ∧ c ≤ y → GR β n (v x y c) (G x y c)) :
    GR β n (wsum B a b v) fun s i j => wsum B a b fun x y c => G x y c s i j :=
  .sum fun _ _ => .sum fun _ _ => .sum fun _ _ => (h _ _ _ (by omega)).mul _
lemma GR.base {m t} (ht : t < n) {P Q : ℕ → P4} (a b : ℕ → ℕ → ℝ) (h : ∀ r < m, P r = vec t (a r) ∧ Q r = vec t (b r)) :
    GR β n (∑ r ∈ range m, β (P r) (Q r)) fun s i j => if s = t then ∑ r ∈ range m, a r i * b r j else 0 := by
  rw [GR, sum_eq_single (s := range n) t (by simp +contextual) (by simp [ht])]
  --> ⊢ ∑ r ∈ range m, (β (P r)) (Q r) = ∑ i ∈ range NM, ∑ j ∈ range NM, (if t = t then ∑ r ∈ range m, a r i * b r j else 0) * (β (Mo (ex t i))) (Mo (ex t j))
  simp only [if_true, sum_mul, sum_comm (t := range m)]
  --> ⊢ ∑ r ∈ range m, (β (P r)) (Q r) = ∑ y ∈ range m, ∑ x ∈ range NM, ∑ x_1 ∈ range NM, a y x * b y x_1 * (β (Mo (ex t x))) (Mo (ex t x_1))
  refine sum_congr rfl fun r hr => ?_
  --> r : ℕ;  hr : r ∈ range m
  --> ⊢ (β (P r)) (Q r) = ∑ x ∈ range NM, ∑ x_1 ∈ range NM, a r x * b r x_1 * (β (Mo (ex t x))) (Mo (ex t x_1))
  rw [(h r (mem_range.1 hr)).1, (h r (mem_range.1 hr)).2, vec, LinearMap.map_sum₂]
  --> ⊢ ∑ i ∈ range NM, (β (a r i • Mo (ex t i))) (vec t (b r)) = …
  simp [vec, mul_left_comm, mul_assoc]
end GR

lemma collect (z) {Q : ℕ → ℝ} (f : ℕ → ℕ → ℕ → ℕ → ℕ → ℕ → ℝ) (h : ∀ a < terms z, good z a = 1 ∨ Q a = 0) :
    ∑ a ∈ range (terms z), Q a * f (expo z a 0) (expo z a 1) (expo z a 2) (expo z a 3) (expo z a 4) (expo z a 5) =
    ∑ h ∈ range NH, ∑ g ∈ range NH, (if used z h g = 1 then ∑ x ∈ range (slots z),
      (fun t => if source z t < terms z ∧ Numerics.to z (source z t) = t then Q (source z t) else 0) ((h * NH + g) * slots z + x) else 0) *
      f (hx h 0) (hx h 1) (hx h 2) (hx g 0) (hx g 1) (hx g 2) := by
  let T (h g) := if used z h g = 1 then f (hx h 0) (hx h 1) (hx h 2) (hx g 0) (hx g 1) (hx g 2) else 0
  refine (gather (nt := NH * NH * slots z) (f := fun t => T (t / slots z / NH) (t / slots z % NH)) (Numerics.to z) (source z)
    fun a ha => (h a ha).imp_left fun g => ?_).trans ?_
  --> a : ℕ;  ha : a < terms z;  g : good z a = 1
  --> ⊢ Numerics.to z a < NH * NH * slots z ∧ source z (Numerics.to z a) = a ∧ … = T (Numerics.to z a / slots z / NH) (Numerics.to z a / slots z % NH)
  · simp only [good, ite_eq_left_iff, zero_ne_one, one_ne_zero, imp_false, not_not, sum_eq_zero_iff, mem_range] at g
    --> g : Numerics.to z a < NH * NH * slots z ∧ used z (Numerics.to z a / slots z / NH) (Numerics.to z a / slots z % NH) = 1 ∧ source z (Numerics.to z a) = a ∧ ∀ i < 3, hx (Numerics.to z a / slots z / NH) i = expo z a i ∧ hx (Numerics.to z a / slots z % NH) i = expo z a (i + 3)
    exact ⟨g.1, g.2.2.1, by simp [T, g.2.1, g.2.2.2]⟩
  --> ⊢ ∑ k ∈ range (NH * NH * slots z), (if source z k < terms z ∧ Numerics.to z (source z k) = k then Q (source z k) else 0) • T (k / slots z / NH) (k / slots z % NH) = …
  rw [flat, flat]
  --> ⊢ ∑ i ∈ range NH, ∑ j ∈ range NH, ∑ j_1 ∈ range (slots z), (if source z ((i * NH + j) * slots z + j_1) < terms z ∧ Numerics.to z (source z ((i * NH + j) * slots z + j_1)) = (i * NH + j) * slots z + j_1 then Q (source z ((i * NH + j) * slots z + j_1)) else 0) • T (((i * NH + j) * slots z + j_1) / slots z / NH) (((i * NH + j) * slots z + j_1) / slots z % NH) = …
  refine sum_congr rfl fun h _ => sum_congr rfl fun g hg => ?_
  --> h : ℕ;  x✝ : h ∈ range NH;  g : ℕ;  hg : g ∈ range NH
  --> ⊢ ∑ j ∈ range (slots z), (if source z ((h * NH + g) * slots z + j) < terms z ∧ Numerics.to z (source z ((h * NH + g) * slots z + j)) = (h * NH + g) * slots z + j then Q (source z ((h * NH + g) * slots z + j)) else 0) • T (((h * NH + g) * slots z + j) / slots z / NH) (((h * NH + g) * slots z + j) / slots z % NH) = …
  rw [sum_congr rfl fun x hx => by rw [(divmod _ hx).1, (divmod _ hg).1, (divmod _ hg).2], ← sum_smul]
  --> ⊢ (∑ i ∈ range (slots z), if source z ((h * NH + g) * slots z + i) < terms z ∧ Numerics.to z (source z ((h * NH + g) * slots z + i)) = (h * NH + g) * slots z + i then Q (source z ((h * NH + g) * slots z + i)) else 0) • T h g = …
  simp only [T]; /-> ⊢ (… • if used z h g = 1 then … else 0) = (if used z h g = 1 then ∑ i ∈ range (slots z), if source z ((h * NH + g) * slots z + i) < terms z ∧ Numerics.to z (source z ((h * NH + g) * slots z + i)) = (h * NH + g) * slots z + i then Q (source z ((h * NH + g) * slots z + i)) else 0 else 0) * f (hx h 0) (hx h 1) (hx h 2) (hx g 0) (hx g 1) (hx g 2) -/ split_ifs <;> simp

lemma mw_eq : Numerics.mw = mw := rfl

def major (v : ℕ) (t : ℝ) : ℝ[X] := ∑ p ∈ range NP, ∑ k ∈ range (NT + 1), .monomial (p + k)
  ((if k < NT then Numerics.pair3 v p * t ^ p * (1 - t) ^ k else |Numerics.pair3 v p| * t ^ p * (t - 1) ^ k) / k.factorial)

lemma le_major (v) {t y : ℝ} (ht : 1 ≤ t) (hy : 0 ≤ y) :
    (∑ p ∈ range NP, Numerics.pair3 v p * (t * y) ^ p) * Real.exp (-(t * y)) ≤ pe (major v t) y := by
  rw [show -(t * y) = -((t - 1) * y) + -y by ring, Real.exp_add, ← mul_assoc, pe, sum_mul]
  --> ⊢ (∑ i ∈ range NP, Numerics.pair3 v i * (t * y) ^ i * Real.exp (-((t - 1) * y))) * Real.exp (-y) ≤ Polynomial.eval y (major v t) * Real.exp (-y)
  refine mul_le_mul_of_nonneg_right ?_ (by positivity)
  --> ⊢ ∑ i ∈ range NP, Numerics.pair3 v i * (t * y) ^ i * Real.exp (-((t - 1) * y)) ≤ Polynomial.eval y (major v t)
  simp only [major, Polynomial.eval_finsetSum, Polynomial.eval_monomial]
  --> ⊢ … ≤ ∑ x ∈ range NP, ∑ x_1 ∈ range (NT + 1), (if x_1 < NT then Numerics.pair3 v x * t ^ x * (1 - t) ^ x_1 else |Numerics.pair3 v x| * t ^ x * (t - 1) ^ x_1) / ↑x_1.factorial * y ^ (x + x_1)
  refine sum_le_sum fun p _ => ?_
  --> p : ℕ;  x✝ : p ∈ range NP
  --> ⊢ Numerics.pair3 v p * (t * y) ^ p * Real.exp (-((t - 1) * y)) ≤ ∑ x ∈ range (NT + 1), (if x < NT then Numerics.pair3 v p * t ^ p * (1 - t) ^ x else |Numerics.pair3 v p| * t ^ p * (t - 1) ^ x) / ↑x.factorial * y ^ (p + x)
  generalize Numerics.pair3 v p = c
  --> c : ℝ
  --> ⊢ c * (t * y) ^ p * Real.exp (-((t - 1) * y)) ≤ ∑ x ∈ range (NT + 1), (if x < NT then c * t ^ p * (1 - t) ^ x else |c| * t ^ p * (t - 1) ^ x) / ↑x.factorial * y ^ (p + x)
  have := mul_le_mul_of_nonneg_left (taylor NT (mul_nonneg (sub_nonneg.2 ht) hy)) (abs_nonneg c)
  --> this : |c| * |Real.exp (-((t - 1) * y)) - ∑ k ∈ range NT, (-((t - 1) * y)) ^ k / ↑k.factorial| ≤ |c| * (((t - 1) * y) ^ NT / ↑NT.factorial)
  rw [← abs_mul] at this
  --> this : |c * (Real.exp (-((t - 1) * y)) - …)| ≤ …
  have := mul_le_mul_of_nonneg_left ((le_abs_self _).trans this) (show 0 ≤ (t * y) ^ p by positivity)
  --> this : (t * y) ^ p * (c * …) ≤ (t * y) ^ p * (|c| * …)
  rw [sum_range_succ, if_neg (lt_irrefl _), sum_congr rfl (g := fun k => c * (t * y) ^ p * ((-((t - 1) * y)) ^ k / k.factorial)) fun k hk => by
    --> k : ℕ;  hk : k ∈ range NT
    --> ⊢ (if k < NT then c * t ^ p * (1 - t) ^ k else |c| * t ^ p * (t - 1) ^ k) / ↑k.factorial * y ^ (p + k) = c * (t * y) ^ p * ((-((t - 1) * y)) ^ k / ↑k.factorial)
    rw [if_pos (mem_range.1 hk), ← neg_mul, neg_sub, mul_pow, mul_pow]; ring, ← mul_sum]
  --> ⊢ … ≤ c * (t * y) ^ p * ∑ i ∈ range NT, (-((t - 1) * y)) ^ i / ↑i.factorial + |c| * t ^ p * (t - 1) ^ NT / ↑NT.factorial * y ^ (p + NT)
  rw [mul_pow (t - 1)] at this
  --> this : … ≤ (t * y) ^ p * (|c| * ((t - 1) ^ NT * y ^ NT / ↑NT.factorial))
  linear_combination this

variable (F : Facts) {v : ℕ} (hv : v < NV)
def PP (v l r b n : ℕ) : P4 := vec (l + b + n) (F0 v l r b n)
def SS (v l r b : ℕ) : P4 := vec (l + b) (F0 v l r b 4)
def QQ (v q k : ℕ) : P4 := vec (4 - k / 2) (PV v (k * NQ + q))
def palm3 (β : P4 →ₗ[ℝ] P4 →ₗ[ℝ] ℝ) (v : ℕ) : ℝ := wsum (lowest v) (own v) (own v) fun b b' c =>
  ∑ l ∈ range NL, ∑ r ∈ range NR, β (dE (b' - c) (PP v l r b 0)) (dE (b - c) (PP v l r b' 0))

lemma dS_SS (v l r b m) {t} (h : t = l + b + m) : dS m (SS v l r b) = vec t fun i => if m = 0 then F0 v l r b 4 i else 0 := by
  cases m <;> simp [dS, SS, vec, h]

lemma gram2_eq (h : own v ≤ top v) : Numerics.gram2 v = fun s i j =>
    wsum (lowest v) (own v) (own v) fun b b' c => wsum (lowest v) (top v - b) (top v - b') fun n n' e =>
      Numerics.dot v b n (b' - c + (n' - e)) b' n' (b - c + (n - e)) s i j := by
  ext s i j
  --> s i j : ℕ  ⊢ Numerics.gram2 v s i j = …
  simp only [Numerics.gram2, wsum, Numerics.dot, Numerics.FT, mul_sum]
  refine sum_congr rfl fun b hb => ?_
  --> b : ℕ;  hb : b ∈ range (own v + 1)  ⊢ (long)
  symm; rw [sum_congr rfl fun b' _ => sum_comm, sum_comm]
  refine sum_congr rfl fun n hn => ?_
  --> n : ℕ;  hn : n ∈ range (top v - b + 1)  ⊢ (long)
  simp only [sum_comm (t := range NL)]
  refine sum_congr rfl fun l _ => ?_
  --> l : ℕ;  x✝ : l ∈ range NL  ⊢ (long)
  rw [mem_range] at hb hn
  --> hb : b < own v + 1;  hn : n < top v - b + 1  ⊢ (long)
  simp only [Numerics.partner, if_pos (show b + n ≤ top v by omega), mul_sum, ite_sum_zero]
  simp only [sum_comm (t := range NR)]
  refine sum_congr rfl fun r _ => Eq.symm ?_
  --> r : ℕ;  x✝ : r ∈ range NR  ⊢ (long)
  rw [sum_comm]; refine sum_congr rfl fun b' hb' => ?_
  --> b' : ℕ;  hb' : b' ∈ range (own v + 1)  ⊢ (long)
  rw [sum_comm]; refine sum_congr rfl fun c _ => ?_
  --> c : ℕ;  x✝ : c ∈ range (min b b' + 1)  ⊢ (long)
  rw [sum_comm]; refine sum_congr rfl fun n' hn' => ?_
  --> n' : ℕ;  hn' : n' ∈ range (top v - b' + 1)  ⊢ (long)
  rw [sum_comm]; refine sum_congr rfl fun e _ => ?_
  --> e : ℕ;  x✝ : e ∈ range (min n n' + 1)
  --> ⊢ (∑ x ∈ range (top v + 1), if s = l + b + n + x then FE x v l r b n i * if b' - c + (n' - e) = x then Numerics.wk v b b' c * Numerics.wk v n n' e * FE (b - c + (n - e)) v l r b' n' j else 0 else 0) = wick (lowest v) b b' c * (wick (lowest v) n n' e * if s = l + b + n + (b' - c + (n' - e)) then FE (b' - c + (n' - e)) v l r b n i * FE (b - c + (n - e)) v l r b' n' j else 0)
  rw [mem_range] at hb' hn'
  --> hb' : b' < own v + 1;  hn' : n' < top v - b' + 1
  rw [sum_eq_single_of_mem (b' - c + (n' - e)) (mem_range.2 (by omega)) fun m _ hm => by simp [hm.symm], if_pos rfl]
  --> ⊢ (if s = l + b + n + (b' - c + (n' - e)) then FE (b' - c + (n' - e)) v l r b n i * (… * FE (b - c + (n - e)) v l r b' n' j) else 0) = …
  split_ifs
  --> h✝ : s = l + b + n + (b' - c + (n' - e))
  --> ⊢ … = wick (lowest v) b b' c * (wick (lowest v) n n' e * (FE (b' - c + (n' - e)) v l r b n i * FE (b - c + (n - e)) v l r b' n' j))
  · rw [show Numerics.wk v = wick (lowest v) from rfl]; /-> ⊢ FE (b' - c + (n' - e)) v l r b n i * (wick (lowest v) b b' c * wick (lowest v) n n' e * FE (b - c + (n - e)) v l r b' n' j) = … -/ ring
  --> h✝ : ¬s = l + b + n + (b' - c + (n' - e))
  --> ⊢ 0 = wick (lowest v) b b' c * (wick (lowest v) n n' e * 0)
  · simp

include F hv

lemma dE_PP {l r b n m t} (h : l < NL ∧ r < NR ∧ b < 3 ∧ n < 4 - b ∧ m ≤ 3 ∧ t = l + b + n + m) :
    dE m (PP v l r b n) = vec t (FE m v l r b n) := by
  obtain ⟨hl, hr, hb, hn, hm, rfl⟩ := h
  --> hl : l < NL;  hr : r < NR;  hb : b < 3;  hn : n < 4 - b;  hm : m ≤ 3
  --> ⊢ dE m (PP v l r b n) = vec (l + b + n + m) (FE m v l r b n)
  induction m with
  --> hm : 0 ≤ 3  ⊢ dE 0 (PP v l r b n) = vec (l + b + n + 0) (FE 0 v l r b n)
  | zero => exact congrArg (vec _) (funext fun i => by rw [FE]; /-> i : ℕ  ⊢ F0 v l r b n i = if 0 = 0 then F0 v l r b n i else ∑ u ∈ range 4, (if u = 0 then -(1 / 2) else if u = 3 then 0 else 1) * if dsrc (l + b + n + (0 - 1)) u i < NM ∧ dto (l + b + n + (0 - 1)) u (dsrc (l + b + n + (0 - 1)) u i) = i then dw (l + b + n + (0 - 1)) u (dsrc (l + b + n + (0 - 1)) u i) * FE (0 - 1) v l r b n (dsrc (l + b + n + (0 - 1)) u i) else 0 -/ rfl)
  | succ m ih =>
    --> ih : m ≤ 3 → dE m (PP v l r b n) = vec (l + b + n + m) (FE m v l r b n);  hm : m + 1 ≤ 3
    --> ⊢ dE (m + 1) (PP v l r b n) = vec (l + b + n + (m + 1)) (FE (m + 1) v l r b n)
    rw [dE, ih (by omega), der_vec _ (F.2.2.2.1 v hv l hl r hr b hb n hn m hm)]
    --> ⊢ (vec (l + b + n + m + 1) fun i => ∑ u ∈ range 4, (if u = 0 then -(1 / 2) else if u = 3 then 0 else 1) * if dsrc (l + b + n + m) u i < NM ∧ dto (l + b + n + m) u (dsrc (l + b + n + m) u i) = i then dw (l + b + n + m) u (dsrc (l + b + n + m) u i) * FE m v l r b n (dsrc (l + b + n + m) u i) else 0) = …
    exact congrArg (vec _) (funext fun i => by rw [FE.eq_1 (m + 1)]; /-> i : ℕ  ⊢ (∑ u ∈ range 4, …) = if m + 1 = 0 then F0 v l r b n i else ∑ u ∈ range 4, (if u = 0 then -(1 / 2) else if u = 3 then 0 else 1) * if dsrc (l + b + n + (m + 1 - 1)) u i < NM ∧ dto (l + b + n + (m + 1 - 1)) u (dsrc (l + b + n + (m + 1 - 1)) u i) = i then dw (l + b + n + (m + 1 - 1)) u (dsrc (l + b + n + (m + 1 - 1)) u i) * FE (m + 1 - 1) v l r b n (dsrc (l + b + n + (m + 1 - 1)) u i) else 0 -/ rfl)

lemma palm_total {N} (i : Fin N) (z) :
    ∑ l ∈ range NL, ∑ r ∈ range NR, palm (fun z w P Q => II z w P Q) (lowest v) (top v) (own v) (PP v l r) (SS v l r) i z =
    Numerics.constant3 v + ∑ j ∈ univ.erase i, ((∑ p ∈ range NP, Numerics.pair3 v p * (‖z j‖ ^ 2) ^ p) * Real.exp (-‖z j‖ ^ 2) +
      ∑ k ∈ (univ.erase i).erase j, palm3 (II (z j) (z k)) v) := by
  have ⟨_, ns, _⟩ := F.1
  --> left✝ : 2 ≤ NL;  ns : NL + 6 ≤ NS
  --> right✝ : (∀ h < NH, hd h < ND) ∧ ∀ u < NU, ∀ k < 2, 2 * sx u k + 1 < ND
  have ⟨_, o1, o2, o3, _⟩ := F.2.2.1 v hv
  --> left✝ : 1 < lowest v;  o1 : own v ≤ 2;  o2 : own v ≤ top v;  o3 : top v ≤ 3
  --> right✝ : ↑(top v) < lowest v + 1 ∨ ∀ l < NL, ∀ r < NR, ∀ b < 3, ∀ i < NM, ex (l + b + (3 - b)) i 0 ≠ 0 ∨ ex (l + b + (3 - b)) i 1 ≠ 0 ∨ F0 v l r b (3 - b) i = 0
  have sp (s) (hs : s ∈ range NS) (i) (hi : i ∈ range NM) := F.2.1 s (mem_range.1 hs) i (mem_range.1 hi)
  --> sp : ∀ s ∈ range NS, ∀ i ∈ range NM, ex s i 0 + ex s i 2 + 3 = ex s i 1 + ex s i 3 + s ∧ ex s i 0 + ex s i 1 + ex s i 2 + ex s i 3 < NP
  have g0 : GR (II 0 0) NS (wsum (lowest v) (own v) (own v) fun b b' c => ∑ l ∈ range NL, ∑ r ∈ range NR,
      II 0 0 (dS (b' - c) (SS v l r b)) (dS (b - c) (SS v l r b'))) (Numerics.gram0 v) :=
    GR.wsum fun b b' c h => .sum fun l hl => .base (t := l + b + (b' - c)) (by omega) _ _ fun r hr =>
      ⟨dS_SS _ _ _ _ _ rfl, dS_SS _ _ _ _ _ (by omega)⟩
  have g1 (z) : GR (II z 0) NS (wsum (lowest v) (own v) (own v) fun b b' c =>
      ∑ l ∈ range NL, ∑ r ∈ range NR, II z 0 (dE (b' - c) (PP v l r b 0)) (dS (b - c) (SS v l r b')) +
      ∑ l ∈ range NL, ∑ r ∈ range NR, II z 0 (dE (b - c) (PP v l r b' 0)) (dS (b' - c) (SS v l r b))) (Numerics.gram1 v) :=
    GR.wsum fun b b' c h => .add
      (.sum fun l hl => .base (t := l + b + (b' - c)) (by omega) _ _ fun r hr => ⟨dE_PP F hv (by omega), dS_SS _ _ _ _ _ (by omega)⟩)
      (.sum fun l hl => .base (t := l + b' + (b - c)) (by omega) _ _ fun r hr => ⟨dE_PP F hv (by omega), dS_SS _ _ _ _ _ (by omega)⟩)
  have g2 (z) : GR (II z z) NS (wsum (lowest v) (own v) (own v) fun b b' c => wsum (lowest v) (top v - b) (top v - b') fun n n' e =>
      ∑ l ∈ range NL, ∑ r ∈ range NR, II z z (dE (b' - c + (n' - e)) (PP v l r b n)) (dE (b - c + (n - e)) (PP v l r b' n'))) (Numerics.gram2 v) := by
    rw [gram2_eq o2]
    --> ⊢ GR (II z z) NS … fun s i j => wsum (lowest v) (own v) (own v) fun b b' c => wsum (lowest v) (top v - b) (top v - b') fun n n' e => Numerics.dot v b n (b' - c + (n' - e)) b' n' (b - c + (n - e)) s i j
    exact GR.wsum fun b b' c h => .wsum fun n n' e k => .sum fun l hl => .base (t := l + b + n + (b' - c + (n' - e))) (by omega) _ _ fun r hr =>
      ⟨dE_PP F hv (by omega), dE_PP F hv (by omega)⟩
  have wa (B a b) (f g : ℕ → ℕ → ℕ → ℝ) : wsum B a b f + wsum B a b g = wsum B a b fun x y c => f x y c + g x y c := by
    simp only [wsum, mul_add, sum_add_distrib]
  have ws {ι : Type} (s : Finset ι) (B a b) (f : ι → ℕ → ℕ → ℕ → ℝ) : ∑ i ∈ s, wsum B a b (f i) = wsum B a b fun x y c => ∑ i ∈ s, f i x y c := by
    simp only [wsum, mul_sum, sum_comm (t := s)]
  have e0 : Numerics.constant3 v = _ := Eq.trans (by
    --> ⊢ Numerics.constant3 v = ∑ s ∈ range NS, ∑ i ∈ range NM, ∑ j ∈ range NM, Numerics.gram0 v s i j * ((II 0 0) (Mo (ex s i))) (Mo (ex s j))
    refine sum_congr rfl fun s hs => sum_congr rfl fun i hi => sum_congr rfl fun j hj => ?_
    --> s : ℕ;  hs : s ∈ range NS;  i : ℕ;  hi : i ∈ range NM;  j : ℕ;  hj : j ∈ range NM
    --> ⊢ (if ex s i 0 + ex s j 1 = 0 ∧ ex s i 2 + ex s j 3 = ex s i 3 + ex s j 2 then Numerics.gram0 v s i j * Numerics.mw (ex s i 2 + ex s j 3) (ex s i 2 + ex s j 3) (ex s i 2 + ex s j 3) else 0) = …
    have := sp s hs i hi; have := sp s hs j hj
    --> this✝ : ex s i 0 + ex s i 2 + 3 = ex s i 1 + ex s i 3 + s ∧ ex s i 0 + ex s i 1 + ex s i 2 + ex s i 3 < NP
    --> this : ex s j 0 + ex s j 2 + 3 = ex s j 1 + ex s j 3 + s ∧ ex s j 0 + ex s j 1 + ex s j 2 + ex s j 3 < NP
    rw [II_Mo, tk_diag _ (by omega)]
    --> ⊢ … = Numerics.gram0 v s i j * ((if ex s i 2 + ex s j 3 = ex s i 3 + ex s j 2 then mw (ex s i 2 + ex s j 3) (ex s i 2 + ex s j 3) (ex s i 2 + ex s j 3) * (‖0‖ ^ 2) ^ (ex s i 0 + ex s j 1) else 0) * G3 0 0)
    generalize ex s i 0 + ex s j 1 = a
    --> a : ℕ
    --> ⊢ (if a = 0 ∧ … then … else 0) = Numerics.gram0 v s i j * ((if … then … * (‖0‖ ^ 2) ^ a else 0) * G3 0 0)
    cases a <;> simp [G3, mw_eq]) (Eq.symm g0)
  --> e0 : Numerics.constant3 v = wsum (lowest v) (own v) (own v) fun b b' c => ∑ l ∈ range NL, ∑ r ∈ range NR, ((II 0 0) (dS (b' - c) (SS v l r b))) (dS (b - c) (SS v l r b'))
  have e1 (z : ℂ) : (∑ p ∈ range NP, Numerics.pair3 v p * (‖z‖ ^ 2) ^ p) * Real.exp (-‖z‖ ^ 2) = _ := Eq.trans (by
    --> z : ℂ
    --> ⊢ (∑ p ∈ range NP, Numerics.pair3 v p * (‖z‖ ^ 2) ^ p) * Real.exp (-‖z‖ ^ 2) = ∑ s ∈ range NS, ∑ i ∈ range NM, ∑ j ∈ range NM, Numerics.gram1 v s i j * ((II z 0) (Mo (ex s i))) (Mo (ex s j)) + ∑ s ∈ range NS, ∑ i ∈ range NM, ∑ j ∈ range NM, Numerics.gram2 v s i j * ((II z z) (Mo (ex s i))) (Mo (ex s j))
    simp only [Numerics.pair3, ← sum_add_distrib, sum_mul]
    rw [sum_comm]; refine sum_congr rfl fun s hs => ?_
    --> s : ℕ;  hs : s ∈ range NS  ⊢ (long)
    rw [sum_comm]; refine sum_congr rfl fun i hi => ?_
    --> i : ℕ;  hi : i ∈ range NM  ⊢ (long)
    rw [sum_comm]; refine sum_congr rfl fun j hj => ?_
    --> j : ℕ;  hj : j ∈ range NM  ⊢ (long)
    have := sp s hs i hi; have := sp s hs j hj
    --> this✝ : ex s i 0 + ex s i 2 + 3 = ex s i 1 + ex s i 3 + s ∧ ex s i 0 + ex s i 1 + ex s i 2 + ex s i 3 < NP
    --> this : ex s j 0 + ex s j 2 + 3 = ex s j 1 + ex s j 3 + s ∧ ex s j 0 + ex s j 1 + ex s j 2 + ex s j 3 < NP
    --> ⊢ (long)
    rw [II_Mo, II_Mo, tk_diag _ (by omega), tk_one (n := ex s i 3 + ex s j 2 + 1) _ (by omega) (by omega), ← sum_mul,
      show G3 z 0 = Real.exp (-‖z‖ ^ 2) by simp [G3]; ring, show G3 z z = Real.exp (-‖z‖ ^ 2) by simp [G3]; /-> ⊢ 2⁻¹ * (‖z‖ ^ 2 + ‖z‖ ^ 2) = ‖z‖ ^ 2 -/ ring,
      ← mul_assoc, ← mul_assoc, ← add_mul]
    congr 1; simp only [add_mul, sum_add_distrib]; congr 1
    · split_ifs; swap; /-> h✝ : ¬ex s j 1 + ex s j 0 = 0  ⊢ ∑ x ∈ range NP, 0 * (‖z‖ ^ 2) ^ x = Numerics.gram1 v s i j * 0 -/ simp
      --> h✝ : ex s j 1 + ex s j 0 = 0
      --> ⊢ ∑ x ∈ range NP, (∑ k ∈ range (ex s i 3 + ex s j 2 + 1), if ex s i 0 + (ex s i 2 + ex s j 3 - k) = x then Numerics.gram1 v s i j * Numerics.mw (ex s i 2 + ex s j 3) (ex s i 3 + ex s j 2) k else 0) * (‖z‖ ^ 2) ^ x = Numerics.gram1 v s i j * ∑ k ∈ range (ex s i 3 + ex s j 2 + 1), mw (ex s i 2 + ex s j 3) (ex s i 3 + ex s j 2) k * (‖z‖ ^ 2) ^ (ex s i 0 + (ex s i 2 + ex s j 3 - k))
      simp only [sum_mul, mul_sum]; rw [sum_comm]; refine sum_congr rfl fun k _ => ?_
      --> k : ℕ;  x✝ : k ∈ range (ex s i 3 + ex s j 2 + 1)
      --> ⊢ ∑ x ∈ range NP, (if … then … else 0) * (‖z‖ ^ 2) ^ x = Numerics.gram1 v s i j * (… * …)
      simp [show ex s i 0 + (ex s i 2 + ex s j 3 - k) < NP by omega, mul_assoc, mw_eq]
    --> ⊢ ∑ x ∈ range NP, (if ex s i 0 + ex s j 1 = x ∧ ex s i 2 + ex s j 3 = ex s i 3 + ex s j 2 then Numerics.gram2 v s i j * Numerics.mw (ex s i 2 + ex s j 3) (ex s i 2 + ex s j 3) (ex s i 2 + ex s j 3) else 0) * (‖z‖ ^ 2) ^ x = Numerics.gram2 v s i j * if ex s i 2 + ex s j 3 = ex s i 3 + ex s j 2 then mw (ex s i 2 + ex s j 3) (ex s i 2 + ex s j 3) (ex s i 2 + ex s j 3) * (‖z‖ ^ 2) ^ (ex s i 0 + ex s j 1) else 0
    · simp [ite_and, show ex s i 0 + ex s j 1 < NP by omega, mul_assoc, mw_eq]) (congrArg₂ HAdd.hAdd (Eq.symm (g1 z)) (Eq.symm (g2 z)))
  simp only [e0, e1, palm, palm3, wa, ws]
  congr 1; ext b b' c
  --> b b' c : ℕ  ⊢ (long)
  simp only [← ws, sum_add_distrib, sum_comm (s := range _) (t := Finset.erase _ _)]

lemma three_total (z w) : palm3 (II z w) v + (∑ q ∈ range NF, JP z w (vec 3 (PV v (3 * NQ + q))) (vec 3 (PV v (3 * NQ + q))) +
    ∑ q ∈ range NQ, psh (fun P Q => JP z w P Q) (lowest v) (QQ v q)) * G3 z w =
    (∑ h ∈ range NH, (hm (hx h 0) (hx h 1) (hx h 2) 0 z w * conj (∑ g ∈ range NH,
      if hd h = hd g then Numerics.C2 v h g * hm (hx g 0) (hx g 1) (hx g 2) 0 z w else 0)).re) * G3 z w := by
  have ⟨⟨nl, _, hh, _⟩, _, o, _, F4, F5, F6, F7, _⟩ := F
  --> nl : 2 ≤ NL;  left✝² : NL + 6 ≤ NS;  hh : ∀ h < NH, hd h < ND
  --> right✝¹ : ∀ u < NU, ∀ k < 2, 2 * sx u k + 1 < ND
  --> left✝¹ : ∀ s < NS, ∀ i < NM, ex s i 0 + ex s i 2 + 3 = ex s i 1 + ex s i 3 + s ∧ ex s i 0 + ex s i 1 + ex s i 2 + ex s i 3 < NP
  --> o : ∀ v < NV, 1 < lowest v ∧ own v ≤ 2 ∧ own v ≤ top v ∧ top v ≤ 3 ∧ (↑(top v) < lowest v + 1 ∨ ∀ l < NL, ∀ r < NR, ∀ b < 3, ∀ i < NM, ex (l + b + (3 - b)) i 0 ≠ 0 ∨ ex (l + b + (3 - b)) i 1 ≠ 0 ∨ F0 v l r b (3 - b) i = 0)
  --> left✝ : ∀ v < NV, ∀ l < NL, ∀ r < NR, ∀ b < 3, ∀ n < 4 - b, ∀ m < 3, ∀ u < 4, ∀ i < NM, dgood (l + b + n + m) u i = 1 ∨ dw (l + b + n + m) u i * FE m v l r b n i = 0
  --> F4 : ∀ v < NV, ∀ q < NQ, ∀ k < 3, ∀ u < 4, ∀ i < NM, dgood (4 - k / 2) u i = 1 ∨ dw (4 - k / 2) u i * PV v (k * NQ + q) i = 0
  --> F5 : ∀ a < terms 0, good 0 a = 1 ∨ ∀ v < NV, Numerics.gram3 v (a / NM / NM) (a / NM % NM) (a % NM) = 0
  --> F6 : ∀ a < terms 1, good 1 a = 1 ∨ ∀ v < NV, Numerics.gram4 v (a / NM / NM) (a / NM % NM) (a % NM) = 0
  --> F7 : ∀ a < terms 2, hd (a / ND / NH) ≠ hd (a / ND % NH) ∨ good 2 a = 1 ∨ ∀ v < NV, Numerics.integrated v (a / ND / NH) (a / ND % NH) (a % ND) = 0
  obtain ⟨_, o1, o2, o3, _⟩ := o v hv
  --> left✝ : 1 < lowest v;  o1 : own v ≤ 2;  o2 : own v ≤ top v;  o3 : top v ≤ 3
  --> right✝ : ↑(top v) < lowest v + 1 ∨ ∀ l < NL, ∀ r < NR, ∀ b < 3, ∀ i < NM, ex (l + b + (3 - b)) i 0 ≠ 0 ∨ ex (l + b + (3 - b)) i 1 ≠ 0 ∨ F0 v l r b (3 - b) i = 0
  have g3 : GR (II z w) (NL + 4) (palm3 (II z w) v) (Numerics.gram3 v) :=
    GR.wsum fun b b' c h => .sum fun l hl => .base (t := l + b + 0 + (b' - c)) (by omega) _ _ fun r hr =>
      ⟨dE_PP F hv (by omega), dE_PP F hv (by omega)⟩
  have d0 (q k t) (h : t = 4 - k / 2) : QQ v q k = vec t (PD v q 0 k) := h ▸ rfl
  have d1 (q a k t) (h : q < NQ ∧ k < 3 ∧ t = 4 - k / 2 + 1) : der (wP a) (QQ v q k) = vec t (PD v q (a + 1) k) :=
    h.2.2 ▸ der_vec _ (F4 v hv q h.1 k h.2.1)
  have g4 : GR (JP z w) (NL + 4) (∑ q ∈ range NF, JP z w (vec 3 (PV v (3 * NQ + q))) (vec 3 (PV v (3 * NQ + q))) +
      ∑ q ∈ range NQ, psh (fun P Q => JP z w P Q) (lowest v) (QQ v q)) (Numerics.gram4 v) := by
    simp only [psh, sum_add_distrib (s := range NQ), sum_comm (s := range NQ) (t := range 2), ← mul_sum (range NQ)]
    --> ⊢ GR (JP z w) (NL + 4) (… + (∑ x ∈ range NQ, ((JP z w) (QQ v x 2)) (QQ v x 2) + ∑ x ∈ range 2, (2 * ∑ i ∈ range NQ, ((JP z w) (QQ v i x)) (der (wP x) (QQ v i 2)) + ∑ x_1 ∈ range 2, ((lowest v * if x = x_1 then 2 / 3 else -(1 / 3)) * ∑ i ∈ range NQ, ((JP z w) (QQ v i x)) (QQ v i x_1) + ∑ x_2 ∈ range NQ, ((JP z w) (der (wP x_1) (QQ v x_2 x))) (der (wP x) (QQ v x_2 x_1)))))) (Numerics.gram4 v)
    exact .add (.base (t := 3) (by omega) _ _ fun _ _ => ⟨rfl, rfl⟩) (.add (.base (t := 3) (by omega) _ _ fun q _ => ⟨d0 _ _ _ rfl, d0 _ _ _ rfl⟩)
      (.sum fun a ha => .add (.mul (.base (t := 4) (by omega) _ _ fun q _ => ⟨d0 _ _ _ (by omega), d1 _ _ _ _ (by omega)⟩) _)
        (.sum fun b hb => .add (.mul (.base (t := 4) (by omega) _ _ fun q _ => ⟨d0 _ _ _ (by omega), d0 _ _ _ (by omega)⟩) _)
          (.base (t := 5) (by omega) _ _ fun q _ => ⟨d1 _ _ _ _ (by omega), d1 _ _ _ _ (by omega)⟩))))
  have c0 := collect 0 (tk z w) fun a ha => (F5 a ha).imp_right (· v hv)
  have c1 := collect 1 (tz z w) fun a ha => (F6 a ha).imp_right (· v hv)
  have c2 := collect 2 (Q := fun a => Numerics.integrated v (a / ND / NH) (a / ND % NH) (a % ND)) (tz z w) fun a ha =>
    (F7 a ha).elim (fun h => .inr (by simp [Numerics.integrated, Numerics.C0, used, h])) (·.imp_right (· v hv))
  have e3 : palm3 (II z w) v = _ * G3 z w := Eq.trans g3 <| Eq.trans (by
      --> ⊢ ∑ s ∈ range (NL + 4), ∑ i ∈ range NM, ∑ j ∈ range NM, Numerics.gram3 v s i j * ((II z w) (Mo (ex s i))) (Mo (ex s j)) = (∑ a ∈ range (terms 0), Numerics.gram3 v (a / NM / NM) (a / NM % NM) (a % NM) * tk z w (expo 0 a 0) (expo 0 a 1) (expo 0 a 2) (expo 0 a 3) (expo 0 a 4) (expo 0 a 5)) * G3 z w
      rw [unflat, unflat, sum_mul]; exact sum_congr rfl fun a _ => by rw [II_Mo, ← mul_assoc]; rfl) <|
    congrArg (· * G3 z w) <| c0.trans <| Eq.trans (by
      trans ∑ h ∈ range NH, ∑ g ∈ range NH, ∑ k ∈ range ND, Numerics.integrated v h g k * tz z w (hx h 0) (hx h 1) (hx h 2 - k) (hx g 0) (hx g 1) (hx g 2 - k)
      · refine sum_congr rfl fun h _ => sum_congr rfl fun g hg => ?_
        --> h : ℕ;  x✝ : h ∈ range NH;  g : ℕ;  hg : g ∈ range NH  ⊢ (long)
        rw [tk_eq (n := ND) _ _ _ _ _ _ _ (by have := hh g (mem_range.1 hg); unfold hd at this; omega), mul_sum]
        exact sum_congr rfl fun k _ => by rw [← mul_assoc]; /-> k : ℕ;  x✝ : k ∈ range ND  ⊢ (long) -/ rfl
      --> ⊢ ∑ h ∈ range NH, ∑ g ∈ range NH, ∑ k ∈ range ND, Numerics.integrated v h g k * tz z w (hx h 0) (hx h 1) (hx h 2 - k) (hx g 0) (hx g 1) (hx g 2 - k) = ∑ a ∈ range (terms 2), Numerics.integrated v (a / ND / NH) (a / ND % NH) (a % ND) * tz z w (expo 2 a 0) (expo 2 a 1) (expo 2 a 2) (expo 2 a 3) (expo 2 a 4) (expo 2 a 5)
      · rw [unflat, unflat]; rfl) c2
  --> e3 : palm3 (II z w) v = (∑ h ∈ range NH, ∑ g ∈ range NH, (if used 2 h g = 1 then ∑ x ∈ range (slots 2), (fun t => if source 2 t < terms 2 ∧ Numerics.to 2 (source 2 t) = t then Numerics.integrated v (source 2 t / ND / NH) (source 2 t / ND % NH) (source 2 t % ND) else 0) ((h * NH + g) * slots 2 + x) else 0) * tz z w (hx h 0) (hx h 1) (hx h 2) (hx g 0) (hx g 1) (hx g 2)) * G3 z w
  rw [e3, Eq.trans g4 (Eq.trans (by rw [unflat, unflat]; exact sum_congr rfl fun a _ => by rw [JP_Mo]; rfl) c1), ← add_mul]
  congr 1
  simp only [← sum_add_distrib, ← add_mul, map_sum, mul_sum, Complex.re_sum]
  refine sum_congr rfl fun h _ => sum_congr rfl fun g _ => ?_
  --> h : ℕ;  x✝¹ : h ∈ range NH;  g : ℕ;  x✝ : g ∈ range NH  ⊢ (long)
  by_cases e : hd h = hd g
  --> e : hd h = hd g  ⊢ (long)
  · rw [if_pos e, map_mul, Complex.conj_ofReal, mul_left_comm, Complex.re_ofReal_mul]; rfl
  --> e : ¬hd h = hd g  ⊢ (long)
  · simp [used, e]

omit hv in
lemma slope_sos {y R : ℝ} (hy : 0 ≤ y) (hR : 0 ≤ R) : 0 ≤ ∑ a ∈ range ND, ∑ b ∈ range ND, SC v a b * (y ^ a * R ^ b) := by
  refine le_trans (by positivity) (le_of_eq (a := ∑ q ∈ range NG, y ^ (q % 2) * R ^ (q / 2 % 2) *
    (∑ u ∈ range NU, SV v q u * y ^ sx u 0 * R ^ sx u 1) ^ 2) ?_)
  --> ⊢ ∑ q ∈ range NG, y ^ (q % 2) * R ^ (q / 2 % 2) * (∑ u ∈ range NU, SV v q u * y ^ sx u 0 * R ^ sx u 1) ^ 2 = …
  simp only [sq, sum_mul_sum]
  --> ⊢ ∑ x ∈ range NG, y ^ (x % 2) * R ^ (x / 2 % 2) * ∑ i ∈ range NU, ∑ j ∈ range NU, SV v x i * y ^ sx i 0 * R ^ sx i 1 * (SV v x j * y ^ sx j 0 * R ^ sx j 1) = …
  simp only [SC, sum_mul, mul_sum, sum_comm (s := range ND) (t := range NG), sum_comm (s := range ND) (t := range NU)]
  --> ⊢ ∑ x ∈ range NG, ∑ x_1 ∈ range NU, ∑ i ∈ range NU, y ^ (x % 2) * R ^ (x / 2 % 2) * (SV v x x_1 * y ^ sx x_1 0 * R ^ sx x_1 1 * (SV v x i * y ^ sx i 0 * R ^ sx i 1)) = ∑ x ∈ range NG, ∑ x_1 ∈ range NU, ∑ y_1 ∈ range NU, ∑ x_2 ∈ range ND, ∑ x_3 ∈ range ND, (if x % 2 + sx x_1 0 + sx y_1 0 = x_2 ∧ x / 2 % 2 + sx x_1 1 + sx y_1 1 = x_3 then SV v x x_1 * SV v x y_1 else 0) * (y ^ x_2 * R ^ x_3)
  refine sum_congr rfl fun q _ => sum_congr rfl fun u hu => sum_congr rfl fun k hk => ?_
  --> q : ℕ;  x✝ : q ∈ range NG;  u : ℕ;  hu : u ∈ range NU;  k : ℕ;  hk : k ∈ range NU
  --> ⊢ y ^ (q % 2) * R ^ (q / 2 % 2) * (SV v q u * y ^ sx u 0 * R ^ sx u 1 * (SV v q k * y ^ sx k 0 * R ^ sx k 1)) = ∑ x ∈ range ND, ∑ x_1 ∈ range ND, (if q % 2 + sx u 0 + sx k 0 = x ∧ q / 2 % 2 + sx u 1 + sx k 1 = x_1 then SV v q u * SV v q k else 0) * (y ^ x * R ^ x_1)
  have b (x i) (h : i < 2) : x % 2 + sx u i + sx k i < ND := by
    have := F.1.2.2.2 u (mem_range.1 hu) i h; have := F.1.2.2.2 k (mem_range.1 hk) i h; /-> this✝ : 2 * sx u i + 1 < ND;  this : 2 * sx k i + 1 < ND -/ omega
  simp [ite_and, b]; /-> ⊢ … = SV v q u * SV v q k * (y ^ (q % 2 + sx u 0 + sx k 0) * R ^ (q / 2 % 2 + sx u 1 + sx k 1)) -/ ring

theorem triple {N} [Fact (3 ≤ N)] {α} (hα : 0 < α) (h : lowest v ≤ α) :
    0 ≤ PE N hα (major v (α / lowest v)) + N * Numerics.constant3 v * ∫ X : Cfg N, W α X := by
  obtain ⟨l1, o1, o2, o3, o4⟩ := F.2.2.1 v hv
  --> l1 : 1 < lowest v;  o1 : own v ≤ 2;  o2 : own v ≤ top v;  o3 : top v ≤ 3
  --> o4 : ↑(top v) < lowest v + 1 ∨ ∀ l < NL, ∀ r < NR, ∀ b < 3, ∀ i < NM, ex (l + b + (3 - b)) i 0 ≠ 0 ∨ ex (l + b + (3 - b)) i 1 ≠ 0 ∨ F0 v l r b (3 - b) i = 0
  have l0 := one_pos.trans l1
  --> l0 : 0 < lowest v
  obtain ⟨r, hr, e⟩ : ∃ r, r ≠ 0 ∧ α * r ^ 2 = lowest v :=
    ⟨√(lowest v / α), by positivity, by rw [Real.sq_sqrt (by positivity)]; /-> ⊢ α * (lowest v / α) = lowest v -/ field_simp⟩
  have p1 (i : Fin N) := Pos.sum fun l (hl : l ∈ range NL) => .sum fun q (hq : q ∈ range NR) =>
    palm_pos hr o3 ⟨o2, o1⟩ hα (PP v l q) (SS v l q) (o4.imp (fun _ => ⟨hα, by push_cast; linarith⟩) fun z => ⟨l1.trans_le h, fun b hb k => by
      --> i : Fin N;  l : ℕ;  hl : l ∈ range NL;  q : ℕ;  hq : q ∈ range NR
      --> z : ∀ l < NL, ∀ r < NR, ∀ b < 3, ∀ i < NM, ex (l + b + (3 - b)) i 0 ≠ 0 ∨ ex (l + b + (3 - b)) i 1 ≠ 0 ∨ F0 v l r b (3 - b) i = 0
      --> b : ℕ;  hb : b < 3;  k : ℂ  ⊢ pw (PP v l q b (3 - b)) 0 k = 0
      rw [pw, PP, vec, map_sum, sum_eq_zero fun j hj => ?_, zero_mul]
      --> j : ℕ;  hj : j ∈ range NM  ⊢ (e4 0 k) (F0 v l q b (3 - b) j • Mo (ex (l + b + (3 - b)) j)) = 0
      rcases z l (mem_range.1 hl) q (mem_range.1 hq) b hb j (mem_range.1 hj) with z | z | z <;> simp [e4_Mo, z]⟩) i
  --> p1 : ∀ (i : Fin N), Pos α fun X => ∑ i_1 ∈ range NL, ∑ i_2 ∈ range NR, palm (fun z w P Q => ((II z w) P) Q) (α * r ^ 2) (top v) (own v) (PP v i_1 i_2) (SS v i_1 i_2) i (rel r X i)
  have p2 (i : Fin N) := Pos.sum fun j (hj : j ∈ univ.erase i) => .sum fun k (hk : k ∈ (univ.erase i).erase j) =>
    have h1 := ne_of_mem_erase hj; have h2 := ne_of_mem_erase (mem_of_mem_erase hk); have h3 := ne_of_mem_erase hk
    (Pos.sum fun q (_ : q ∈ range NQ) => psh_pos hr hα (QQ v q) h1 h2 h3).add
      (slope_pos (l1.trans_le h) hr h1 h2 h3 ND (SC v) fun _ hy _ hR => slope_sos F hy hR)
  have p := Pos.sum fun i (_ : i ∈ univ) => (p1 i).add (p2 i)
  clear p1 p2
  have i2 := (EI_W (N := N) hα).int.const_mul (N * Numerics.constant3 v)
  --> i2 : Integrable (fun x => ↑N * Numerics.constant3 v * W α x) volume
  rw [← integral_const_mul]
  --> ⊢ 0 ≤ (PE N hα) (major v (α / lowest v)) + ∫ (a : Cfg N), ↑N * Numerics.constant3 v * W α a
  refine p.2.trans ((integral_mono_ae p.1 ((int_pr hα _).fun_add i2) ?_).trans (integral_add (int_pr hα _) i2).le)
  clear p
  filter_upwards [ae_inj] with X hX
  --> X : Cfg N;  hX : Injective X  ⊢ (long)
  rw [← add_mul]; refine mul_le_mul_of_nonneg_right ?_ (W_pos α X).le
  obtain ⟨z1, z2⟩ := F.2.2.2.2.2.2.2.2.1 v hv
  --> z1 : ∀ i < ND, ∀ j < ND, i + j + 1 < ND ∨ SC v i j = 0
  --> z2 : ∀ n < ND, Numerics.psd (n + 1) fun p q => -Numerics.form v n p q  ⊢ (long)
  have kr : KR ND _ (Numerics.form v) := KR.add
    (.sum fun h hh => (hm_Hm (hx h 0) (hx h 1) (hx h 2) 0).kr (Hm.sum (range NH) (Numerics.C2 v h) fun g => hm_Hm (hx g 0) (hx g 1) (hx g 2) 0)
      (F.1.2.2.1 h (mem_range.1 hh)))
    (.sum fun i hi => .sum fun j hj => have t := z1 i (mem_range.1 hi) j (mem_range.1 hj)
      .add (kr_slope (i := i + 1) (j := j) (c := SC v i j * (lowest v / 2 + 3 / 4)) (t.imp (by omega) fun h => by simp [h]))
        (kr_slope (i := i) (j := j) (c := SC v i j * -(lowest v + 1 + i)) (t.imp (by omega) fun h => by simp [h])))
  have neg := S3_nonpos (fun z _ => kr.nonpos z2 z) hr hX
  refine le_trans ?_ (add_le_of_nonpos_right neg)
  rw [pr, sum_finset_product _ univ (fun i => univ.erase i) (by simp [eq_comm]),
    show N * Numerics.constant3 v = ∑ _i : Fin N, Numerics.constant3 v by simp, S3, ← sum_add_distrib, ← sum_add_distrib]
  refine sum_le_sum fun i _ => ?_
  --> i : Fin N;  x✝ : i ∈ univ  ⊢ (long)
  rw [e, palm_total F hv, add_comm _ (Numerics.constant3 v), add_assoc, add_assoc, add_le_add_iff_left, ← sum_add_distrib, ← sum_add_distrib]
  refine sum_le_sum fun j _ => ?_
  --> j : Fin N;  x✝ : j ∈ univ.erase i  ⊢ (long)
  rw [add_assoc, ← sum_add_distrib]
  refine add_le_add ?_ (sum_le_sum fun k _ => ?_)
  --> ⊢ (∑ p ∈ range NP, Numerics.pair3 v p * (‖rel r X i j‖ ^ 2) ^ p) * Real.exp (-‖rel r X i j‖ ^ 2) ≤ pe (major v (α / lowest v)) (‖X (i, j).1 - X (i, j).2‖ ^ 2)
  · rw [show ‖rel r X i j‖ ^ 2 = α / lowest v * ‖X i - X j‖ ^ 2 by simp [rel, ← e, div_pow, norm_sub_rev]; /-> ⊢ ‖X i - X j‖ ^ 2 / r ^ 2 = α / (α * r ^ 2) * ‖X i - X j‖ ^ 2 -/ field_simp]
    --> ⊢ (∑ p ∈ range NP, Numerics.pair3 v p * (α / lowest v * ‖X i - X j‖ ^ 2) ^ p) * Real.exp (-(α / lowest v * ‖X i - X j‖ ^ 2)) ≤ …
    exact le_major v ((one_le_div l0).2 h) (by positivity)
  --> k : Fin N;  x✝ : k ∈ (univ.erase i).erase j  ⊢ (long)
  generalize rel r X i j = z, rel r X i k = w
  --> z w : ℂ  ⊢ (long)
  have g0 : 0 ≤ G3 z w := (Real.exp_pos _).le
  rw [add_mul _ _ (G3 z w)]
  refine le_trans ?_ (add_le_add (three_total F hv z w).le le_rfl)
  rw [add_assoc, add_le_add_iff_left, ← sum_mul]
  refine add_le_add (mul_le_mul_of_nonneg_right (le_add_of_nonneg_left (sum_nonneg fun q _ => ?_)) g0) (mul_le_mul_of_nonneg_right ?_ g0)
  --> q : ℕ;  x✝ : q ∈ range NF  ⊢ 0 ≤ ((JP z w) (vec 3 (PV v (3 * NQ + q)))) (vec 3 (PV v (3 * NQ + q)))
  · simp only [JP, LinearMap.mk₂_apply, Complex.mul_conj]; /-> ⊢ 0 ≤ (↑(Complex.normSq ((e4 z w) (vec 3 (PV v (3 * NQ + q)))))).re -/ exact Complex.normSq_nonneg _
  --> ⊢ ∑ a ∈ range ND, ∑ b ∈ range ND, SC v a b * ((‖z - w‖ ^ 2) ^ a * (‖z + w‖ ^ 2) ^ b) * ((lowest v / 2 + 3 / 4) * ‖z - w‖ ^ 2 - (α + 1 + ↑a)) ≤ ∑ i ∈ range ND, ∑ i_1 ∈ range ND, (SC v i i_1 * (lowest v / 2 + 3 / 4) * ((‖z - w‖ ^ 2) ^ (i + 1) * (‖z + w‖ ^ 2) ^ i_1) + SC v i i_1 * -(lowest v + 1 + ↑i) * ((‖z - w‖ ^ 2) ^ i * (‖z + w‖ ^ 2) ^ i_1))
  refine (le_add_of_nonneg_right (mul_nonneg (sub_nonneg.2 h) (slope_sos (v := v) F (sq_nonneg ‖z - w‖) (sq_nonneg ‖z + w‖)))).trans (le_of_eq ?_)
  --> ⊢ … + (α - lowest v) * ∑ a ∈ range ND, ∑ b ∈ range ND, SC v a b * ((‖z - w‖ ^ 2) ^ a * (‖z + w‖ ^ 2) ^ b) = …
  simp only [mul_sum, ← sum_add_distrib]; congr! 2; /-> a✝¹ : x✝¹ ∈ range ND;  a✝ : x✝ ∈ range ND  ⊢ SC v x✝¹ x✝ * ((‖z - w‖ ^ 2) ^ x✝¹ * (‖z + w‖ ^ 2) ^ x✝) * (… - (α + 1 + ↑x✝¹)) + (α - lowest v) * (SC v x✝¹ x✝ * ((‖z - w‖ ^ 2) ^ x✝¹ * (‖z + w‖ ^ 2) ^ x✝)) = SC v x✝¹ x✝ * (lowest v / 2 + 3 / 4) * ((‖z - w‖ ^ 2) ^ (x✝¹ + 1) * (‖z + w‖ ^ 2) ^ x✝) + SC v x✝¹ x✝ * -(lowest v + 1 + ↑x✝¹) * ((‖z - w‖ ^ 2) ^ x✝¹ * (‖z + w‖ ^ 2) ^ x✝) -/ ring

end OCP
end

/-! # The certificate -/
noncomputable section
namespace OCP
open MeasureTheory Finset Filter Topology Function
open scoped Polynomial

/-- `P` has the coefficients `c`, which vanish from `D` on. -/
def Rep (D : ℕ) (P : ℝ[X]) (c : ℕ → ℝ) : Prop := (∀ m, P.coeff m = c m) ∧ ∀ m, D ≤ m → c m = 0
def po (D : ℕ) (c : ℕ → ℝ) : ℝ[X] := ∑ m ∈ range D, .monomial m (c m)
lemma po_coeff (D c m) : (po D c).coeff m = if m < D then c m else 0 := by simp [po, Polynomial.coeff_monomial]
lemma Xmul_coeff (P : ℝ[X]) (m) : (.X * P).coeff m = if m = 0 then 0 else P.coeff (m - 1) := by cases m <;> simp
lemma Xder_coeff (P : ℝ[X]) (m) : (.X * P.derivative).coeff m = m * P.coeff m := by
  cases m <;> simp [Polynomial.coeff_derivative]; /-> ⊢ P.coeff (n✝ + 1) * (↑n✝ + 1) = (↑n✝ + 1) * P.coeff (n✝ + 1) -/ ring

lemma rep_sos (e a b) : ∃ P, Rep (2 * e) P (fun m => conv e a a m + if m = 0 then 0 else conv e b b (m - 1)) ∧
    ∀ y ≥ 0, 0 ≤ P.eval y := by
  have h1 (a m) : (po e a ^ 2).coeff m = conv e a a m := by
    simp [sq, po, sum_mul_sum, conv_eq, Polynomial.monomial_mul_monomial, Polynomial.coeff_monomial]
  have h2 (a m) (h : 2 * e ≤ m + 1) : conv e a a m = 0 := sum_eq_zero (by grind)
  refine ⟨po e a ^ 2 + .X * po e b ^ 2, ⟨by simp [Xmul_coeff, h1], fun m h => ?_⟩, fun y h => by simp; /-> y : ℝ;  h : y ≥ 0  ⊢ 0 ≤ Polynomial.eval y (po e a) ^ 2 + y * Polynomial.eval y (po e b) ^ 2 -/ positivity⟩
  --> m : ℕ;  h : 2 * e ≤ m  ⊢ (fun m => conv e a a m + if m = 0 then 0 else conv e b b (m - 1)) m = 0
  simp [h2 a m (by omega), h2 b (m - 1) (by omega)]

lemma Rep.th {D P c} (h : Rep D P c) (α q) :
    Rep (D + 1) (Th α q P) fun m => (α / 2 + 1) * (if m = 0 then 0 else c (m - 1)) - (q + 1 + m) * c m :=
  ⟨fun m => by rw [Th, Polynomial.coeff_sub, Xder_coeff]; simp only [Polynomial.coeff_sub, Polynomial.coeff_smul, Xmul_coeff, h.1, smul_eq_mul]; /-> ⊢ ((α / 2 + 1) * if m = 0 then 0 else c (m - 1)) - (q + 1) * c m - ↑m * c m = ((α / 2 + 1) * if m = 0 then 0 else c (m - 1)) - (q + 1 + ↑m) * c m -/ ring,
    fun m k => by simp [h.2 m (by omega), h.2 (m - 1) (by omega)]⟩

lemma Rep.le {D P c} (h : Rep D P c) {Q : ℝ[X]} (h1 : ∀ m < D + 2, c m ≤ Q.coeff m) (h2 : ∀ m, D + 2 ≤ m → Q.coeff m = 0)
    {y} (hy : 0 ≤ y) : P.eval y ≤ Q.eval y := by
  rw [← sub_nonneg, ← Polynomial.eval_sub, Polynomial.eval_eq_sum_range]
  --> ⊢ 0 ≤ ∑ i ∈ range ((Q - P).natDegree + 1), (Q - P).coeff i * y ^ i
  refine sum_nonneg fun m _ => mul_nonneg ?_ (by positivity)
  --> m : ℕ;  x✝ : m ∈ range ((Q - P).natDegree + 1)  ⊢ 0 ≤ (Q - P).coeff m
  rw [Polynomial.coeff_sub, sub_nonneg, h.1]
  --> ⊢ c m ≤ Q.coeff m
  by_cases k : m < D + 2
  --> k : m < D + 2
  · exact h1 m k
  --> k : ¬m < D + 2
  · rw [h.2 m (by omega), h2 m (by omega)]

open Numerics (al ulow order rank K D e d M low sos root sizes euler start share target claimed) in
theorem final (F : Facts) : FB target claimed := by
  have ⟨_, _, _, _, _, _, _, _, _, F0, F1, F2, F3, F4, F5, _⟩ := F
  --> left✝⁸ : 2 ≤ Numerics.NL ∧ Numerics.NL + 6 ≤ Numerics.NS ∧ (∀ h < Numerics.NH, Numerics.hd h < Numerics.ND) ∧ ∀ u < Numerics.NU, ∀ k < 2, 2 * Numerics.sx u k + 1 < Numerics.ND
  --> left✝⁷ : ∀ s < Numerics.NS, ∀ i < Numerics.NM, Numerics.ex s i 0 + Numerics.ex s i 2 + 3 = Numerics.ex s i 1 + Numerics.ex s i 3 + s ∧ Numerics.ex s i 0 + Numerics.ex s i 1 + Numerics.ex s i 2 + Numerics.ex s i 3 < Numerics.NP
  --> left✝⁶ : ∀ v < Numerics.NV, 1 < Numerics.lowest v ∧ Numerics.own v ≤ 2 ∧ Numerics.own v ≤ Numerics.top v ∧ Numerics.top v ≤ 3 ∧ (↑(Numerics.top v) < Numerics.lowest v + 1 ∨ ∀ l < Numerics.NL, ∀ r < Numerics.NR, ∀ b < 3, ∀ i < Numerics.NM, Numerics.ex (l + b + (3 - b)) i 0 ≠ 0 ∨ Numerics.ex (l + b + (3 - b)) i 1 ≠ 0 ∨ Numerics.F0 v l r b (3 - b) i = 0)
  --> left✝⁵ : ∀ v < Numerics.NV, ∀ l < Numerics.NL, ∀ r < Numerics.NR, ∀ b < 3, ∀ n < 4 - b, ∀ m < 3, ∀ u < 4, ∀ i < Numerics.NM, Numerics.dgood (l + b + n + m) u i = 1 ∨ Numerics.dw (l + b + n + m) u i * Numerics.FE m v l r b n i = 0
  --> left✝⁴ : ∀ v < Numerics.NV, ∀ q < Numerics.NQ, ∀ k < 3, ∀ u < 4, ∀ i < Numerics.NM, Numerics.dgood (4 - k / 2) u i = 1 ∨ Numerics.dw (4 - k / 2) u i * Numerics.PV v (k * Numerics.NQ + q) i = 0
  --> left✝³ : ∀ a < Numerics.terms 0, Numerics.good 0 a = 1 ∨ ∀ v < Numerics.NV, Numerics.gram3 v (a / Numerics.NM / Numerics.NM) (a / Numerics.NM % Numerics.NM) (a % Numerics.NM) = 0
  --> left✝² : ∀ a < Numerics.terms 1, Numerics.good 1 a = 1 ∨ ∀ v < Numerics.NV, Numerics.gram4 v (a / Numerics.NM / Numerics.NM) (a / Numerics.NM % Numerics.NM) (a % Numerics.NM) = 0
  --> left✝¹ : ∀ a < Numerics.terms 2, Numerics.hd (a / Numerics.ND / Numerics.NH) ≠ Numerics.hd (a / Numerics.ND % Numerics.NH) ∨ Numerics.good 2 a = 1 ∨ ∀ v < Numerics.NV, Numerics.integrated v (a / Numerics.ND / Numerics.NH) (a / Numerics.ND % Numerics.NH) (a % Numerics.ND) = 0
  --> left✝ : ∀ v < Numerics.NV, (∀ i < Numerics.ND, ∀ j < Numerics.ND, i + j + 1 < Numerics.ND ∨ Numerics.SC v i j = 0) ∧ ∀ n < Numerics.ND, Numerics.psd (n + 1) fun p q => -Numerics.form v n p q
  --> F0 : 0 < sizes 5 ∧ Numerics.NP + Numerics.NT ≤ D ∧ d ≤ e ∧ 0 < al 0 ∧ al K ≠ 1 ∧ 0 ≤ share ∧ share ≤ 1
  --> F1 : ∀ s < K, al s ≤ al (s + 1) ∧ (order s ≤ 1 ∨ order s ≤ 3 ∧ 1 < al (s + 1)) ∧ M s 0 0 0 < 1
  --> F2 : ∀ s < K, ∀ m < D + 2, sos s 1 m ≤ (if m = 0 then 1 else 0) + ↑m * low s m - if m = 0 then 0 else low s (m - 1)
  --> F3 : ∀ s < K, ∀ m < D + 2, sos s 2 m ≤ low s m - (Numerics.pair s m + ((if 1 < al (s + 1) then Numerics.gap2 s m else 0) + Numerics.extra s m))
  --> F4 : ∀ s < K, 4 * ulow s < M s 0 0 1 - 1 - euler - Numerics.cost s - ∑ t ∈ range (2 * order s + 1), ∑ u ∈ range (2 * order s + 1), ∑ j ∈ range (D + 2), M s t u j * Numerics.KC (al (s + 1)) (order s) t u j
  --> F5 : claimed ≤ share * (start + ∑ s ∈ range K, 2 * (al (s + 1) - al s) * ulow s) + (1 - share) * Numerics.ginibre
  --> right✝ : True
  obtain ⟨s5, np, de, a0, aK, t0, t1⟩ := F0
  --> s5 : 0 < sizes 5;  np : Numerics.NP + Numerics.NT ≤ D;  de : d ≤ e;  a0 : 0 < al 0;  aK : al K ≠ 1
  --> t0 : 0 ≤ share;  t1 : share ≤ 1
  have eu : cE ≤ euler := cE_le s5
  have gin : FB 1 Numerics.ginibre := FB_one (sub_lt_self _ (by norm_num))
  have en (s) (hs : s < K) (hα : 0 < al (s + 1)) : EB (al (s + 1)) (ulow s) := by
    obtain ⟨-, o, m0⟩ := F1 s hs
    --> o : order s ≤ 1 ∨ order s ≤ 3 ∧ 1 < al (s + 1);  m0 : M s 0 0 0 < 1
    obtain ⟨α0, md, h⟩ : ∃ α0, Mode (order s) α0 ∧ α0 < al (s + 1) :=
      o.elim (fun o => ⟨0, .inl ⟨o, rfl⟩, hα⟩) fun o => ⟨1, .inr ⟨o.1, rfl⟩, o.2⟩
    have this (q : ℕ) : ∃ P, Rep D P (sos s q) ∧ ∀ y ≥ 0, 0 ≤ P.eval y := rep_sos e (root s (2 * q)) (root s (2 * q + 1))
    choose S rS pS using this
    --> S : ℕ → ℝ[X];  rS : ∀ (q : ℕ), Rep D (S q) (sos s q)
    --> pS : ∀ (q : ℕ), ∀ y ≥ 0, 0 ≤ Polynomial.eval y (S q)
    have rG : Rep (D + 2) _ (Numerics.gap2 s) := ((rS 0).th (al (s + 1)) (al (s + 1) + 2)).th (al (s + 1)) (al (s + 1))
    --> rG : Rep (D + 2) (Th (al (s + 1)) (al (s + 1)) (Th (al (s + 1)) (al (s + 1) + 2) (S 0))) (Numerics.gap2 s)
    obtain ⟨L, rL⟩ : ∃ L, Rep D L (low s) := ⟨po D _, po_coeff _ _, fun m h => if_neg h.not_gt⟩
    obtain ⟨T, rT, hT⟩ : ∃ T, Rep D T (Numerics.extra s) ∧
        ∀ N [Fact (3 ≤ N)], 0 ≤ PE N hα T + N * Numerics.cost s * ∫ X : Cfg N, W (al (s + 1)) X := by
      refine ⟨∑ v ∈ range Numerics.NV, if 0 < Numerics.weight s v ∧ Numerics.lowest v ≤ al (s + 1) then
        Numerics.weight s v • major v (al (s + 1) / Numerics.lowest v) else 0, ⟨fun m => ?_, fun m hm => ?_⟩, fun N _ => ?_⟩
      --> m : ℕ
      --> ⊢ (∑ v ∈ range Numerics.NV, if 0 < Numerics.weight s v ∧ Numerics.lowest v ≤ al (s + 1) then Numerics.weight s v • major v (al (s + 1) / Numerics.lowest v) else 0).coeff m = Numerics.extra s m
      · simp only [major, Polynomial.finsetSum_coeff, apply_ite (fun P : ℝ[X] => P.coeff m), Polynomial.coeff_smul,
          Polynomial.coeff_monomial, Polynomial.coeff_zero]; rfl
      --> m : ℕ;  hm : D ≤ m  ⊢ Numerics.extra s m = 0
      · have this (v : ℕ) (t : ℝ) : Numerics.rescaled v t m = 0 := sum_eq_zero fun p hp => sum_eq_zero fun k hk =>
          if_neg (by rw [mem_range] at hp hk; /-> v : ℕ;  t : ℝ;  p : ℕ;  hp : p < Numerics.NP;  k : ℕ;  hk : k < Numerics.NT + 1  ⊢ ¬p + k = m -/ omega)
        simp [Numerics.extra, this]
      --> N : ℕ;  x✝ : Fact (3 ≤ N)
      --> ⊢ 0 ≤ (PE N hα) (∑ v ∈ range Numerics.NV, if 0 < Numerics.weight s v ∧ Numerics.lowest v ≤ al (s + 1) then Numerics.weight s v • major v (al (s + 1) / Numerics.lowest v) else 0) + …
      simp only [Numerics.cost, map_sum, mul_sum, sum_mul, ← sum_add_distrib]
      --> ⊢ 0 ≤ ∑ x ∈ range Numerics.NV, ((PE N hα) (if 0 < Numerics.weight s x ∧ Numerics.lowest x ≤ al (s + 1) then Numerics.weight s x • major x (al (s + 1) / Numerics.lowest x) else 0) + (↑N * if 0 < Numerics.weight s x ∧ Numerics.lowest x ≤ al (s + 1) then Numerics.weight s x * Numerics.constant3 x else 0) * ∫ (X : Cfg N), W (al (s + 1)) X)
      refine sum_nonneg fun v hv => ?_
      --> v : ℕ;  hv : v ∈ range Numerics.NV
      --> ⊢ 0 ≤ (PE N hα) (if 0 < Numerics.weight s v ∧ Numerics.lowest v ≤ al (s + 1) then Numerics.weight s v • major v (al (s + 1) / Numerics.lowest v) else 0) + (↑N * if 0 < Numerics.weight s v ∧ Numerics.lowest v ≤ al (s + 1) then Numerics.weight s v * Numerics.constant3 v else 0) * ∫ (X : Cfg N), W (al (s + 1)) X
      split_ifs with c
      --> c : 0 < Numerics.weight s v ∧ Numerics.lowest v ≤ al (s + 1)
      --> ⊢ 0 ≤ (PE N hα) (Numerics.weight s v • …) + ↑N * (Numerics.weight s v * Numerics.constant3 v) * ∫ (X : Cfg N), W (al (s + 1)) X
      · rw [map_smul, smul_eq_mul]; /-> ⊢ 0 ≤ Numerics.weight s v * (PE N hα) (major v (al (s + 1) / Numerics.lowest v)) + … -/ linarith only [mul_nonneg c.1.le (triple (N := N) F (mem_range.1 hv) hα c.2)]
      --> c : ¬(0 < Numerics.weight s v ∧ Numerics.lowest v ≤ al (s + 1))
      --> ⊢ 0 ≤ (PE N hα) 0 + ↑N * 0 * ∫ (X : Cfg N), W (al (s + 1)) X
      · simp
    refine energy_bound (d := d) (D := D) (R := rank s) md h hα (by unfold D; omega) (Numerics.w s) (M s) (fun _ _ _ => rfl) m0
      ((if 1 < al (s + 1) then Th (al (s + 1)) (al (s + 1)) (Th (al (s + 1)) (al (s + 1) + 2) (S 0)) else 0) + T) (Numerics.cost s) (fun N _ => ?_) (fun y hy => ?_)
      ((F4 s hs).trans_le (sub_le_sub_right (by linarith) _))
    --> N : ℕ;  x✝ : Fact (3 ≤ N)
    --> ⊢ 0 ≤ (PE N hα) ((if 1 < al (s + 1) then Th (al (s + 1)) (al (s + 1)) (Th (al (s + 1)) (al (s + 1) + 2) (S 0)) else 0) + T) + ↑N * Numerics.cost s * ∫ (X : Cfg N), W (al (s + 1)) X
    · rw [map_add, add_assoc]; refine add_nonneg ?_ (hT N)
      --> ⊢ 0 ≤ (PE N hα) …
      split_ifs with h
      --> h : 1 < al (s + 1)
      --> ⊢ 0 ≤ (PE N hα) (Th (al (s + 1)) (al (s + 1)) (Th (al (s + 1)) (al (s + 1) + 2) (S 0)))
      · exact gap h (pS 0)
      --> h : ¬1 < al (s + 1)  ⊢ 0 ≤ (PE N hα) 0
      · simp
    --> y : ℝ;  hy : y > 0
    --> ⊢ pe (∑ s_1 ∈ range (2 * order s + 1), ∑ t ∈ range (2 * order s + 1), ∑ j ∈ range (D + 2), M s s_1 t j • KP (al (s + 1)) (order s) s_1 t j + ((if 1 < al (s + 1) then Th (al (s + 1)) (al (s + 1)) (Th (al (s + 1)) (al (s + 1) + 2) (S 0)) else 0) + T)) y ≤ E1 y
    refine le_trans ?_ (pe_le_E1 (P := L) (fun y hy => (pS 1 y hy).trans ((rS 1).le (fun m hm => ?_) (fun m hm => ?_) hy)) hy)
    --> ⊢ pe (∑ s_1 ∈ range (2 * order s + 1), ∑ t ∈ range (2 * order s + 1), ∑ j ∈ range (D + 2), M s s_1 t j • KP (al (s + 1)) (order s) s_1 t j + ((if 1 < al (s + 1) then Th (al (s + 1)) (al (s + 1)) (Th (al (s + 1)) (al (s + 1) + 2) (S 0)) else 0) + T)) y ≤ pe L y
    · refine mul_le_mul_of_nonneg_right ?_ (by positivity)
      --> ⊢ Polynomial.eval y … ≤ Polynomial.eval y L
      rw [← sub_nonneg, ← Polynomial.eval_sub]
      --> ⊢ 0 ≤ Polynomial.eval y (L - …)
      have kp (t u j m) : (KP (al (s + 1)) (order s) t u j).coeff m = Numerics.KP s t u j m := by
        simp only [KP, apply_ite (fun P : ℝ[X] => P.coeff m), Polynomial.coeff_smul, Lg_coeff, Polynomial.coeff_zero]; /-> ⊢ (if t + u = 0 then if j = 0 then 0 else lc (j - 1) 0 m else KX (al (s + 1)) (order s) t u • lc j (ta (order s) t + ta (order s) u) m) = Numerics.KP s t u j m -/ rfl
      refine (pS 2 y hy.le).trans ((rS 2).le (fun m hm => ?_) (fun m hm => ?_) hy.le) <;>
        simp only [Polynomial.coeff_sub, Polynomial.coeff_add, Polynomial.finsetSum_coeff, Polynomial.coeff_smul, kp, rL.1,
          apply_ite (fun P : ℝ[X] => P.coeff m), rG.1, rT.1, Polynomial.coeff_zero]
      --> m : ℕ;  hm : m < D + 2
      --> ⊢ sos s 2 m ≤ low s m - (∑ x ∈ range (2 * order s + 1), ∑ x_1 ∈ range (2 * order s + 1), ∑ x_2 ∈ range (D + 2), M s x x_1 x_2 • Numerics.KP s x x_1 x_2 m + ((if 1 < al (s + 1) then Numerics.gap2 s m else 0) + Numerics.extra s m))
      · exact F3 s hs m hm
      --> m : ℕ;  hm : D + 2 ≤ m
      --> ⊢ low s m - (∑ x ∈ range (2 * order s + 1), ∑ x_1 ∈ range (2 * order s + 1), ∑ x_2 ∈ range (D + 2), M s x x_1 x_2 • Numerics.KP s x x_1 x_2 m + ((if 1 < al (s + 1) then Numerics.gap2 s m else 0) + Numerics.extra s m)) = 0
      rw [rL.2 m (by omega), rG.2 m hm, rT.2 m (by omega), sum_eq_zero fun t _ => sum_eq_zero fun u _ => sum_eq_zero fun j hj => ?_]
      --> ⊢ 0 - (0 + ((if 1 < al (s + 1) then 0 else 0) + 0)) = 0
      · simp
      --> t : ℕ;  x✝¹ : t ∈ range (2 * order s + 1);  u : ℕ;  x✝ : u ∈ range (2 * order s + 1);  j : ℕ
      --> hj : j ∈ range (D + 2)  ⊢ M s t u j • Numerics.KP s t u j m = 0
      have : j < m := by rw [mem_range] at hj; /-> hj : j < D + 2 -/ omega
      simp [Numerics.KP, Numerics.lc, Nat.choose_eq_zero_of_lt this, Nat.choose_eq_zero_of_lt (show j - 1 < m by omega)]
    --> hy✝ : y✝ > 0;  hy : y ≥ 0;  m : ℕ;  hm : m < D + 2
    --> ⊢ sos s 1 m ≤ (1 + Polynomial.X * (Polynomial.derivative L - L)).coeff m
    all_goals rw [mul_sub, Polynomial.coeff_add, Polynomial.coeff_sub, Xder_coeff, Xmul_coeff, Polynomial.coeff_one, rL.1, rL.1, ← add_sub_assoc]
    --> ⊢ sos s 1 m ≤ (if m = 0 then 1 else 0) + ↑m * low s m - if m = 0 then 0 else low s (m - 1)
    · exact F2 s hs m hm
    --> hm : D + 2 ≤ m  ⊢ ((if m = 0 then 1 else 0) + ↑m * low s m - if m = 0 then 0 else low s (m - 1)) = 0
    · simp [rL.2 m (by omega), rL.2 (m - 1) (by omega)]; /-> ⊢ ¬m = 0 -/ omega
  have chain (k) (hk : k ≤ K) : 0 < al k ∧ FB (al k) (start + ∑ s ∈ range k, 2 * (al (s + 1) - al s) * ulow s) := by
    induction k with
    | zero =>
      --> hk : 0 ≤ K  ⊢ 0 < al 0 ∧ FB (al 0) (start + ∑ s ∈ range 0, 2 * (al (s + 1) - al s) * ulow s)
      refine ⟨a0, ?_⟩
      --> ⊢ FB (al 0) (start + ∑ s ∈ range 0, 2 * (al (s + 1) - al s) * ulow s)
      rw [sum_range_zero, add_zero, start]; split_ifs with h
      --> h : al 0 = 1  ⊢ FB (al 0) Numerics.ginibre
      · rwa [h]
      --> h : ¬al 0 = 1  ⊢ FB (al 0) (-(al 0 * (euler + 2) / 2) - 1e-12)
      · exact FB_small a0 ((sub_lt_self _ (by norm_num)).trans_le (by gcongr))
    | succ k ih =>
      --> ih : k ≤ K → 0 < al k ∧ FB (al k) (start + ∑ s ∈ range k, 2 * (al (s + 1) - al s) * ulow s)
      --> hk : k + 1 ≤ K
      --> ⊢ 0 < al (k + 1) ∧ FB (al (k + 1)) (start + ∑ s ∈ range (k + 1), 2 * (al (s + 1) - al s) * ulow s)
      obtain ⟨p, h⟩ := ih (by omega)
      --> p : 0 < al k;  h : FB (al k) (start + ∑ s ∈ range k, 2 * (al (s + 1) - al s) * ulow s)
      have l := (F1 k hk).1
      --> l : al k ≤ al (k + 1)
      rw [sum_range_succ, ← add_assoc]
      --> ⊢ 0 < al (k + 1) ∧ FB (al (k + 1)) (start + ∑ x ∈ range k, 2 * (al (x + 1) - al x) * ulow x + 2 * (al (k + 1) - al k) * ulow k)
      exact ⟨p.trans_le l, h.step (en k hk (p.trans_le l)) p l⟩
  obtain ⟨p, h⟩ := chain K le_rfl
  --> p : 0 < al K;  h : FB (al K) (start + ∑ s ∈ range K, 2 * (al (s + 1) - al s) * ulow s)
  convert (h.chord gin p one_pos t0 t1).mono F5
  --> ⊢ target = share * al K + (1 - share) * 1
  have := sub_ne_zero.2 aK
  --> this : al K - 1 ≠ 0
  rw [share]; field_simp; /-> ⊢ target * (al K - 1) = (target - 1) * al K + (al K - 1 - (target - 1)) -/ ring

end OCP
end

theorem main : Facts → Claim (-0.831011036) := fun F => by
  --> ⊢ Claim (-0.831011036)
  have h1 : coupling / 2 = Numerics.target := by norm_num [coupling, Numerics.target]
  exact OCP.FB.claim (h1 ▸ (OCP.final F).mono (by norm_num [Numerics.claimed]))
```
